# The free energy of HOF: bounds proved in Lean

## Problem

I want rigorous lower and upper bounds on the Helmholtz free energy of hypofluorous acid (HOF) with one O–F bond stretched to about 2 times its length in a cavity, −T log Tr exp(−H/T), in hartree. The temperature T is 2.1 hartree, and the trace runs over all states of exactly 18 electrons, with all their spin states. A hard wall, on which the wave function vanishes, keeps the electrons inside a box about the origin, where |x|, |y| and |z| are below 5.7, 5.4 and 2.9 bohr. Otherwise the Hamiltonian is the nonrelativistic Coulomb one, with fixed point nuclei, and the energy includes their repulsion. The Lean file below gives their positions in bohr.

## Result

The exact value is between -274.5053 and -261.1302. The bounds differ by 4.9% of the size of the lower one.

## The claim in Lean 4

```lean
import Mathlib

open MeasureTheory

abbrev Space := EuclideanSpace ℝ (Fin 3)

/-- `N` quantum particles: their masses, their potential energy, and a condition on their wave function. -/
structure Particles (N : ℕ) where
  mass : Fin N → ℝ
  potential : (Fin N → Space) → ℝ
  Allowed : ((Fin N → Space) → ℝ) → Prop

def Particles.IsState {N : ℕ} (S : Particles N) (ψ : (Fin N → Space) → ℝ) : Prop :=
  ContDiff ℝ (⊤ : ℕ∞) ψ ∧ HasCompactSupport ψ ∧ S.Allowed ψ ∧ ∫ x, ψ x ^ 2 = 1

noncomputable def kinetic {N : ℕ} (mass : Fin N → ℝ) (ψ : (Fin N → Space) → ℝ)
    (x : Fin N → Space) : ℝ :=
  ∑ i, ∑ k, fderiv ℝ ψ x (Pi.single i (EuclideanSpace.single k 1)) ^ 2 / (2 * mass i)

noncomputable def Particles.energy {N : ℕ} (S : Particles N) (ψ : (Fin N → Space) → ℝ) : ℝ :=
  ∫ x, (kinetic S.mass ψ x + S.potential x * ψ x ^ 2)

noncomputable def Particles.groundEnergy {N : ℕ} (S : Particles N) : ℝ :=
  sInf (S.energy '' {ψ | S.IsState ψ})

/-- The Pauli principle for electrons, of which the first `up` have spin up and the rest spin down. -/
def Pauli {N : ℕ} (up : ℕ) (ψ : (Fin N → Space) → ℝ) : Prop :=
  ∀ i j : Fin N, i ≠ j → (i.val < up ↔ j.val < up) → ∀ x, ψ (x ∘ Equiv.swap i j) = -ψ x

/-- The Coulomb energy of electrons at `x`, among nuclei given as (charge, position). -/
noncomputable def coulomb {N : ℕ} (nuclei : List (ℝ × Space)) (x : Fin N → Space) : ℝ :=
  ∑ i, ((∑ j ∈ Finset.Iio i, 1 / ‖x i - x j‖) - (nuclei.map fun n => n.1 / ‖x i - n.2‖).sum)

/-- The Coulomb repulsion of the nuclei, with each pair counted once. -/
noncomputable def nuclearRepulsion : List (ℝ × Space) → ℝ
  | [] => 0
  | n :: rest => (rest.map fun m => n.1 * m.1 / ‖n.2 - m.2‖).sum + nuclearRepulsion rest

/-- `N` electrons, `up` of them with spin up, among fixed nuclei. -/
noncomputable def molecule (N up : ℕ) (nuclei : List (ℝ × Space)) : Particles N where
  mass _ := 1
  potential x := coulomb nuclei x + nuclearRepulsion nuclei
  Allowed := Pauli up

/-- The same particles, with a further condition on their wave function. -/
def Particles.restrict {N : ℕ} (S : Particles N) (P : ((Fin N → Space) → ℝ) → Prop) : Particles N :=
  { S with Allowed := fun ψ => S.Allowed ψ ∧ P ψ }

/-- The same particles, with `V` added to their potential energy. -/
def Particles.perturb {N : ℕ} (S : Particles N) (V : (Fin N → Space) → ℝ) : Particles N :=
  { S with potential := fun x => S.potential x + V x }

/-- The energy levels, by the min-max principle. They are counted from 0, with multiplicity. -/
noncomputable def Particles.level {N : ℕ} (S : Particles N) (k : ℕ) : ℝ :=
  sInf {E | ∃ ψ : Fin (k + 1) → (Fin N → Space) → ℝ, ∀ c : Fin (k + 1) → ℝ, ∑ a, c a ^ 2 = 1 →
    S.IsState (∑ a, c a • ψ a) ∧ S.energy (∑ a, c a • ψ a) ≤ E}

noncomputable def mean {N : ℕ} (f ψ : (Fin N → Space) → ℝ) : ℝ :=
  ∫ x, f x * ψ x ^ 2

/-- The value of `A` in the ground state, or its least value if there are several: the lower limit of
`A ψ` as the energy of `ψ` tends to the lowest. -/
noncomputable def Particles.groundValue {N : ℕ} (S : Particles N) (A : ((Fin N → Space) → ℝ) → ℝ) : ℝ :=
  sSup {a | ∃ ε > 0, ∀ ψ, S.IsState ψ → S.energy ψ ≤ S.groundEnergy + ε → a ≤ A ψ}

/-- The same particles, kept inside `region` by a hard wall. -/
def Particles.confine {N : ℕ} (S : Particles N) (region : Set Space) : Particles N :=
  S.restrict fun ψ => ∀ x, ψ x ≠ 0 → ∀ i, x i ∈ region

/-- The trace of exp(-H / T), as a supremum over finite orthonormal families of states. -/
noncomputable def Particles.partitionFunction {N : ℕ} (S : Particles N) (T : ℝ) : ℝ :=
  sSup {Z | ∃ (n : ℕ) (ψ : Fin n → (Fin N → Space) → ℝ), (∀ a, S.IsState (ψ a)) ∧
    (∀ a b, a ≠ b → ∫ x, ψ a x * ψ b x = 0) ∧ Z = ∑ a, Real.exp (-S.energy (ψ a) / T)}

noncomputable def nuclei : List (ℝ × Space) :=
  [(8, !₂[0.213, 2.708, 0]), (9, !₂[-0.011, -2.745, 0]), (1, !₂[-1.607, 3.036, 0])]

def region : Set Space :=
  {r | |r 0| < 5.7 ∧ |r 1| < 5.4 ∧ |r 2| < 2.9}

noncomputable def quantity : ℝ :=
  -2.1 * Real.log (∑ up ∈ Finset.range 19,
    ((molecule 18 up nuclei).confine region).partitionFunction 2.1)

def Claim (bound : ℝ) : Prop :=
  bound ≤ quantity
```

## Numerical facts

These assertions were checked in ball arithmetic. The proof assumes them, as the proposition `Facts` about exact real numbers, with their definitions in the namespace `Numerics`. A body of `...` stands for an array in the certificate.

```python
bits = 128
def cw(i0: Nat) -> Real: ...
def ca(i0: Nat) -> Real: ...
def cen(i0: Nat) -> Nat: ...
def lam(i0: Nat) -> Real: ...
def och(i0: Nat) -> Nat: ...
def ob0(i0: Nat, i1: Nat) -> Real: ...
def oc0(i0: Nat, i1: Nat) -> Real: ...
def oq(i0: Nat) -> Real: ...
def oo(i0: Nat) -> Nat: ...
def am0(i0: Nat) -> Real: ...
def ex0(i0: Nat) -> Real: ...
def own(i0: Nat) -> Nat: ...
def eps(i0: Nat) -> Real: ...
def con(i0: Nat) -> Real: ...
def mb(i0: Nat) -> Real: ...
def mg(i0: Nat) -> Real: ...
def ub(i0: Nat) -> Real: ...
def uc(i0: Nat) -> Real: ...
def kap(i0: Nat) -> Real: ...
def Us(i0: Nat) -> Nat: ...
def kp(i0: Nat, i1: Nat) -> Real: ...
def Z0(i0: Nat, i1: Nat, i2: Nat) -> Real: ...
def ro(i0: Nat, i1: Nat) -> Nat: ...
def mz(i0: Nat, i1: Nat) -> Nat: ...
def fs(i0: Nat) -> Nat: ...
def fr(i0: Nat, i1: Nat) -> Nat: ...
def fo(i0: Nat) -> Nat: ...
def fa(i0: Nat) -> Real: ...
def wb(i0: Nat, i1: Nat, i2: Nat) -> Real: ...
def Vm() -> Real: ...
def eta(i0: Nat) -> Real: ...
def rho() -> Real: ...
def gc(i0: Nat) -> Real: ...
def gt(i0: Nat) -> Real: ...
def fl(i0: Nat) -> Real: ...
def B0(i0: Nat, i1: Nat) -> Real: ...
def Rm(i0: Nat, i1: Nat) -> Real: ...
def dd(i0: Nat) -> Real: ...
def pm(i0: Nat) -> Nat: ...
def pinv(i0: Nat) -> Nat: ...
def n0() -> Nat: ...
def n1() -> Nat: ...
def nJ() -> Nat: ...
def nY() -> Nat: ...
def nF() -> Nat: ...
def nT() -> Nat: ...
def nS() -> Nat: ...
def nW() -> Nat: ...
def nM() -> Nat: ...
def nR() -> Nat: ...
def nN(i0: Nat) -> Nat: ...
def nE(i0: Nat) -> Nat: ...
def nC(i0: Nat) -> Nat: ...
def nc(i0: Nat) -> Real: ...
def na(i0: Nat) -> Real: ...
def nA() -> Nat: ...
def pc(i0: Nat) -> Real: ...
def pa(i0: Nat) -> Real: ...
def pe() -> Real: ...
def nB() -> Nat: ...
def pn(i0: Nat) -> Nat: ...
def pw(i0: Nat) -> Nat: ...
def pq(i0: Nat) -> Nat: ...
def pd(i0: Nat) -> Real: ...
def nU() -> Nat: ...
def UX(i0: Nat, i1: Nat) -> Real: ...
def un(i0: Nat) -> Nat: ...
def UB(i0: Nat, i1: Nat, i2: Nat) -> Real: ...
def nO() -> Nat: ...
def xw(i0: Nat) -> Real: ...
def rw(i0: Nat) -> Real: ...
def ix(i0: Nat, i1: Nat) -> Nat: ...
def ps(i0: Nat, i1: Nat, i2: Nat) -> Nat: ...
def nK() -> Nat: ...
def HV(i0: Nat, i1: Nat, i2: Nat, i3: Nat) -> Real: ...
def nX() -> Nat: ...
def xm(i0: Nat, i1: Nat, i2: Nat) -> Nat: ...
def nG() -> Nat: ...
def XX(i0: Nat, i1: Nat) -> Real: ...
def E0(i0: Nat, i1: Nat, i2: Nat, i3: Nat) -> Nat: ...
def U0(i0: Nat, i1: Nat) -> Nat: ...
def U1(i0: Nat, i1: Nat) -> Nat: ...
def U2(i0: Nat, i1: Nat) -> Nat: ...
def RN(A: Nat, d: Nat) -> Real:
    return 0 if d == 2 else ((0.213 if d == 0 else 2.708) if A == 0 else ((-0.011 if d == 0 else -2.745) if A == 1 else (-1.607 if d == 0 else 3.036)))
def ZN(A: Nat) -> Real:
    return 8 if A == 0 else (9 if A == 1 else 1)
def LB(d: Nat) -> Real:
    return 5.7 if d == 0 else (5.4 if d == 1 else 2.9)
def dl(i: Nat, j: Nat) -> Real:
    return 1 if i == j else 0
def dN(A: Nat, B: Nat) -> Real:
    return sqrt(sum((RN(A, d) - RN(B, d)) ** 2 for d in range(3)))
Enn = 72 / dN(0, 1) + 8 / dN(0, 2) + 9 / dN(1, 2)
## Radial inequalities, cell by cell
@table(nG() + 1)
def rg(i: Nat) -> Real:
    return 0.000001 * (exp(0.00004 * i) - 1)
# fact rg
assert 16.8 <= rg(nG())
def tl(c: Real, a: Real, l: Real, i: Nat) -> Real:
    return min(c * exp(min(-a * rg(i) ** 2, -a * rg(i + 1) ** 2) + min(-l * rg(i) ** 4, -l * rg(i + 1) ** 4)), c * exp(max(-a * rg(i) ** 2, -a * rg(i + 1) ** 2) + max(-l * rg(i) ** 4, -l * rg(i + 1) ** 4)))
def rc(a: Real, e: Real, c: Real, i: Nat) -> Real:
    return min(a * rg(i), a * rg(i + 1)) + e + min(c * rg(i) ** 2, c * rg(i + 1) ** 2)
## LOWER BOUND. Onsager's inequality in seven channels
def ob(m: Nat, d: Nat) -> Real:
    return ob0(m, d) if m < 6 else ob0(m, 0)
def oc(m: Nat, d: Nat) -> Real:
    return oc0(m, d) if m < 6 else RN(oo(m), d)
def ov(a: Real, c: Real, b: Real, e: Real) -> Real:
    return sqrt(pi / (a + b)) * exp(-(a * b / (a + b)) * (c - e) ** 2)
@table(7)
def cc(k: Nat) -> Real:
    return cw(k) * sqrt(pi / (2 * ca(k) + 2 * ca(k))) ** 3
@table(30, 3)
def oe(m: Nat, d: Nat) -> Real:
    return 2 * ca(och(m)) * ob(m, d) / (2 * ca(och(m)) + ob(m, d))
@table(30)
def oa(m: Nat) -> Real:
    return cw(och(m)) * oq(m) * prod(sqrt(pi / (2 * ca(och(m)) + ob(m, d))) for d in range(3))
def okq(k: Nat, m: Nat) -> Real:
    return oq(m) if och(m) == k else 0
def okc(k: Nat) -> Real:
    return cw(k) * sum(okq(k, m) * okq(k, n) * prod(ov(ob(m, d), oc(m, d), ob(n, d), oc(n, d)) for d in range(3)) for m in range(30) for n in range(30)) / 2
# fact ch
assert all(0 < ca(k) and 0 <= cw(k) and 0 <= lam(k) and cen(k) < 3 for k in range(7))
# fact ch2
assert all(lam(k) == 0 for k in range(3)) and all(cen(3 + 2 * k) == 0 and cen(4 + 2 * k) == 1 and ca(4 + 2 * k) == ca(3 + 2 * k) and cw(4 + 2 * k) == cw(3 + 2 * k) for k in range(2))
# fact om
assert all(och(m) < 7 and oo(m) < 3 and (och(m) < 3 or (6 <= m and cen(och(m)) == oo(m))) and all(0 < ob(m, d) for d in range(3)) for m in range(30))
# fact chi
assert all(exp(-2 * lam(3 + 2 * k) * (real(i) / 100) ** 4) + exp(-2 * lam(4 + 2 * k) * ((real(544) - i) / 100) ** 4) <= 1.00001 for k in range(2) for i in range(545))
def Mlo(i: Nat) -> Real:
    return sum(tl(mb(k), mg(k), 0, i) for k in range(nM()))
def wl(k: Nat, i: Nat) -> Real:
    return tl(-1.00001 * cc(k), ca(k), 0, i)
# fact mm
assert all(mb(k) * mg(k) <= 0 for k in range(nM())) and 0 < sum(mb(k) for k in range(nM()))
# fact ww
assert all(0 < Mlo(i) and rg(i + 1) * (1 / Mlo(i) - (wl(0, i) + wl(1, i) + wl(2, i) + wl(3, i) + wl(5, i))) <= 1 for i in range(nG()))
## The core pairs
def dg(a: Real, c: Real, b: Real, e: Real, g: Real) -> Real:
    return sqrt(pi / (b + g)) * ov(a, c, b * g / (b + g), e)
def pex(k: Nat, l: Nat) -> Real:
    return ub(k) + ub(l)
def pce(k: Nat, l: Nat, d: Nat) -> Real:
    return (ub(k) * RN(k // 3, d) + ub(l) * RN(l // 3, d)) / pex(k, l)
def pam(k: Nat, l: Nat, d: Nat) -> Real:
    return exp(-(ub(k) * ub(l) / pex(k, l)) * (RN(k // 3, d) - RN(l // 3, d)) ** 2)
def q4(k: Nat, l: Nat, m: Nat, n: Nat, g: Real) -> Real:
    return prod(pam(k, l, d) * pam(m, n, d) * dg(pex(k, l), pce(k, l, d), pex(m, n), pce(m, n, d), g) for d in range(3))
def QQ(A: Nat, B: Nat) -> Real:
    return sum(mb(g) * uc(3 * A + k) * uc(3 * B + l) * uc(3 * A + m) * uc(3 * B + n) * q4(3 * A + k, 3 * B + l, 3 * A + m, 3 * B + n, mg(g)) for g in range(nM()) for k in range(3) for l in range(3) for m in range(3) for n in range(3))
def un2(A: Nat) -> Real:
    return sum(uc(3 * A + k) * uc(3 * A + l) * prod(ov(ub(3 * A + k), RN(A, d), ub(3 * A + l), RN(A, d)) for d in range(3)) for k in range(3) for l in range(3))
# fact ub
assert all(0 < ub(k) and all(0 < ub(k) + mg(g) for g in range(nM())) for k in range(6))
# fact kap
assert all(0 <= kap(A) and un2(A) <= 1 for A in range(2))
# fact qq
assert psd(2, lambda A, B: dl(A, B) * kap(A) - kap(A) * kap(B) * QQ(A, B))
## The one-body potential, as a sum of Gaussians
@table(nS())
def am(s: Nat) -> Real:
    return -oa(s) if s < 6 else am0(s)
@table(nS(), 3)
def ex(s: Nat, d: Nat) -> Real:
    return oe(s, d) if s < 6 else ex0(s)
@table(nS(), 3)
def ce(s: Nat, d: Nat) -> Real:
    return oc(s, d) if s < 6 else RN(own(s), d)
# fact sz
assert 6 <= nW() and nW() <= nS() and 6 <= nF() and 6 <= nY()
# fact am
assert all(0 < abs(am(s)) and own(s) < 3 and (s < nW() or 0 < am(s)) and all(0 < ex(s, d) for d in range(3)) for s in range(nS()))
# fact rad
assert all(0 <= eps(A) and all(0 <= rc(-ZN(A), eps(A), con(A) + sum(tl(am(s), ex(s, 0), 0, i) if 6 <= s and own(s) == A else 0 for s in range(nS())) + sum(tl(oa(m), oe(m, 0), lam(och(m)), i) if 6 <= m and oo(m) == A else 0 for m in range(30)) + sum(tl(-cc(k) / 2, 0, 2 * lam(k), i) if cen(k) == A else 0 for k in range(7)), i) for i in range(nG())) for A in range(3))
ck = 0.5 - 4 * sum(eps(A) for A in range(3))
## One dimension
mN = max(nN(0), nN(1))
mE = max(nE(0), nE(1))
@table(3, mN)
def hh(d: Nat, i: Nat) -> Real:
    return XX(d, i + 1) - XX(d, i)
# fact mesh
assert all(XX(d, 0) <= -LB(d) - 0.000001 and LB(d) + 0.000001 <= XX(d, nN(d)) and 0 < nN(d) and nC(d) <= nE(d) and all(0 < hh(d, i) for i in range(nN(d))) for d in range(3))
def gI(a: Real, c: Real, x: Real, y: Real) -> Real:
    return sqrt(pi) / (2 * sqrt(a)) * (erf(sqrt(a) * (y - c)) - erf(sqrt(a) * (x - c)))
@table(3, nS(), mN)
def gm(d: Nat, s: Nat, i: Nat) -> Real:
    return exp(-ex(s, d) * max(0, max(XX(d, i) - ce(s, d), ce(s, d) - XX(d, i + 1))) ** 2)
@table(3, nS(), mN)
def wv(d: Nat, s: Nat, i: Nat) -> Real:
    g = gI(ex(s, d), ce(s, d), XX(d, i), XX(d, i + 1))
    return (g + (abs(am(s)) * (gI(2 * ex(s, d), ce(s, d), XX(d, i), XX(d, i + 1)) - g ** 2 / hh(d, i)) / (gm(d, s, i) / 2 + 0.0001) + 0.00001 * hh(d, i)) / am(s)) / hh(d, i)
# fact wv
assert all(0 < wv(d, s, i) and wv(d, s, i) <= 1.01 for d in range(3) for s in range(nS()) for i in range(nN(d)))
@table(3, mN)
def th(d: Nat, i: Nat) -> Real:
    return (72 + 1.01 ** 2 * sum(abs(am(s)) * (1.5 * gm(d, s, i) + 0.0001) for s in range(nS()))) * hh(d, i) ** 2 / 9
# fact th
assert all(th(d, i) < ck for d in range(3) for i in range(nN(d)))
def rs(d: Nat, i: Nat) -> Real:
    return hh(d, i) / (2 * (ck - th(d, i))) if i < nN(d) else 0
@table(3, mN + 1)
def cd(d: Nat, i: Nat) -> Real:
    return 1 / (rs(d, i) + (0 if i == 0 else rs(d, i - 1)))
@table(3, mE, mN)
def EE(d: Nat, a: Nat, i: Nat) -> Real:
    e = sum(E0(k, d, a, i) * 256 ** k for k in range(6))
    return (real(e // 2) if e % 2 == 0 else -real(e // 2)) / 17179869184
# fact bes
assert all(psd(nE(d), lambda a, b: dl(a, b) - sum(hh(d, i) * EE(d, a, i) * EE(d, b, i) for i in range(nN(d)))) for d in range(3))
@table(3, nR(), mE)
def Zr(d: Nat, r: Nat, a: Nat) -> Real:
    return sum(EE(d, a, i) * gI(ub(r), RN(r // 3, d), XX(d, i), XX(d, i + 1)) for i in range(nN(d))) if r < 6 else Z0(d, r, a)
@table(3, nR(), mN)
def ZF(d: Nat, r: Nat, i: Nat) -> Real:
    return sum(Zr(d, r, a) * EE(d, a, i) for a in range(nE(d)))
# fact aro
assert all(s < nW() or psd(mz(d, s), lambda a, b: dl(a, b) - sum(hh(d, i) * ZF(d, ro(d, s) + a, i) * ZF(d, ro(d, s) + b, i) / wv(d, s, i) for i in range(nN(d)))) for d in range(3) for s in range(nS()))
@table(3, mE, mE)
def Mk(d: Nat, a: Nat, b: Nat) -> Real:
    return dl(a, b) * (72 - kp(d, a)) + sum((0 if s < nW() else 1.01 ** 2 * am(s)) * sum(Zr(d, ro(d, s) + r, a) * Zr(d, ro(d, s) + r, b) for r in range(mz(d, s))) for s in range(nS()))
@table(3, mN, mE)
def hE(d: Nat, i: Nat, a: Nat) -> Real:
    return hh(d, i) * EE(d, a, i)
@table(3, mN, mE)
def EM(d: Nat, i: Nat, a: Nat) -> Real:
    return sum(Mk(d, a, b) * hE(d, i, b) for b in range(nE(d)))
@table(3, mN)
def dia(d: Nat, i: Nat) -> Real:
    return hh(d, i) * (72 + sum((0 if s < nW() else 1.01 ** 2 * am(s)) * wv(d, s, i) for s in range(nS())))
# fact kin
assert all(psd(nN(d), lambda i, j: cd(d, i) * (dl(i, j) - dl(i, j + 1)) - cd(d, i + 1) * (dl(i + 1, j) - dl(i + 1, j + 1)) - dl(i, j) * dia(d, i) + sum(hE(d, i, a) * EM(d, j, a) for a in range(nE(d)))) for d in range(3))
# fact kp
assert all(0 <= kp(d, a) for d in range(3) for a in range(nE(d)))
## Three dimensions
# fact fs
assert all(s < nW() or all(fo(s) + (i * mz(1, s) + j) * mz(2, s) + k < nF() and fs(fo(s) + (i * mz(1, s) + j) * mz(2, s) + k) == s and fr(fo(s) + (i * mz(1, s) + j) * mz(2, s) + k, 0) == ro(0, s) + i and fr(fo(s) + (i * mz(1, s) + j) * mz(2, s) + k, 1) == ro(1, s) + j and fr(fo(s) + (i * mz(1, s) + j) * mz(2, s) + k, 2) == ro(2, s) + k and am(s) <= fa(fo(s) + (i * mz(1, s) + j) * mz(2, s) + k) ** 2 for i in range(mz(0, s)) for j in range(mz(1, s)) for k in range(mz(2, s))) for s in range(nS()))
# fact f6
assert all(fa(f) * 16 == 1 and all(fr(f, d) == f for d in range(3)) for f in range(6))
# fact wb
assert all(nN(d) % 10 == 0 and all(0 <= wb(d, s, i // 10) and am(s) * wv(d, s, i) <= am(s) * wb(d, s, i // 10) for s in range(nW()) for i in range(nN(d))) for d in range(3))
# fact vm
assert 0 <= Vm() and all(sum(am(s) * (wb(0, s, i) * wb(1, s, j) * wb(2, s, k)) for s in range(nW())) <= Vm() for i in range(nN(0) // 10) for j in range(nN(1) // 10) for k in range(nN(2) // 10))
def wa(s: Nat) -> Real:
    return -am(s) if s < nW() else Vm()
def wu(d: Nat, s: Nat, i: Nat) -> Real:
    return wv(d, s, i) if s < nW() else 1
# fact eta
assert all(0 < eta(s) for s in range(nW() + 1))
sh = Vm() + rho() + sum(eta(s) for s in range(nW() + 1))
@table(3, nW() + 1, nC(0), nC(0))
def W1(d: Nat, s: Nat, a: Nat, b: Nat) -> Real:
    return sum(hh(d, i) * wu(d, s, i) * EE(d, a, i) * EE(d, b, i) for i in range(nN(d)))
@table(3, nW() + 1, nC(0), nC(0))
def W2(d: Nat, s: Nat, a: Nat, b: Nat) -> Real:
    return sum(hh(d, i) * wu(d, s, i) ** 2 * EE(d, a, i) * EE(d, b, i) for i in range(nN(d)))
@table(3, nW() + 1, nC(0), nC(0))
def W3(d: Nat, s: Nat, a: Nat, b: Nat) -> Real:
    return sum(W1(d, s, c, a) * W1(d, s, c, b) for c in range(nC(d)))
@table(nW() + 1)
def we(s: Nat) -> Real:
    return wa(s) ** 2 / eta(s)
nP = nC(0) * nC(1) * nC(2)
nV = nP + nY() + nF()
@table(nP)
def p0(p: Nat) -> Nat:
    return p // nC(2) // nC(1)
@table(nP)
def p1(p: Nat) -> Nat:
    return p // nC(2) % nC(1)
@table(nP)
def p2(p: Nat) -> Nat:
    return p % nC(2)
def HP(p: Nat, q: Nat) -> Real:
    return dl(p, q) * (kp(0, p0(p)) + kp(1, p1(p)) + kp(2, p2(p)) - Vm() - rho()) + (fl(p) + fl(q) - fl(p) * fl(q)) * sum(wa(s) * (W1(0, s, p0(p), p0(q)) * W1(1, s, p1(p), p1(q)) * W1(2, s, p2(p), p2(q))) for s in range(nW() + 1)) - fl(p) * fl(q) * sum(we(s) * (W2(0, s, p0(p), p0(q)) * W2(1, s, p1(p), p1(q)) * W2(2, s, p2(p), p2(q)) - W3(0, s, p0(p), p0(q)) * W3(1, s, p1(p), p1(q)) * W3(2, s, p2(p), p2(q))) for s in range(nW() + 1))
@table(3, nT() + 1, mE)
def he(d: Nat, t: Nat, a: Nat) -> Real:
    return exp(-gt(t) * kp(d, a)) if t < nT() else 1
@table(3, nR(), nR(), nT() + 1)
def GA(d: Nat, r: Nat, q: Nat, t: Nat) -> Real:
    return sum(he(d, t, a) * Zr(d, r, a) * Zr(d, q, a) for a in range(nE(d)))
@table(3, nR(), nR(), nT() + 1)
def GP(d: Nat, r: Nat, q: Nat, t: Nat) -> Real:
    return sum(he(d, t, a) * Zr(d, r, a) * Zr(d, q, a) for a in range(nC(d)))
def GT(f: Nat, g: Nat, t: Nat) -> Real:
    return GA(0, fr(f, 0), fr(g, 0), t) * GA(1, fr(f, 1), fr(g, 1), t) * GA(2, fr(f, 2), fr(g, 2), t) - GP(0, fr(f, 0), fr(g, 0), t) * GP(1, fr(f, 1), fr(g, 1), t) * GP(2, fr(f, 2), fr(g, 2), t)
# fact gc
assert all(sum(gc(t) * (he(0, t, a) * he(1, t, b) * he(2, t, c)) for t in range(nT())) * (kp(0, a) + kp(1, b) + kp(2, c) - sh) >= 1 and sh < kp(0, a) + kp(1, b) + kp(2, c) if not (a < nC(0) and b < nC(1) and c < nC(2)) else 0 == 0 for a in range(nE(0)) for b in range(nE(1)) for c in range(nE(2)))
@table(2, nF(), nF())
def GQ(e: Nat, f: Nat, g: Nat) -> Real:
    return 0 if f < g else fa(f) * fa(g) * (sum(gc(t) * GT(f, g, t) for t in range(nT())) if e == 0 else GT(f, g, nT()))
def GS(e: Nat, f: Nat, g: Nat) -> Real:
    return GQ(e, g, f) if f < g else GQ(e, f, g)
@table(nY(), nF())
def BB(b: Nat, f: Nat) -> Real:
    return 16 * dl(b, f) if b < 6 else B0(b, f)
@table(2, nY(), nF())
def BG(e: Nat, b: Nat, g: Nat) -> Real:
    return sum(0 if BB(b, f) == 0 else BB(b, f) * GS(e, f, g) for f in range(nF()))
@table(2, nY(), nY())
def BS(e: Nat, a: Nat, b: Nat) -> Real:
    return sum(BB(b, g) * BG(e, a, g) for g in range(nF()))
# fact rm
assert psd(nY(), lambda i, j: dl(i, j) - sum(Rm(i, a) * Rm(j, b) * BS(0, a, b) for a in range(nY()) for b in range(nY())))
def EP(f: Nat, p: Nat) -> Real:
    return fa(f) * (Zr(0, fr(f, 0), p0(p)) * Zr(1, fr(f, 1), p1(p)) * Zr(2, fr(f, 2), p2(p)))
@table(nY() + nF(), nY())
def NN(v: Nat, b: Nat) -> Real:
    return -Rm(b, v) if v < nY() else sum(Rm(b, a) * BG(0, a, v - nY()) for a in range(nY()))
@table(nP + nY(), 2)
def PJ(v: Nat, A: Nat) -> Real:
    return sum(uc(3 * A + k) * (16 * EP(3 * A + k, v) if v < nP else dl(3 * A + k, v - nP)) for k in range(3))
def uh2(A: Nat) -> Real:
    return sum(uc(3 * A + k) * uc(3 * A + l) * prod(GA(d, 3 * A + k, 3 * A + l, nT()) for d in range(3)) for k in range(3) for l in range(3))
# fact cap
assert show(sh + sum(kap(A) * 2000 * (un2(A) - uh2(A)) for A in range(2))) <= 72 and all(0 < un2(A) - uh2(A) for A in range(2))
@table(nJ(), nP + nY())
def Ut(j: Nat, v: Nat) -> Nat:
    return U0(j, v) + 256 * U1(j, v) + 65536 * U2(j, v)
@table(nP + nY(), nJ())
def UU(v: Nat, j: Nat) -> Nat:
    return 33554432 + Ut(j, v) // 2 * (Us(j) if v < nP else 1) if Ut(j, v) % 2 == 0 else 33554432 - Ut(j, v) // 2 * (Us(j) if v < nP else 1)
def Ur(j: Nat, v: Nat) -> Real:
    return (real(UU(v, j)) - 33554432) / 524288
@table(nP + nY())
def Uv(v: Nat) -> Nat:
    return sum(UU(v, j) for j in range(nJ()))
def ctr(a: Nat, b: Nat, c: Nat, n: Nat) -> Real:
    return (real(a) + real(n) * 33554432 * 33554432 - 33554432 * (real(b) + c)) / 524288 ** 2
def tri(i: Nat, j: Nat) -> Real:
    return 1 if i == j else 2
def M1(v: Nat, w: Nat) -> Real:
    return 0 if v < w else tri(v, w) * ((HP(v, w) if v < nP and w < nP else 0) + ctr(sum(UU(v, j) * UU(w, j) for j in range(nJ())), Uv(v), Uv(w), nJ()) + sum(kap(A) * 0.9995 * (PJ(v, A) * PJ(w, A)) for A in range(2)))
def M2(v: Nat, w: Nat) -> Real:
    return 0 if v < w else tri(v, w) * sum(NN(v, b) * NN(w, b) for b in range(nY()))
def MM(v: Nat, w: Nat) -> Real:
    return (M1(v, w) if v < nP + nY() and w < nP + nY() else 0) + (M2(v - nP, w - nP) if nP <= v and nP <= w else 0) + (dl(v - (nP + nY()), w - (nP + nY())) - GS(0, v - (nP + nY()), w - (nP + nY())) if nP + nY() <= v and nP + nY() <= w else 0) + (-2 * EP(v - (nP + nY()), w) if nP + nY() <= v and w < nP else 0)
# fact perm
assert n0() + n1() == nV and all(pm(v) < nV and pinv(v) < nV and pm(pinv(v)) == v and pinv(pm(v)) == v for v in range(nV))
@table(nJ())
def Uj(j: Nat) -> Nat:
    return sum(UU(v, j) for v in range(nP))
@table(nJ(), nP)
def UT(j: Nat, v: Nat) -> Nat:
    return UU(v, j)
@table(nJ(), nY())
def UY(j: Nat, a: Nat) -> Real:
    return sum(Ur(j, nP + b) * BS(1, a, b) for b in range(nY()))
# fact gram
assert psd(nJ(), lambda i, j: dl(i, j) * dd(i) - (0 if i < j else tri(i, j) * ctr(sum(UT(i, v) * UT(j, v) for v in range(nP)), Uj(i), Uj(j), nP)) - sum(Ur(i, nP + a) * UY(j, a) for a in range(nY())))
# fact dd
assert all(0 < dd(i) and all(i > j or dd(j) <= dd(i) for j in range(nJ())) for i in range(nJ()))
## The partition function
def Eb(b: Nat) -> Real:
    return rho() + (72 - Vm() - rho()) * b / 200
@table(201)
def Nb(b: Nat) -> Nat:
    e = Eb(b)
    return nF() + sum(1 if kp(0, i) + kp(1, j) + kp(2, k) - Vm() < e else 0 for i in range(nE(0)) for j in range(nE(1)) for k in range(nE(2)))
tail = sum(real(Nb(b + 1) - nJ()) * (exp(-Eb(b) / 2.1) - exp(-Eb(b + 1) / 2.1)) for b in range(200)) + 15000 ** 3 * exp(-Eb(200) / 2.1) + 0.000001
# fact far
assert 0.499 <= ck and sum(abs(am(s)) for s in range(nS())) <= 4000000 and rho() + Vm() <= 72
@table(nJ() + 1, 19)
def EL(j: Nat, k: Nat) -> Real:
    return 1 if k == 0 else (0 if j == 0 else EL(j - 1, k) + exp(-(rho() - dd(j - 1)) / 2.1) * EL(j - 1, k - 1))
def ET(k: Nat) -> Real:
    return sum(EL(nJ(), i) * tail ** (k - i) for i in range(k + 1))
Clow = Enn - 18 * sum(con(A) for A in range(3)) - sum(okc(k) for k in range(7)) - sum(kap(A) for A in range(2))
# fact low
assert -274.5053 <= show(Clow - 2.1 * log(sum(ET(k) * ET(18 - k) for k in range(19))))
# fact cross
assert all(abs(MM(pm(v), pm(n0() + w)) + MM(pm(n0() + w), pm(v))) <= 0.0000000002 for v in range(n0()) for w in range(n1()))
# fact b0
assert psd(n0(), lambda v, w: MM(pm(v), pm(w)) - dl(v, w) * (0.0000000001 * n1()))
# fact b1
assert psd(n1(), lambda v, w: MM(pm(n0() + v), pm(n0() + w)) - dl(v, w) * (0.0000000001 * n0()))
## UPPER BOUND
# fact urad
assert 0 <= pe() and all(0 <= rc(1, 0.000000000001, sum(tl(-nc(s), na(s), 0, i) for s in range(nA())), i) and 0 <= rc(-1, pe(), sum(tl(pc(s), pa(s), 0, i) for s in range(nB())), i) for i in range(nG()))
# fact upos
assert all(0 <= nc(s) and 0 <= na(s) for s in range(nA())) and all(0 <= pc(s) and 0 < pa(s) and pq(s) * pn(s) == nU() and 0 < pq(s) and 0 <= pd(s) and pw(s) <= pn(s) for s in range(nB()))
@table(3, nU())
def uh(d: Nat, i: Nat) -> Real:
    return UX(d, i + 1) - UX(d, i)
# fact umesh
assert 0 < nU() and all(-LB(d) < UX(d, 0) and UX(d, nU()) < LB(d) and all(0 < uh(d, i) for i in range(nU())) for d in range(3))
def ug(d: Nat) -> Nat:
    return 2 * un(d) + 1
@table(ug(1), nU())
def cm(m: Nat, i: Nat) -> Real:
    return 1 if m == 0 else (sin(m * (pi / nU()) * (i + 1)) - sin(m * (pi / nU()) * i)) / (m * (pi / nU()))
@table(3, un(1), un(1))
def S0(d: Nat, a: Nat, b: Nat) -> Real:
    return sum(uh(d, i) * ((cm(a - b + (b - a), i) - cm(a + b + 2, i)) / 2) for i in range(nU()))
@table(3, un(1), un(1))
def K0(d: Nat, a: Nat, b: Nat) -> Real:
    return (a + 1) * (b + 1) * (pi / nU()) ** 2 * sum((cm(a - b + (b - a), i) + cm(a + b + 2, i)) / 2 / uh(d, i) for i in range(nU()))
@table(3, un(1), un(1))
def S1(d: Nat, a: Nat, b: Nat) -> Real:
    return sum(UB(d, a, i) * UB(d, b, j) * S0(d, i, j) for i in range(un(d)) for j in range(un(d)))
@table(3, un(1), un(1))
def GW(d: Nat, a: Nat, k: Nat) -> Real:
    return dl(a, k) - sum(sum(S1(d, a, j) * GW(d, b, j) for j in range(un(d))) / sum(GW(d, b, i) * GW(d, b, j) * S1(d, i, j) for i in range(un(d)) for j in range(un(d))) * GW(d, b, k) for b in range(a)) if a < un(d) else 0
@table(3, un(1))
def GN(d: Nat, a: Nat) -> Real:
    return sum(GW(d, a, i) * GW(d, a, j) * S1(d, i, j) for i in range(un(d)) for j in range(un(d)))
# fact gn
assert all(0 < GN(d, a) for d in range(3) for a in range(un(d)))
@table(3, un(1), un(1))
def XO(d: Nat, a: Nat, i: Nat) -> Real:
    return sum(GW(d, a, b) / sqrt(GN(d, a)) * UB(d, b, i) for b in range(un(d)))
@table(3, un(1), un(1))
def K1(d: Nat, a: Nat, b: Nat) -> Real:
    return sum(XO(d, a, i) * XO(d, b, j) * K0(d, i, j) for i in range(un(d)) for j in range(un(d)))
def uk(d: Nat, k: Nat) -> Real:
    return (k + 0.5) * pi / ug(d)
@table(3, ug(1), un(1))
def fv(d: Nat, k: Nat, a: Nat) -> Real:
    return sum(XO(d, a, i) * sin((i + 1) * uk(d, k)) for i in range(un(d)))
@table(3, ug(1), ug(1))
def Dm(d: Nat, k: Nat, m: Nat) -> Real:
    return (2 - dl(m, 0)) / ug(d) * cos(m * uk(d, k))
@table(3, ug(1), nU())
def Lg(d: Nat, k: Nat, i: Nat) -> Real:
    return uh(d, i) * sum(Dm(d, k, m) * cm(m, i) for m in range(ug(d))) if k < ug(d) else 0
@table(3, 3, nA(), nU())
def gl(d: Nat, A: Nat, s: Nat, i: Nat) -> Real:
    return exp(-na(s) * max(UX(d, i + 1) - RN(A, d), RN(A, d) - UX(d, i)) ** 2)
@table(3, 3, nA(), ug(1))
def VN(d: Nat, A: Nat, s: Nat, k: Nat) -> Real:
    return sum(gl(d, A, s, i) * Lg(d, k, i) for i in range(nU()))
## Majorants of the pair kernels
def xc(d: Nat, s: Nat, i: Nat) -> Real:
    return UX(d, min(i * pq(s), nU()))
def hm(d: Nat, s: Nat, i: Nat) -> Real:
    return 1.1 * (xc(d, s, i + 1) - xc(d, s, i)) / pq(s)
def wlo(s: Nat, i: Nat) -> Nat:
    return min(i - pw(s) // 2, pn(s) - pw(s))
# fact hm
assert all(uh(d, i) <= hm(d, s, i // pq(s)) for d in range(3) for s in range(nB()) for i in range(nU()))
# fact band
assert all((wlo(s, i) <= j and j < wlo(s, i) + pw(s)) or pd(s) <= xc(d, s, i) - xc(d, s, j + 1) or pd(s) <= xc(d, s, j) - xc(d, s, i + 1) for d in range(3) for s in range(nB()) for i in range(pn(s)) for j in range(pn(s)))
def chord(e: Nat, a: Real, lo: Real, hi: Real, h: Real) -> Real:
    z = max(lo, min(hi, 0))
    u = exp(a * z ** 2 - 2 * a * z * lo)
    g = (exp(a * z ** 2 - 2 * a * z * hi) - u) / (hi - lo)
    return u - g * lo + abs(g) * h if e == 0 else g
def KC(e: Nat, d: Nat, s: Nat, i: Nat, j: Nat) -> Real:
    return chord(e, pa(s), xc(d, s, i) - xc(d, s, j + 1), xc(d, s, i + 1) - xc(d, s, j), max(hm(d, s, i), hm(d, s, j)))
@table(2, 3, nB(), 260000)
def KT(e: Nat, d: Nat, s: Nat, t: Nat) -> Real:
    return KC(e, d, s, t // pw(s), wlo(s, t // pw(s)) + t % pw(s)) if t // pw(s) < pn(s) else 0
@table(2, 3, nB(), ug(1), 4000)
def CM(e: Nat, d: Nat, s: Nat, k: Nat, i: Nat) -> Real:
    return sum((1 if e == 0 else UX(d, i * pq(s) + t)) * Lg(d, k, i * pq(s) + t) for t in range(pq(s))) if i < pn(s) else 0
@table(2, 3, nB(), ug(1), 4000)
def CY(e: Nat, d: Nat, s: Nat, k: Nat, i: Nat) -> Real:
    return (sum(KT(0, d, s, i * pw(s) + j) * CM(0, d, s, k, wlo(s, i) + j) - KT(1, d, s, i * pw(s) + j) * CM(1, d, s, k, wlo(s, i) + j) for j in range(pw(s))) if e == 0 else sum(KT(1, d, s, i * pw(s) + j) * CM(0, d, s, k, wlo(s, i) + j) for j in range(pw(s)))) if i < pn(s) and k < ug(d) else 0
@table(3, ug(1))
def LT(d: Nat, k: Nat) -> Real:
    return sum(Lg(d, k, i) for i in range(nU()))
@table(3, nB(), ug(1), ug(1))
def GG(d: Nat, s: Nat, k: Nat, l: Nat) -> Real:
    return exp(-pa(s) * pd(s) ** 2) * (LT(d, k) * LT(d, l)) + sum(CM(0, d, s, k, i) * CY(0, d, s, l, i) + CM(1, d, s, k, i) * CY(1, d, s, l, i) for i in range(pn(s)))
## The canonical distribution on determinants
n2 = nO() + nO()
@table(n2 + 1, 19)
def Pre(j: Nat, k: Nat) -> Real:
    return 1 if k == 0 else (0 if j == 0 else Pre(j - 1, k) + xw(j - 1) * Pre(j - 1, k - 1))
@table(n2 + 1, 19)
def Suf(j: Nat, k: Nat) -> Real:
    return 1 if k == 0 else (0 if j == 0 else Suf(j - 1, k) + xw(n2 - 1 - (j - 1)) * Suf(j - 1, k - 1))
@table(n2)
def pr(a: Nat) -> Real:
    return xw(a) * sum(Pre(a, k) * Suf(n2 - 1 - a, 17 - k) for k in range(18)) / Pre(n2, 18)
@table(2, nO())
def wq(t: Nat, a: Nat) -> Real:
    return pr(a) + pr(nO() + a) if t == 0 else rw(a)
def wp(a: Nat, b: Nat) -> Real:
    return 0.25001 * (wq(0, a) * wq(0, b)) - wq(1, a) * wq(1, b)
# fact xw
assert 0 < Pre(n2, 18) and all(0 < xw(a) for a in range(n2))
# fact wp
assert all(0 <= wp(a, b) for a in range(nO()) for b in range(nO()))
# fact pp
assert all(a == b or (xw(a) != xw(b) and (xw(a) * pr(b) - xw(b) * pr(a)) / (xw(a) - xw(b)) <= wp(a % nO(), b % nO())) for a in range(n2) for b in range(n2))
## Orbitals: a product of Householder reflections
# fact pos
assert all(all(ix(a, d) < un(d) for d in range(3)) and ps(ix(a, 0), ix(a, 1), ix(a, 2)) == a for a in range(nO())) and all(nO() <= ps(i, j, k) or (ix(ps(i, j, k), 0) == i and ix(ps(i, j, k), 1) == j and ix(ps(i, j, k), 2) == k) for i in range(un(0)) for j in range(un(1)) for k in range(un(2)))
@table(nK(), nK())
def HG(m: Nat, n: Nat) -> Real:
    return sum(HV(m, i, j, k) * HV(n, i, j, k) for i in range(un(0)) for j in range(un(1)) for k in range(un(2)))
# fact hg
assert all(0 < HG(m, m) for m in range(nK()))
@table(nK(), nO())
def HY(m: Nat, a: Nat) -> Real:
    return 2 * (HV(m, ix(a, 0), ix(a, 1), ix(a, 2)) - sum(HG(m, n) * HY(n, a) for n in range(m))) / HG(m, m)
@table(2, nK(), nK())
def HM(t: Nat, m: Nat, n: Nat) -> Real:
    return sum(wq(t, a) * HY(m, a) * HY(n, a) for a in range(nO()))
def HW(t: Nat, m: Nat, i: Nat, j: Nat, k: Nat) -> Real:
    return sum(HM(t, m, n) * HV(n, i, j, k) for n in range(nK())) - 2 * (wq(t, ps(i, j, k)) * HY(m, ps(i, j, k)) if ps(i, j, k) < nO() else 0)
def orb(a: Nat, i: Nat, j: Nat, k: Nat) -> Real:
    return dl(ps(i, j, k), a) - sum(HY(m, a) * HV(m, i, j, k) for m in range(nK()))
@table(3 * nK() + nX(), un(0), un(1), un(2))
def vec(v: Nat, i: Nat, j: Nat, k: Nat) -> Real:
    return (HV(v // 3, i, j, k) if v % 3 == 2 else HW(v % 3, v // 3, i, j, k)) if v // 3 < nK() else orb(v - 3 * nK(), i, j, k)
@table(3 * nK() + nX(), ug(0), un(1), un(2))
def A1(v: Nat, x: Nat, j: Nat, k: Nat) -> Real:
    return sum(fv(0, x, i) * vec(v, i, j, k) for i in range(un(0)))
@table(ug(0), ug(1), 3 * nK() + nX(), un(2))
def A2(x: Nat, y: Nat, v: Nat, k: Nat) -> Real:
    return sum(fv(1, y, j) * A1(v, x, j, k) for j in range(un(1)))
def A3(v: Nat, x: Nat, y: Nat, z: Nat) -> Real:
    return sum(fv(2, z, k) * A2(x, y, v, k) for k in range(un(2)))
@table(2 + nX(), ug(0), ug(1), ug(2))
def den(t: Nat, x: Nat, y: Nat, z: Nat) -> Real:
    return sum(wq(t, a) * (fv(0, x, ix(a, 0)) * fv(1, y, ix(a, 1)) * fv(2, z, ix(a, 2))) ** 2 for a in range(nO())) + sum(A3(3 * m + 2, x, y, z) * A3(3 * m + t, x, y, z) for m in range(nK())) if t < 2 else A3(3 * nK() + (t - 2), x, y, z)
def dn(a: Nat, b: Nat, x: Nat, y: Nat, z: Nat) -> Real:
    return den(a, x, y, z) if a < 2 else den(a, x, y, z) * den(b, x, y, z)
def QF(s: Nat, a: Nat, b: Nat) -> Real:
    @table(ug(0), ug(1), ug(2))
    def t0(x: Nat, y: Nat, z: Nat) -> Real:
        return dn(a, b, x, y, z)
    @table(ug(0), ug(2), ug(1))
    def t1(x: Nat, z: Nat, y: Nat) -> Real:
        return sum(GG(2, s, z, k) * t0(x, y, k) for k in range(ug(2)))
    @table(ug(1), ug(2), ug(0))
    def t2(y: Nat, z: Nat, x: Nat) -> Real:
        return sum(GG(1, s, y, j) * t1(x, z, j) for j in range(ug(1)))
    return sum(t0(x, y, z) * sum(GG(0, s, x, i) * t2(y, z, i) for i in range(ug(0))) for x in range(ug(0)) for y in range(ug(1)) for z in range(ug(2)))
# fact xm
assert nX() <= nO() and all(xm(s, a, b) + xm(s, b, a) <= 2 for s in range(nB()) for a in range(nX()) for b in range(nX()))
@table(nB(), nX(), nX())
def XT(s: Nat, a: Nat, b: Nat) -> Real:
    return 0 if xm(s, a, b) == 0 else xm(s, a, b) * wp(a, b) * QF(s, a + 2, b + 2)
Eee = sum(pc(s) * (2 * (0.25001 * QF(s, 0, 0) - QF(s, 1, 1)) - sum(XT(s, a, b) for a in range(nX()) for b in range(nX()))) for s in range(nB()))
Een = sum(ZN(A) * nc(s) * sum(VN(0, A, s, x) * VN(1, A, s, y) * VN(2, A, s, z) * den(0, x, y, z) for x in range(ug(0)) for y in range(ug(1)) for z in range(ug(2))) for A in range(3) for s in range(nA()))
Ekin = sum(wq(0, a) * (K1(0, ix(a, 0), ix(a, 0)) + K1(1, ix(a, 1), ix(a, 1)) + K1(2, ix(a, 2), ix(a, 2))) for a in range(nO())) + sum(HV(m, i, j, k) * (sum(K1(0, i, l) * vec(3 * m, l, j, k) for l in range(un(0))) + sum(K1(1, j, l) * vec(3 * m, i, l, k) for l in range(un(1))) + sum(K1(2, k, l) * vec(3 * m, i, j, l) for l in range(un(2)))) for m in range(nK()) for i in range(un(0)) for j in range(un(1)) for k in range(un(2)))
cu = 0.5 + 0.000000000072 + 36 * pe()
# fact up
assert show(cu * show(Ekin) - show(Een) + show(Eee) + Enn + 2.1 * (sum(pr(a) * log(xw(a)) for a in range(n2)) - log(Pre(n2, 18)))) < -261.1302
```

The certificate's arrays, by value or by size: cw: 7; ca: 7; cen = [0, 0, 0, 0, 1, 0, 1]; lam = [0.0, 0.0, 0.0, 0.017954712622775863, 0.017954712622775863, 0.47490807552281783, 0.47490807552281783]; och = [0, 0, 1, 1, 2, 2, 0, 0, 0, 0, 1, 1, 1, 1, 2, 2, 2, 2, 3, 3, 3, 4, 4, 4, 5, 5, 5, 6, 6, 6]; ob0: 30 × 3; oc0: 30 × 3; oq: 30; oo = [0, 0, 0, 0, 0, 0, 0, 0, 1, 1, 0, 0, 1, 1, 0, 0, 1, 1, 0, 0, 0, 1, 1, 1, 0, 0, 0, 1, 1, 1]; am0: 59; ex0: 59; own: 59; eps = [2e-05, 2e-05, 4e-06]; con = [0.5623294235981858, 0.4009940132537167, 0.08275087923513494]; mb: 13; mg = [-15.0, -7.0, -5.0, 1.5, 24.0, 48.0, 96.0, 192.0, 384.0, 768.0, 1536.0, 3072.0, 6144.0]; ub = [18.12862051403993, 55.2385215510578, 235.7182629389211, 23.04156566531531, 70.20843205294699, 299.59906931775976]; uc = [2.3860878483254444, 8.063599727503307, 7.08381790387095, 2.8562541598965625, 9.652490490484555, 8.479647708729916]; kap = [2.9985455215958994, 3.756613695899826]; Us: 2314; kp: 3 × 157; Z0: 3 × 162 × 157; ro: 3 × 59; mz: 3 × 59; fs: 4202; fr: 4202 × 3; fo: 59; fa: 4202; wb: 3 × 15 × 240; Vm = 2.499250491331; eta: 16; rho = 17.5; gc: 24; gt: 24; fl: 7200; B0: 44 × 4202; Rm: 44 × 44; dd: 2314; pm: 11446; pinv: 11446; n0 = 6224; n1 = 5222; nJ = 2314; nY = 44; nF = 4202; nT = 24; nS = 59; nW = 15; nM = 13; nR = 162; nN = [2200, 2400, 1600]; nE = [153, 157, 87]; nC = [25, 24, 12]; nc: 25; na: 25; nA = 25; pc: 16; pa: 16; pe = 7e-06; nB = 16; pn = [400, 400, 400, 400, 500, 500, 500, 500, 500, 500, 600, 800, 1000, 1500, 3000, 4000]; pw = [400, 400, 400, 400, 500, 500, 500, 500, 455, 369, 349, 321, 225, 137, 81, 25]; pq = [150, 150, 150, 150, 120, 120, 120, 120, 120, 120, 100, 75, 60, 40, 20, 15]; pd: 16; nU = 60000; UX: 3 × 60001; un = [36, 38, 20]; UB: 3 × 38 × 38; nO = 2200; xw: 4400; rw: 2200; ix: 2200 × 3; ps: 36 × 38 × 20; nK = 230; HV: 230 × 36 × 38 × 20; nX = 14; xm: 16 × 14 × 14; nG = 416000; XX: 3 × 2401; E0: 6 × 3 × 157 × 2400; ….

The calls to `show` printed:

```text
[20.48897302337789145868006 +/- 3.32e-24]
[-274.5052181861547662621333 +/- 1.59e-23]
[56.07136932544389192506792 +/- 3.82e-24]
[384.4701191410688834991369 +/- 4.00e-23]
[380.0748908663200163198248 +/- 8.58e-24]
[-261.1302190542781412598948 +/- 8.25e-24]
```

## Proof

Comments that start with `-->` or `/->` are Lean's own output: what is new in the first goal and its hypotheses before the next tactic, apart from very long entries. In them, … is a subterm that hasn't changed since that goal or hypothesis was last shown.

```lean
-- Left out here: 51 repetitive declarations (Fa, F_rg, F_ch, …, Cfg).
section
open MeasureTheory Finset Filter Topology
noncomputable section
section
variable {E : Type} [NormedAddCommGroup E] [NormedSpace ℝ E]
structure Sm (f : E → ℝ) : Prop where
  s : ContDiff ℝ (⊤ : ℕ∞) f
  k : HasCompactSupport f
lemma Sm.c {f : E → ℝ} (h : Sm f) : Continuous f := h.s.continuous
lemma Sm.d {f : E → ℝ} (h : Sm f) : Differentiable ℝ f := h.s.differentiable (by simp)
def Dv (f : E → ℝ) (v : E) (x : E) : ℝ := fderiv ℝ f x v
lemma Sm.dv {f : E → ℝ} (h : Sm f) (v : E) : Sm (Dv f v) :=
  ⟨(h.s.fderiv_right (by simp)).clm_apply contDiff_const, h.k.fderiv_apply ℝ v⟩
lemma line {f : E → ℝ} (h : Differentiable ℝ f) (v x : E) : HasDerivAt (fun t : ℝ => f (x + t • v)) (Dv f v x) 0 :=
  (h x).hasFDerivAt.hasLineDerivAt v
lemma Sm.sum {ι} (s : Finset ι) (c : ι → ℝ) {f : ι → E → ℝ} (h : ∀ i, Sm (f i)) : Sm fun x => ∑ i ∈ s, c i * f i x := by
  classical
  refine ⟨ContDiff.sum fun i _ => contDiff_const.mul (h i).s, ?_⟩
  --> ⊢ HasCompactSupport fun x => ∑ i ∈ s, c i * f i x
  induction s using Finset.induction with
  --> ⊢ HasCompactSupport fun x => ∑ i ∈ ∅, c i * f i x
  | empty => exact HasCompactSupport.zero
  --> a : ι;  ha : a ∉ s;  ih : HasCompactSupport fun x => ∑ i ∈ s, c i * f i x
  --> ⊢ HasCompactSupport fun x => ∑ i ∈ insert a s, c i * f i x
  | insert a s ha ih => simp only [sum_insert ha]; /-> ⊢ HasCompactSupport fun x => c a * f a x + ∑ i ∈ s, c i * f i x -/ exact ((h a).k.mul_left (f := fun _ => c a)).add ih
lemma Dv_sum {ι} (s : Finset ι) (c : ι → ℝ) {f : ι → E → ℝ} (h : ∀ i, Sm (f i)) (v x) :
    Dv (fun x => ∑ i ∈ s, c i * f i x) v x = ∑ i ∈ s, c i * Dv (f i) v x :=
  (line (Sm.sum s c h).d v x).unique (HasDerivAt.fun_sum fun i _ => (line (h i).d v x).const_mul _)
lemma Sm.ig [MeasurableSpace E] [OpensMeasurableSpace E] {μ : Measure E} [IsFiniteMeasureOnCompacts μ] {f F : E → ℝ} (h : Sm f)
    (hF : Continuous F := by fun_prop) (h0 : ∀ x, f x = 0 → F x = 0 := by intro x hx; simp [hx]) : Integrable F μ :=
  hF.integrable_of_hasCompactSupport (h.k.mono fun x hx h => hx (h0 x h))
lemma Sm.mul {f g : E → ℝ} (h : Sm f) (k : Sm g) : Sm fun x => f x * g x := ⟨h.s.mul k.s, h.k.mul_right⟩
end
/-- `f` is integrable, with integral `a`. -/
structure HI {X} [MeasureSpace X] (f : X → ℝ) (a : ℝ) : Prop where
  i : Integrable f
  e : ∫ x, f x = a
section
variable {X : Type} [MeasureSpace X] {f g : X → ℝ} {a b : ℝ}
lemma hi (h : Integrable f) : HI f (∫ x, f x) := ⟨h, rfl⟩
lemma HI.add (h : HI f a) (k : HI g b) : HI (fun x => f x + g x) (a+b) := ⟨h.i.add k.i, by rw [integral_add h.i k.i, h.e, k.e]⟩
lemma HI.sub (h : HI f a) (k : HI g b) : HI (fun x => f x - g x) (a-b) := ⟨h.i.sub k.i, by rw [integral_sub h.i k.i, h.e, k.e]⟩
lemma HI.mul (h : HI f a) (c : ℝ) : HI (fun x => c * f x) (c*a) := ⟨h.i.const_mul c, by rw [integral_const_mul, h.e]⟩
lemma HI.sum {ι} (s : Finset ι) {f : ι → X → ℝ} {a : ι → ℝ} (h : ∀ i ∈ s, HI (f i) (a i)) : HI (fun x => ∑ i ∈ s, f i x) (∑ i ∈ s, a i) := …  -- left out, as it's much like another proof
lemma HI.le (h : HI f a) (k : HI g b) (l : ∀ x, f x ≤ g x) : a ≤ b := h.e ▸ k.e ▸ integral_mono h.i k.i l
lemma HI.nn (h : HI f a) (l : ∀ x, 0 ≤ f x) : 0 ≤ a := h.e ▸ integral_nonneg l
lemma HI.cg (h : HI f a) (l : ∀ x, g x = f x) (e : b = a) : HI g b := by rwa [funext l, e]
lemma HI.cf (h : HI f a) (l : ∀ x, g x = f x) : HI g a := h.cg l rfl
lemma HI.pi [SigmaFinite (volume : Measure X)] {n} {f : Fin n → X → ℝ} {a : Fin n → ℝ} (h : ∀ i, HI (f i) (a i)) :
    HI (fun x : Fin n → X => ∏ i, f i (x i)) (∏ i, a i) := …  -- left out, as it's much like another proof
lemma HI.pr [SigmaFinite (volume : Measure X)] (h : HI f a) (k : HI g b) : HI (fun p : X × X => f p.1 * g p.2) (a*b) :=
  ⟨h.i.mul_prod k.i, by rw [← h.e, ← k.e]; /-> ⊢ ∫ (x : X × X), f x.1 * g x.2 = (∫ (x : X), f x) * ∫ (x : X), g x -/ exact integral_prod_mul f g⟩
end
lemma HI.sp {f : Fin 3 → ℝ → ℝ} {a : Fin 3 → ℝ} (h : ∀ i, HI (f i) (a i)) : HI (fun x : Space => ∏ i, f i (x i)) (∏ i, a i) := by
  have m := EuclideanSpace.volume_preserving_symm_measurableEquiv_toLp (Fin 3)
  exact ⟨(m.integrable_comp_emb (MeasurableEquiv.measurableEmbedding _)).2 (HI.pi h).i, (m.integral_comp' _).trans (HI.pi h).e⟩
/-- Enter a finite sum on both sides. -/
macro "sc" i:Lean.Parser.Term.funBinder h:Lean.Parser.Term.funBinder : tactic => `(tactic| refine Finset.sum_congr rfl fun $i $h => ?_)
macro "sl" i:Lean.Parser.Term.funBinder h:Lean.Parser.Term.funBinder : tactic => `(tactic| refine Finset.sum_le_sum fun $i $h => ?_)
macro "sr" : tactic => `(tactic| ((repeat (refine Finset.sum_congr rfl fun _ _ => ?_)); ring1))
lemma ss {ι κ} (s : Finset ι) (t : Finset κ) (f : ι → ℝ) (g : κ → ℝ) : (∑ i ∈ s, f i) * ∑ j ∈ t, g j = ∑ i ∈ s, ∑ j ∈ t, f i * g j := sum_mul_sum _ _ _ _
def e3 (k : Fin 3) : Space := EuclideanSpace.single k 1
def eN (i : Fin 18) (k : Fin 3) : Cfg := Pi.single i (e3 k)
def KE (ψ : Cfg → ℝ) (i : Fin 18) : ℝ := ∑ k, ∫ x, Dv ψ (eN i k) x ^ 2
lemma KE_hi {ψ} (h : Sm ψ) (i) : HI (fun x => ∑ k, Dv ψ (eN i k) x ^ 2) (KE ψ i) :=
  .sum _ fun k _ => hi ((h.dv (eN i k)).ig ((h.dv _).c.pow 2))
lemma KE_nn (ψ i) : 0 ≤ KE ψ i := sum_nonneg fun _ _ => integral_nonneg fun _ => sq_nonneg _
lemma Dv_int {G : Cfg → ℝ} (h : Sm G) (v) : HI (Dv G v) 0 := by
  have i : Integrable (Dv G v) := (h.dv v).ig (h.dv v).c
  refine ⟨i, ?_⟩
  --> ⊢ ∫ (x : Cfg), Dv G v x = 0
  have := integral_mul_fderiv_eq_neg_fderiv_mul_of_integrable (μ := volume) (f := fun _ : Cfg => (1:ℝ)) (g := G) (v := v)
    (by simp) (by simp only [one_mul]; exact i) (by simpa using (h.ig h.c : Integrable G)) (fun _ _ => by fun_prop) (fun x _ => h.d x)
  --> this : ∫ (x : Cfg), 1 * (fderiv ℝ G x) v = -∫ (x : Cfg), (fderiv ℝ (fun x => 1) x) v * G x
  simpa [Dv] using this
lemma nsq (y : Space) : ‖y‖^2 = ∑ k, y k ^ 2 := by simp [EuclideanSpace.norm_sq_eq]
lemma hardy0 {ψ} (h : Sm ψ) (i) (y : Cfg → Space) (hy : ContDiff ℝ (⊤ : ℕ∞) y) (hl : ∀ x (t : ℝ) k, y (x + t • eN i k) = y x + t • e3 k)
    {δ : ℝ} (hδ : 0 < δ) : Integrable (fun x => ψ x^2/(‖y x‖^2+δ)) ∧ ∫ x, ψ x^2/(‖y x‖^2+δ) ≤ 4 * KE ψ i := by
  have p (x) : 0 < ‖y x‖^2+δ := by positivity
  have I : Integrable (fun x => ψ x^2/(‖y x‖^2+δ)) := h.ig ((h.c.pow 2).div ((hy.continuous.norm.pow 2).add continuous_const) fun x => (p x).ne')
  let G (k : Fin 3) (x : Cfg) := y x k / (‖y x‖^2+δ) * (ψ x * ψ x)
  have hG (k) : Sm (G k) := ⟨((contDiff_euclidean.1 hy k).div ((hy.norm_sq ℝ).add contDiff_const) fun x => (p x).ne').mul (h.mul h).s, (h.mul h).k.mul_left⟩
  have D (k x) : Dv (G k) (eN i k) x = (1/(‖y x‖^2+δ) - 2*(y x k/(‖y x‖^2+δ))^2) * ψ x^2 + 2 * (y x k/(‖y x‖^2+δ)) * ψ x * Dv ψ (eN i k) x := by
    apply (line (hG k).d _ x).unique
    --> ⊢ HasDerivAt (fun t => G k (x + t • eN i k)) (… + …) 0
    have l := line h.d (eN i k) x
    --> l : HasDerivAt (fun t => ψ (x + t • eN i k)) (Dv ψ (eN i k) x) 0
    have t := hasDerivAt_id' (0:ℝ)
    --> t : HasDerivAt (fun x => x) 1 0
    have := ((t.const_add (y x k)).fun_div ((t.fun_mul (t.const_add (2*y x k))).const_add (‖y x‖^2+δ)) (by simpa using (p x).ne')).fun_mul (l.fun_mul l)
    refine (this.congr_deriv ?_).congr_of_eventuallyEq (.of_forall fun t => ?_)
    --> ⊢ (1 * (‖y x‖ ^ 2 + δ + 0 * (2 * (y x).ofLp k + 0)) - ((y x).ofLp k + 0) * (1 * (2 * (y x).ofLp k + 0) + 0 * 1)) / (‖y x‖ ^ 2 + δ + 0 * (2 * (y x).ofLp k + 0)) ^ 2 * (ψ (x + 0 • eN i k) * ψ (x + 0 • eN i k)) + ((y x).ofLp k + 0) / (‖y x‖ ^ 2 + δ + 0 * (2 * (y x).ofLp k + 0)) * (Dv ψ (eN i k) x * ψ (x + 0 • eN i k) + ψ (x + 0 • eN i k) * Dv ψ (eN i k) x) = … + …
    · have := p x; simp; field_simp; /-> this : 0 < ‖y x‖ ^ 2 + δ  ⊢ ψ x * ((‖y x‖ ^ 2 + δ - (y x).ofLp k ^ 2 * 2) * ψ x + (‖y x‖ ^ 2 + δ) * (y x).ofLp k * Dv ψ (eN i k) x * (1 + 1)) = ψ x * ((‖y x‖ ^ 2 + δ - (y x).ofLp k ^ 2 * 2) * ψ x + (‖y x‖ ^ 2 + δ) * (y x).ofLp k * 2 * Dv ψ (eN i k) x) -/ ring
    --> t : ℝ
    --> ⊢ (fun t => G k (x + t • eN i k)) t = (fun i_1 => ((y x).ofLp k + i_1) / (‖y x‖ ^ 2 + δ + i_1 * (2 * (y x).ofLp k + i_1)) * (ψ (x + i_1 • eN i k) * ψ (x + i_1 • eN i k))) t
    · simp only [G, hl]; congr 2
      --> ⊢ (y x + t • e3 k).ofLp k = (y x).ofLp k + t
      · simp [e3]
      --> ⊢ ‖y x + t • e3 k‖ ^ 2 + δ = ‖y x‖ ^ 2 + δ + t * (2 * (y x).ofLp k + t)
      · simp [norm_add_sq_real, inner_smul_right, e3, EuclideanSpace.inner_single_right, norm_smul]; /-> ⊢ ‖y x‖ ^ 2 + 2 * (t * (y x).ofLp k) + t ^ 2 + δ = ‖y x‖ ^ 2 + δ + t * (2 * (y x).ofLp k + t) -/ ring
  refine ⟨I, ((hi I).le (((KE_hi h i).mul 4).add ((HI.sum univ fun k _ => Dv_int (hG k) (eN i k)).mul 2)) fun x => ?_).trans (by simp)⟩
  --> x : Cfg
  --> ⊢ ψ x ^ 2 / (‖y x‖ ^ 2 + δ) ≤ 4 * ∑ k, Dv ψ (eN i k) x ^ 2 + 2 * ∑ i_1, Dv (G i_1) (eN i i_1) x
  have q : ∑ k, (y x k/(‖y x‖^2+δ))^2 ≤ 1/(‖y x‖^2+δ) := by
    simp only [div_pow, ← sum_div, ← nsq]; have := p x; rw [div_le_div_iff₀ (by positivity) this]; /-> this : 0 < ‖y x‖ ^ 2 + δ  ⊢ ‖y x‖ ^ 2 * (‖y x‖ ^ 2 + δ) ≤ 1 * (‖y x‖ ^ 2 + δ) ^ 2 -/ nlinarith
  have q := mul_le_mul_of_nonneg_left q (sq_nonneg (ψ x))
  --> q : ψ x ^ 2 * ∑ k, ((y x).ofLp k / (‖y x‖ ^ 2 + δ)) ^ 2 ≤ ψ x ^ 2 * (1 / (‖y x‖ ^ 2 + δ))
  have r (k) := sq_nonneg (2*Dv ψ (eN i k) x + y x k/(‖y x‖^2+δ)*ψ x)
  --> r : ∀ (k : Fin 3), 0 ≤ (2 * Dv ψ (eN i k) x + (y x).ofLp k / (‖y x‖ ^ 2 + δ) * ψ x) ^ 2
  simp only [D, Fin.sum_univ_three, div_eq_mul_inv] at q r ⊢
  --> q : ψ x ^ 2 * (((y x).ofLp 0 * (‖y x‖ ^ 2 + δ)⁻¹) ^ 2 + ((y x).ofLp 1 * (‖y x‖ ^ 2 + δ)⁻¹) ^ 2 + ((y x).ofLp 2 * (‖y x‖ ^ 2 + δ)⁻¹) ^ 2) ≤ ψ x ^ 2 * (1 * (‖y x‖ ^ 2 + δ)⁻¹)
  --> r : ∀ (k : Fin 3), 0 ≤ (2 * Dv ψ (eN i k) x + (y x).ofLp k * (‖y x‖ ^ 2 + δ)⁻¹ * ψ x) ^ 2  ⊢ (long)
  linarith [r 0, r 1, r 2]
lemma hardy {ψ} (h : Sm ψ) (i) (y : Cfg → Space) (hy : ContDiff ℝ (⊤ : ℕ∞) y) (hl : ∀ x (t : ℝ) k, y (x + t • eN i k) = y x + t • e3 k) :
    Integrable (fun x => ψ x^2/‖y x‖^2) ∧ ∫ x, ψ x^2/‖y x‖^2 ≤ 4 * KE ψ i ∧ Integrable (fun x => ψ x^2/‖y x‖) := by
  have c := h.c.measurable; have c' := hy.continuous.measurable
  --> c : Measurable ψ;  c' : Measurable y
  have L : ∫⁻ x, ENNReal.ofReal (ψ x^2/‖y x‖^2) ≤ .ofReal (4 * KE ψ i) := by
    refine le_trans (lintegral_mono fun x => ?_) ((lintegral_liminf_le (u := atTop) (f := fun (n : ℕ) x => ENNReal.ofReal (ψ x^2/(‖y x‖^2+1/(n+1)))) fun n => by fun_prop).trans ?_)
    --> x : Cfg  ⊢ … ≤ liminf (fun i => ENNReal.ofReal (ψ x ^ 2 / (‖y x‖ ^ 2 + 1 / (↑i + 1)))) atTop
    · by_cases e : ‖y x‖^2 = 0
      --> e : ‖y x‖ ^ 2 = 0
      · simp only [e]; /-> ⊢ ENNReal.ofReal (ψ x ^ 2 / 0) ≤ liminf (fun i => ENNReal.ofReal (ψ x ^ 2 / (0 + 1 / (↑i + 1)))) atTop -/ simp
      --> e : ¬‖y x‖ ^ 2 = 0
      refine (ENNReal.tendsto_ofReal (tendsto_const_nhds.div ?_ e)).liminf_eq.ge
      --> ⊢ Tendsto (fun i => ‖y x‖ ^ 2 + 1 / (↑i + 1)) atTop (𝓝 (‖y x‖ ^ 2))
      simpa using tendsto_one_div_add_atTop_nhds_zero_nat.const_add (‖y x‖^2)
    --> ⊢ liminf (fun i => ∫⁻ (a : Cfg), ENNReal.ofReal (ψ a ^ 2 / (‖y a‖ ^ 2 + 1 / (↑i + 1)))) atTop ≤ ENNReal.ofReal (4 * KE ψ i)
    · refine liminf_le_of_frequently_le' (.of_forall fun n => ?_)
      --> n : ℕ
      --> ⊢ ∫⁻ (a : Cfg), ENNReal.ofReal (ψ a ^ 2 / (‖y a‖ ^ 2 + 1 / (↑n + 1))) ≤ ENNReal.ofReal (4 * KE ψ i)
      have := hardy0 h i y hy hl (δ := 1/(n+1)) (by positivity)
      --> this : Integrable (fun x => ψ x ^ 2 / (‖y x‖ ^ 2 + 1 / (↑n + 1))) volume ∧ ∫ (x : Cfg), ψ x ^ 2 / (‖y x‖ ^ 2 + 1 / (↑n + 1)) ≤ 4 * KE ψ i
      rw [← ofReal_integral_eq_lintegral_ofReal this.1 (.of_forall fun x => by positivity)]
      --> ⊢ ENNReal.ofReal (∫ (x : Cfg), ψ x ^ 2 / (‖y x‖ ^ 2 + 1 / (↑n + 1))) ≤ ENNReal.ofReal (4 * KE ψ i)
      exact ENNReal.ofReal_le_ofReal this.2
  have n : 0 ≤ᵐ[volume] fun x => ψ x^2/‖y x‖^2 := .of_forall fun x => by positivity
  have I : Integrable (fun x => ψ x^2/‖y x‖^2) := ⟨Measurable.aestronglyMeasurable (by fun_prop), (hasFiniteIntegral_iff_ofReal n).2 (L.trans_lt ENNReal.ofReal_lt_top)⟩
  refine ⟨I, ?_, (I.add (h.ig (F := fun x => ψ x^2) (h.c.pow 2))).mono' (Measurable.aestronglyMeasurable (by fun_prop)) (.of_forall fun x => ?_)⟩
  --> ⊢ ∫ (x : Cfg), ψ x ^ 2 / ‖y x‖ ^ 2 ≤ 4 * KE ψ i
  · rwa [← ofReal_integral_eq_lintegral_ofReal I n, ENNReal.ofReal_le_ofReal_iff (by linarith [KE_nn ψ i])] at L
  --> x : Cfg  ⊢ ‖ψ x ^ 2 / ‖y x‖‖ ≤ ((fun x => ψ x ^ 2 / ‖y x‖ ^ 2) + fun x => ψ x ^ 2) x
  · rw [Real.norm_of_nonneg (by positivity)]; simp only [Pi.add_apply, div_eq_mul_inv, ← inv_pow]
    --> ⊢ ψ x ^ 2 * ‖y x‖⁻¹ ≤ ψ x ^ 2 * ‖y x‖⁻¹ ^ 2 + ψ x ^ 2
    nlinarith [sq_nonneg (ψ x * (‖y x‖⁻¹ - 1/2)), sq_nonneg (ψ x)]
lemma pairs {n} (f : Fin n → Fin n → ℝ) : ∑ i, ∑ j ∈ Iio i, (f i j + f j i) + ∑ i, f i i = ∑ i, ∑ j, f i j := by
  simp only [sum_add_distrib]
  --> ⊢ ∑ x, ∑ x_1 < x, f x x_1 + ∑ x, ∑ x_1 < x, f x_1 x + ∑ i, f i i = ∑ i, ∑ j, f i j
  rw [sum_comm' (f := fun i j => f j i) (t' := univ) (s' := fun j => Ioi j) (by simp)]
  --> ⊢ ∑ x, ∑ x_1 < x, f x x_1 + ∑ y, ∑ x > y, f y x + ∑ i, f i i = ∑ i, ∑ j, f i j
  simp only [← sum_add_distrib]; sc i _
  --> i : Fin n;  x✝ : i ∈ univ  ⊢ ∑ x < i, f i x + ∑ x > i, f i x + f i i = ∑ j, f i j
  rw [← sum_add_sum_compl (Iio i), show (Iio i)ᶜ = insert i (Ioi i) by ext; simp]; rw [sum_insert (by simp)]; /-> ⊢ ∑ x < i, f i x + ∑ x > i, f i x + f i i = ∑ i_1 < i, f i i_1 + (f i i + ∑ x > i, f i x) -/ ring
def RR : ℕ → Space := fun A => if A = 0 then !₂[0.213, 2.708, 0] else if A = 1 then !₂[-0.011, -2.745, 0] else !₂[-1.607, 3.036, 0]
def ZZ (A : ℕ) : ℝ := if A = 0 then 8 else if A = 1 then 9 else 1
def En (c : ℝ) (V ψ : Cfg → ℝ) := c * ∑ i, KE ψ i + ∫ x, V x * ψ x^2
def Pot (v : Space → ℝ) (w : Space → Space → ℝ) (x : Cfg) : ℝ := ∑ i, (v (x i) + ∑ j ∈ Iio i, w (x i) (x j))
abbrev Sys (up : ℕ) := (molecule 18 up nuclei).confine region
lemma ae_ne (L : Cfg →ₗ[ℝ] Space) (c : Space) (v) (hv : L v ≠ c) : ∀ᵐ x, L x ≠ c := by
  let S : AffineSubspace ℝ Cfg := ⟨{x | L x = c}, by intro a p q r; /-> a : ℝ;  p q r : Cfg  ⊢ p ∈ {x | L x = c} → q ∈ {x | L x = c} → r ∈ {x | L x = c} → a • (p -ᵥ q) +ᵥ r ∈ {x | L x = c} -/ simp +contextual⟩
  exact measure_eq_zero_iff_ae_notMem.1 (Measure.addHaar_affineSubspace volume S fun h => hv (show v ∈ S by simp [h]))
lemma reduce {up ψ} (hs : (Sys up).IsState ψ) {V : Cfg → ℝ} (hV : Continuous V) (σ C : ℝ) (e : ℕ → ℝ) (e' : ℝ) (he : ∀ A < 3, 0 ≤ e A) (he' : 0 ≤ e')
    (H : ∀ x : Cfg, (∀ i, x i ∈ region) → (∀ i A, x i ≠ RR A) → (∀ i j, j < i → x i ≠ x j) →
      σ * (V x + C - Pot (fun y => -∑ A ∈ range 3, ZZ A / ‖y - RR A‖) (fun y z => 1/‖y-z‖) x) ≤
      Pot (fun y => ∑ A ∈ range 3, e A / ‖y - RR A‖^2) (fun y z => e'/‖y-z‖^2) x) :
    σ * (En (1/2) V ψ + C + nuclearRepulsion nuclei - (Sys up).energy ψ) ≤ (4 * ∑ A ∈ range 3, e A + 36 * e') * ∑ i, KE ψ i := by
  have h : Sm ψ := ⟨hs.1, hs.2.1⟩
  have c := h.c
  --> c : Continuous ψ
  have a (i A) := hardy h i (fun x => x i - RR A) (by fun_prop) (by intros; simp [eN]; /-> i : Fin 18;  A : ℕ;  x✝ : Cfg;  k✝ : Fin 3  ⊢ x✝ i + t✝ • e3 k✝ - RR A = x✝ i - RR A + t✝ • e3 k✝ -/ abel)
  --> a : ∀ (i : Fin 18) (A : ℕ), Integrable (fun x => ψ x ^ 2 / ‖x i - RR A‖ ^ 2) volume ∧ ∫ (x : Cfg), ψ x ^ 2 / ‖x i - RR A‖ ^ 2 ≤ 4 * KE ψ i ∧ Integrable (fun x => ψ x ^ 2 / ‖x i - RR A‖) volume
  have b (i j) (n : j ≠ i) := hardy h i (fun x => x i - x j) (by fun_prop) (by intros; simp [eN, n]; /-> i j : Fin 18;  n : j ≠ i;  x✝ : Cfg;  k✝ : Fin 3  ⊢ x✝ i + t✝ • e3 k✝ - x✝ j = x✝ i - x✝ j + t✝ • e3 k✝ -/ abel)
  --> b : ∀ (i j : Fin 18), j ≠ i → Integrable (fun x => ψ x ^ 2 / ‖x i - x j‖ ^ 2) volume ∧ ∫ (x : Cfg), ψ x ^ 2 / ‖x i - x j‖ ^ 2 ≤ 4 * KE ψ i ∧ Integrable (fun x => ψ x ^ 2 / ‖x i - x j‖) volume
  have N : HI (fun x => ψ x^2) 1 := ⟨h.ig, hs.2.2.2⟩
  obtain ⟨p, P⟩ : ∃ p, HI (fun x => Pot (fun y => -∑ A ∈ range 3, ZZ A / ‖y - RR A‖) (fun y z => 1/‖y-z‖) x * ψ x^2) p :=
    ⟨_, (HI.sum univ fun i _ => (HI.sum (Iio i) fun j hj => hi (b i j (mem_Iio.1 hj).ne).2.2).sub (HI.sum (range 3) fun A _ => (hi (a i A).2.2).mul (ZZ A))).cf fun x => by
      --> x : Cfg
      --> ⊢ Pot (fun y => -∑ A ∈ range 3, ZZ A / ‖y - RR A‖) (fun y z => 1 / ‖y - z‖) x * ψ x ^ 2 = ∑ i, (∑ i_1 < i, ψ x ^ 2 / ‖x i - x i_1‖ - ∑ i_1 ∈ range 3, ZZ i_1 * (ψ x ^ 2 / ‖x i - RR i_1‖))
      simp only [Pot, sum_mul, neg_add_eq_sub, sub_mul]; sc i _; /-> i : Fin 18;  x✝ : i ∈ univ  ⊢ ∑ i_1 < i, 1 / ‖x i - x i_1‖ * ψ x ^ 2 - ∑ i_1 ∈ range 3, ZZ i_1 / ‖x i - RR i_1‖ * ψ x ^ 2 = ∑ i_1 < i, ψ x ^ 2 / ‖x i - x i_1‖ - … -/ congr 1 <;> sr⟩
  have E : (Sys up).energy ψ = 1/2 * ∑ i, KE ψ i + (p + nuclearRepulsion nuclei * 1) := by
    refine ((((HI.sum univ fun i _ => KE_hi h i).mul _).add (P.add (N.mul _))).cf fun x => ?_).e
    --> x : Cfg
    --> ⊢ kinetic (Sys up).mass ψ x + (Sys up).potential x * ψ x ^ 2 = 1 / 2 * ∑ i, ∑ k, Dv ψ (eN i k) x ^ 2 + (Pot (fun y => -∑ A ∈ range 3, ZZ A / ‖y - RR A‖) (fun y z => 1 / ‖y - z‖) x * ψ x ^ 2 + nuclearRepulsion nuclei * ψ x ^ 2)
    congr 1
    --> ⊢ kinetic (Sys up).mass ψ x = 1 / 2 * ∑ i, ∑ k, Dv ψ (eN i k) x ^ 2
    · simp only [kinetic, mul_sum, Particles.confine, Particles.restrict, molecule, Dv, eN, e3]; /-> ⊢ ∑ x_1, ∑ x_2, (fderiv ℝ ψ x) (Pi.single x_1 (EuclideanSpace.single x_2 1)) ^ 2 / (2 * 1) = ∑ x_1, ∑ i, 1 / 2 * (fderiv ℝ ψ x) (Pi.single x_1 (EuclideanSpace.single i 1)) ^ 2 -/ sr
    --> ⊢ (Sys up).potential x * ψ x ^ 2 = … + nuclearRepulsion nuclei * ψ x ^ 2
    · rw [← add_mul]; congr 1; show coulomb nuclei x + _ = _; congr 1
      --> ⊢ coulomb nuclei x = Pot (fun y => -∑ A ∈ range 3, ZZ A / ‖y - RR A‖) (fun y z => 1 / ‖y - z‖) x
      sc i _; simp [nuclei, sum_range_succ, ZZ, RR]; /-> i : Fin 18;  x✝ : i ∈ univ  ⊢ ∑ x_1 < i, ‖x i - x x_1‖⁻¹ - (8 / ‖x i - !₂[0.213, 2.708, 0]‖ + (9 / ‖x i - !₂[-11e-3, -2.745, 0]‖ + ‖x i - !₂[-1.607, 3.036, 0]‖⁻¹)) = -‖x i - !₂[-1.607, 3.036, 0]‖⁻¹ + (-(9 / ‖x i - !₂[-11e-3, -2.745, 0]‖) + -(8 / ‖x i - !₂[0.213, 2.708, 0]‖)) + ∑ x_1 < i, ‖x i - x x_1‖⁻¹ -/ ring
  have Q := HI.sum univ fun i _ => (HI.sum (range 3) fun A _ => (hi (a i A).1).mul (e A)).add (HI.sum (Iio i) fun j hj => (hi (b i j (mem_Iio.1 hj).ne).1).mul e')
  --> Q : HI (fun x => ∑ i, (∑ i_1 ∈ range 3, e i_1 * (ψ x ^ 2 / ‖x i - RR i_1‖ ^ 2) + ∑ i_1 < i, e' * (ψ x ^ 2 / ‖x i - x i_1‖ ^ 2))) (∑ i, ((∑ i_1 ∈ range 3, e i_1 * ∫ (x : Cfg), ψ x ^ 2 / ‖x i - RR i_1‖ ^ 2) + ∑ i_1 < i, e' * ∫ (x : Cfg), ψ x ^ 2 / ‖x i - x i_1‖ ^ 2))
  have L := (((hi (h.ig (F := fun x => V x * ψ x^2))).add (N.mul C)).sub P).mul σ
  --> L : HI (fun x => σ * (V x * ψ x ^ 2 + C * ψ x ^ 2 - Pot (fun y => -∑ A ∈ range 3, ZZ A / ‖y - RR A‖) (fun y z => 1 / ‖y - z‖) x * ψ x ^ 2)) (σ * ((∫ (x : Cfg), V x * ψ x ^ 2) + C * 1 - p))
  have z : e3 0 ≠ 0 := by simp [e3]
  have a1 : ∀ᵐ x : Cfg, ∀ i A, x i ≠ RR A := by
    simp only [ae_all_iff]; intro i A; /-> i : Fin 18;  A : ℕ  ⊢ ∀ᵐ (a : Cfg), a i ≠ RR A -/ exact ae_ne (LinearMap.proj i) _ (fun _ => RR A + e3 0) (by simpa)
  have a2 : ∀ᵐ x : Cfg, ∀ i j, j < i → x i ≠ x j := by
    simp only [ae_all_iff]; intro i j l
    --> i j : Fin 18;  l : j < i  ⊢ ∀ᵐ (a : Cfg), a i ≠ a j
    exact (ae_ne ((LinearMap.proj i : Cfg →ₗ[ℝ] Space) - LinearMap.proj j) 0 (eN i 0) (by simpa [eN, l.ne])).mono fun x h => sub_ne_zero.1 h
  have M := integral_mono_ae L.i Q.i (by
    --> ⊢ (fun x => σ * (V x * ψ x ^ 2 + C * ψ x ^ 2 - Pot (fun y => -∑ A ∈ range 3, ZZ A / ‖y - RR A‖) (fun y z => 1 / ‖y - z‖) x * ψ x ^ 2)) ≤ᵐ[volume] fun x => ∑ i, (∑ i_1 ∈ range 3, e i_1 * (ψ x ^ 2 / ‖x i - RR i_1‖ ^ 2) + ∑ i_1 < i, e' * (ψ x ^ 2 / ‖x i - x i_1‖ ^ 2))
    filter_upwards [a1, a2] with x x1 x2
    --> x : Cfg;  x1 : ∀ (i : Fin 18) (A : ℕ), x i ≠ RR A;  x2 : ∀ (i j : Fin 18), j < i → x i ≠ x j
    --> ⊢ σ * (V x * ψ x ^ 2 + C * ψ x ^ 2 - Pot (fun y => -∑ A ∈ range 3, ZZ A / ‖y - RR A‖) (fun y z => 1 / ‖y - z‖) x * ψ x ^ 2) ≤ ∑ i, (∑ i_1 ∈ range 3, e i_1 * (ψ x ^ 2 / ‖x i - RR i_1‖ ^ 2) + ∑ i_1 < i, e' * (ψ x ^ 2 / ‖x i - x i_1‖ ^ 2))
    by_cases z : ψ x = 0
    --> z : ψ x = 0
    · simp [z]
    --> z : ¬ψ x = 0
    refine le_trans (le_of_eq (by ring)) ((mul_le_mul_of_nonneg_right (H x (hs.2.2.1.2 x z) x1 x2) (sq_nonneg (ψ x))).trans_eq ?_)
    --> ⊢ Pot (fun y => ∑ A ∈ range 3, e A / ‖y - RR A‖ ^ 2) (fun y z => e' / ‖y - z‖ ^ 2) x * ψ x ^ 2 = …
    simp only [Pot, sum_mul, add_mul]; sc i _; /-> i : Fin 18;  x✝ : i ∈ univ  ⊢ ∑ i_1 ∈ range 3, e i_1 / ‖x i - RR i_1‖ ^ 2 * ψ x ^ 2 + ∑ i_1 < i, e' / ‖x i - x i_1‖ ^ 2 * ψ x ^ 2 = … + … -/ congr 1 <;> sr)
  --> M : ∫ (x : Cfg), σ * (V x * ψ x ^ 2 + C * ψ x ^ 2 - Pot (fun y => -∑ A ∈ range 3, ZZ A / ‖y - RR A‖) (fun y z => 1 / ‖y - z‖) x * ψ x ^ 2) ≤ ∫ (x : Cfg), ∑ i, (∑ i_1 ∈ range 3, e i_1 * (ψ x ^ 2 / ‖x i - RR i_1‖ ^ 2) + ∑ i_1 < i, e' * (ψ x ^ 2 / ‖x i - x i_1‖ ^ 2))
  rw [L.e, Q.e] at M
  --> M : σ * ((∫ (x : Cfg), V x * ψ x ^ 2) + C * 1 - p) ≤ ∑ i, ((∑ i_1 ∈ range 3, e i_1 * ∫ (x : Cfg), ψ x ^ 2 / ‖x i - RR i_1‖ ^ 2) + ∑ i_1 < i, e' * ∫ (x : Cfg), ψ x ^ 2 / ‖x i - x i_1‖ ^ 2)
  refine le_trans (le_of_eq (by rw [E, En]; ring)) (M.trans ?_)
  --> ⊢ ∑ i, ((∑ i_1 ∈ range 3, e i_1 * ∫ (x : Cfg), ψ x ^ 2 / ‖x i - RR i_1‖ ^ 2) + ∑ i_1 < i, e' * ∫ (x : Cfg), ψ x ^ 2 / ‖x i - x i_1‖ ^ 2) ≤ …
  rw [sum_add_distrib, add_mul]; apply add_le_add
  --> ⊢ ∑ x, ∑ i ∈ range 3, e i * ∫ (x_1 : Cfg), ψ x_1 ^ 2 / ‖x_1 x - RR i‖ ^ 2 ≤ (4 * ∑ A ∈ range 3, e A) * ∑ i, KE ψ i
  · rw [mul_sum]; sl i _; rw [mul_sum, sum_mul]; sl A hA; /-> i : Fin 18;  x✝ : i ∈ univ;  A : ℕ;  hA : A ∈ range 3  ⊢ e A * ∫ (x : Cfg), ψ x ^ 2 / ‖x i - RR A‖ ^ 2 ≤ 4 * e A * KE ψ i -/ nlinarith [he A (mem_range.1 hA), (a i A).2.1]
  --> ⊢ ∑ x, ∑ i < x, e' * ∫ (x_1 : Cfg), ψ x_1 ^ 2 / ‖x_1 x - x_1 i‖ ^ 2 ≤ 36 * e' * ∑ i, KE ψ i
  · have p := pairs fun i _ => 2 * e' * KE ψ i
    --> P : HI (fun x => Pot (fun y => -∑ A ∈ range 3, ZZ A / ‖y - RR A‖) (fun y z => 1 / ‖y - z‖) x * ψ x ^ 2) p✝
    --> E : (Sys up).energy ψ = 1 / 2 * ∑ i, KE ψ i + (p✝ + nuclearRepulsion nuclei * 1)
    --> L : HI … (σ * (… - p✝));  M : σ * (… - p✝) ≤ …
    --> p : ∑ i, ∑ j < i, (2 * e' * KE ψ i + 2 * e' * KE ψ j) + ∑ i, 2 * e' * KE ψ i = ∑ i, ∑ j, 2 * e' * KE ψ i
    refine le_trans (b := ∑ i, ∑ j ∈ Iio i, (2 * e' * KE ψ i + 2 * e' * KE ψ j)) ?_ ?_
    --> ⊢ … ≤ ∑ i, ∑ j < i, (2 * e' * KE ψ i + 2 * e' * KE ψ j)
    · sl i _; sl j hj
      --> i : Fin 18;  x✝ : i ∈ univ;  j : Fin 18;  hj : j ∈ Iio i
      --> ⊢ e' * ∫ (x : Cfg), ψ x ^ 2 / ‖x i - x j‖ ^ 2 ≤ 2 * e' * KE ψ i + 2 * e' * KE ψ j
      have u := (b i j (mem_Iio.1 hj).ne).2.1; have v := (b j i (mem_Iio.1 hj).ne').2.1
      --> u : ∫ (x : Cfg), ψ x ^ 2 / ‖x i - x j‖ ^ 2 ≤ 4 * KE ψ i
      --> v : ∫ (x : Cfg), ψ x ^ 2 / ‖x j - x i‖ ^ 2 ≤ 4 * KE ψ j
      simp only [fun x : Cfg => norm_sub_rev (x j) (x i)] at v; /-> v : ∫ (x : Cfg), ψ x ^ 2 / ‖x i - x j‖ ^ 2 ≤ 4 * KE ψ j -/ nlinarith
    --> ⊢ ∑ i, ∑ j < i, (2 * e' * KE ψ i + 2 * e' * KE ψ j) ≤ 36 * e' * ∑ i, KE ψ i
    · rw [eq_sub_of_add_eq p]; simp [← mul_sum]
      --> ⊢ 18 * (2 * e' * ∑ i, KE ψ i) ≤ 36 * e' * ∑ i, KE ψ i + 2 * e' * ∑ i, KE ψ i
      nlinarith [mul_nonneg he' (sum_nonneg (s := univ) fun i _ => KE_nn ψ i)]

def Qf {ι} (s : Finset ι) (A : ι → ι → ℝ) (x : ι → ℝ) : ℝ := ∑ i ∈ s, ∑ j ∈ s, x i * A i j * x j
def Bf {ι} (s : Finset ι) (A : ι → ι → ℝ) (x y : ι → ℝ) : ℝ := ∑ i ∈ s, ∑ j ∈ s, x i * A i j * y j
section
variable {ι κ : Type} (s : Finset ι) (A B : ι → ι → ℝ) (x : ι → ℝ)
lemma Qf_add : Qf s (fun i j => A i j + B i j) x = Qf s A x + Qf s B x := by simp [Qf, mul_add, add_mul, sum_add_distrib]
lemma Qf_sub : Qf s (fun i j => A i j - B i j) x = Qf s A x - Qf s B x := by simp [Qf, mul_sub, sub_mul]
lemma Qf_mul (c : ℝ) : Qf s (fun i j => c * A i j) x = c * Qf s A x := by simp only [Qf, mul_sum]; /-> ⊢ ∑ x_1 ∈ s, ∑ x_2 ∈ s, x x_1 * (c * A x_1 x_2) * x x_2 = ∑ x_1 ∈ s, ∑ i ∈ s, c * (x x_1 * A x_1 i * x i) -/ sr
lemma Qf_sum (t : Finset κ) (A : κ → ι → ι → ℝ) : Qf s (fun i j => ∑ k ∈ t, A k i j) x = ∑ k ∈ t, Qf s (A k) x := by
  simp only [Qf, mul_sum, sum_mul]; rw [sum_comm (s := t)]; sc i _; /-> i : ι;  x✝ : i ∈ s  ⊢ ∑ x_1 ∈ s, ∑ i_1 ∈ t, x i * A i_1 i x_1 * x x_1 = ∑ x_1 ∈ t, ∑ j ∈ s, x i * A x_1 i j * x j -/ exact sum_comm
lemma Qf_rk (u v : ι → ℝ) : Qf s (fun i j => u i * v j) x = (∑ i ∈ s, x i * u i) * ∑ i ∈ s, x i * v i := by rw [ss, Qf]; /-> ⊢ ∑ i ∈ s, ∑ j ∈ s, x i * (u i * v j) * x j = ∑ i ∈ s, ∑ j ∈ s, x i * u i * (x j * v j) -/ sr
lemma Qf_sq (u : ι → ℝ) : Qf s (fun i j => u i * u j) x = (∑ i ∈ s, x i * u i)^2 := by rw [Qf_rk, sq]
variable {s A B x} in
lemma Qf_cg (h : ∀ i ∈ s, ∀ j ∈ s, A i j = B i j) : Qf s A x = Qf s B x := by sc i hi; sc j hj; /-> i : ι;  hi : i ∈ s;  j : ι;  hj : j ∈ s  ⊢ x i * A i j * x j = x i * B i j * x j -/ rw [h i hi j hj]
lemma Qf_rf (t : Finset κ) (w : κ → ℝ) (z : κ → ι → ℝ) : Qf s (fun i j => ∑ k ∈ t, w k * (z k i * z k j)) x = ∑ k ∈ t, w k * (∑ i ∈ s, x i * z k i)^2 := by
  simp only [Qf_sum, Qf_mul, Qf_sq]
lemma sw (t : Finset κ) (a : κ → ℝ) (M : κ → ι → ℝ) : ∑ i ∈ s, x i * ∑ k ∈ t, a k * M k i = ∑ k ∈ t, a k * ∑ i ∈ s, x i * M k i := by
  simp only [mul_sum]; rw [sum_comm]; /-> ⊢ ∑ y ∈ t, ∑ x_1 ∈ s, x x_1 * (a y * M y x_1) = ∑ x_1 ∈ t, ∑ i ∈ s, a x_1 * (x i * M x_1 i) -/ sr
lemma sw' (t : Finset κ) (a : κ → ℝ) (M : κ → ι → ℝ) : ∑ i ∈ s, (∑ k ∈ t, a k * M k i) * x i = ∑ k ∈ t, a k * ∑ i ∈ s, M k i * x i := by
  simp only [mul_sum, sum_mul]; rw [sum_comm]; /-> ⊢ ∑ y ∈ t, ∑ x_1 ∈ s, a y * M y x_1 * x x_1 = ∑ x_1 ∈ t, ∑ i ∈ s, a x_1 * (M x_1 i * x i) -/ sr
end
lemma HI.bf {X ι : Type} [MeasureSpace X] (s : Finset ι) (c c' : ι → ℝ) {w : X → ℝ} {f g : ι → X → ℝ} {A : ι → ι → ℝ}
    (h : ∀ i j, HI (fun x => w x * (f i x * g j x)) (A i j)) :
    HI (fun x => w x * ((∑ i ∈ s, c i * f i x) * ∑ i ∈ s, c' i * g i x)) (Bf s A c c') := by
  refine (HI.sum s fun i _ => HI.sum s fun j _ => (h i j).mul (c i * c' j)).cg (fun x => ?_) (by unfold Bf; /-> ⊢ ∑ i ∈ s, ∑ j ∈ s, c i * A i j * c' j = ∑ i ∈ s, ∑ i_1 ∈ s, c i * c' i_1 * A i i_1 -/ sr)
  --> x : X  ⊢ … = ∑ i ∈ s, ∑ i_1 ∈ s, c i * c' i_1 * (w x * (f i x * g i_1 x))
  rw [ss]; simp only [mul_sum]; /-> ⊢ ∑ x_1 ∈ s, ∑ i ∈ s, w x * (c x_1 * f x_1 x * (c' i * g i x)) = … -/ sr
lemma HI.qf {X ι : Type} [MeasureSpace X] (s : Finset ι) (c : ι → ℝ) {w : X → ℝ} {f : ι → X → ℝ} {A : ι → ι → ℝ}
    (h : ∀ i j, HI (fun x => w x * (f i x * f j x)) (A i j)) : HI (fun x => w x * (∑ i ∈ s, c i * f i x)^2) (Qf s A c) :=
  (HI.bf s c c h).cf fun x => by ring

end

end
section
open MeasureTheory Finset Filter Topology
noncomputable section
lemma prod_one_ite {n} (i : Fin n) (a b : Fin n → ℝ) : ∏ k, (if k = i then a k else b k) = a i * ∏ k ∈ univ.erase i, b k := by
  rw [← mul_prod_erase univ _ (mem_univ i), if_pos rfl]; congr 1; exact prod_congr rfl fun k hk => if_neg (ne_of_mem_erase hk)
lemma Sm.pi {n} {E : Type} [NormedAddCommGroup E] [NormedSpace ℝ E] {f : Fin n → E → ℝ} (h : ∀ i, Sm (f i)) : Sm fun x : Fin n → E => ∏ i, f i (x i) := by
  refine ⟨contDiff_prod fun i _ => (h i).s.comp (contDiff_apply ℝ E i), .intro (isCompact_univ_pi fun i => (h i).k) fun x hx => ?_⟩
  --> x : Fin n → E;  hx : x ∉ Set.univ.pi fun i => tsupport (f i)  ⊢ ∏ i, f i (x i) = 0
  simp only [Set.mem_univ_pi, not_forall] at hx; obtain ⟨i, hi⟩ := hx
  --> i : Fin n;  hi : x i ∉ tsupport (f i)
  exact prod_eq_zero (mem_univ i) (image_eq_zero_of_notMem_tsupport hi)
lemma line_pi {n} {E : Type} [NormedAddCommGroup E] [NormedSpace ℝ E] {f : Fin n → E → ℝ} (h : ∀ i, Sm (f i)) (x : Fin n → E) (i) (v : E) :
    HasDerivAt (fun t : ℝ => ∏ k, f k (x k + t • (Pi.single i v : Fin n → E) k)) (∏ k, if k = i then Dv (f k) v (x k) else f k (x k)) 0 := by
  rw [prod_one_ite]
  --> ⊢ HasDerivAt … (Dv (f i) v (x i) * ∏ k ∈ univ.erase i, f k (x k)) 0
  refine ((line (h i).d v (x i)).mul_const _).congr_of_eventuallyEq (.of_forall fun t => ?_)
  --> t : ℝ  ⊢ … t = (fun y => f i (x i + y • v) * ∏ k ∈ univ.erase i, f k (x k)) t
  refine Eq.trans (prod_congr rfl fun k _ => ?_) (prod_one_ite i (fun k => f k (x k + t • v)) _)
  --> k : Fin n;  x✝ : k ∈ univ
  --> ⊢ f k (x k + t • Pi.single i v k) = if k = i then f k (x k + t • v) else f k (x k)
  by_cases e : k = i <;> simp [e]
lemma Dv_pi {f : Fin 18 → Space → ℝ} (h : ∀ i, Sm (f i)) (i k x) :
    Dv (fun x : Cfg => ∏ i, f i (x i)) (eN i k) x = ∏ j, if j = i then Dv (f j) (e3 k) (x j) else f j (x j) :=
  (line (Sm.pi h).d _ x).unique (line_pi h x i _)
def sep (f : Fin 3 → ℝ → ℝ) (x : Space) : ℝ := ∏ d, f d (x d)
lemma Sm.sep {f : Fin 3 → ℝ → ℝ} (h : ∀ i, Sm (f i)) : Sm (sep f) :=
  ⟨(Sm.pi h).s.comp (EuclideanSpace.equiv (Fin 3) ℝ).contDiff, (Sm.pi h).k.comp_homeomorph (EuclideanSpace.equiv (Fin 3) ℝ).toHomeomorph⟩
lemma Sm.der {f : ℝ → ℝ} (h : Sm f) : Sm (deriv f) := h.dv 1
lemma Dv_sep {f : Fin 3 → ℝ → ℝ} (h : ∀ i, Sm (f i)) (k x) : Dv (sep f) (e3 k) x = sep (fun d => if d = k then deriv (f d) else f d) x := by
  refine ((line (Sm.sep h).d (e3 k) x).unique ((line_pi h x k 1).congr_of_eventuallyEq (.of_forall fun t => prod_congr rfl fun d _ => by simp [e3, Pi.single_apply]))).trans (prod_congr rfl fun d _ => ?_)
  --> d : Fin 3;  x✝ : d ∈ univ
  --> ⊢ (if d = k then Dv (f d) 1 (x.ofLp d) else f d (x.ofLp d)) = … d (x.ofLp d)
  dsimp only; /-> ⊢ (if d = k then Dv (f d) 1 (x.ofLp d) else f d (x.ofLp d)) = (if d = k then deriv (f d) else f d) (x.ofLp d) -/ split_ifs <;> rfl
lemma Sm.two {f g : Space → ℝ} (h : Sm f) (k : Sm g) : Sm fun p : Space × Space => f p.1 * g p.2 := by
  refine ⟨(h.s.comp contDiff_fst).mul (k.s.comp contDiff_snd), .intro (IsCompact.prod h.k k.k) fun x hx => ?_⟩
  --> x : Space × Space;  hx : x ∉ tsupport f ×ˢ tsupport g  ⊢ f x.1 * g x.2 = 0
  rcases not_and_or.1 hx with e | e <;> simp [image_eq_zero_of_notMem_tsupport e]
def I2 (w : Space → Space → ℝ) (f g : Space → ℝ) := ∫ p : Space × Space, w p.1 p.2 * (f p.1 * g p.2)
abbrev C2 (w : Space → Space → ℝ) := Continuous fun p : Space × Space => w p.1 p.2
lemma Sm.hw {E : Type} [NormedAddCommGroup E] [NormedSpace ℝ E] [MeasureSpace E] [OpensMeasurableSpace E] [IsFiniteMeasureOnCompacts (volume : Measure E)]
    {f w : E → ℝ} (h : Sm f) (hw : Continuous w) : HI (fun x => w x * f x) (∫ x, w x * f x) := hi (h.ig (hw.mul h.c))
lemma Sm.h {E : Type} [NormedAddCommGroup E] [NormedSpace ℝ E] [MeasureSpace E] [OpensMeasurableSpace E] [IsFiniteMeasureOnCompacts (volume : Measure E)]
    {f : E → ℝ} (h : Sm f) : HI f (∫ x, f x) := hi (h.ig h.c)
instance : IsFiniteMeasureOnCompacts (volume : Measure (Space × Space)) := inferInstanceAs (IsFiniteMeasureOnCompacts (volume.prod volume))
lemma I2_hi {w f g} (hw : C2 w) (h : Sm f) (k : Sm g) : HI (fun p : Space × Space => w p.1 p.2 * (f p.1 * g p.2)) (I2 w f g) := (h.two k).hw hw
lemma int1 {n} (f : Fin n → Space → ℝ) (h : ∀ i, Sm (f i)) (i) {g : Space → ℝ} (hg : Integrable g) :
    HI (fun x : Fin n → Space => g (x i) * ∏ k ∈ univ.erase i, f k (x k)) ((∫ y, g y) * ∏ k ∈ univ.erase i, ∫ y, f k y) := by
  have := HI.pi (f := fun k y => if k = i then g y else f k y) (a := fun k => if k = i then ∫ y, g y else ∫ y, f k y) fun k => by
    --> k : Fin n
    --> ⊢ HI (fun y => if k = i then g y else f k y) (if k = i then ∫ (y : Space), g y else ∫ (y : Space), f k y)
    split_ifs; /-> h✝ : k = i  ⊢ HI (fun y => g y) (∫ (y : Space), g y) -/ exacts [hi hg, (h k).h]
  --> this : HI (fun x => ∏ i_1, if i_1 = i then g (x i_1) else f i_1 (x i_1)) (∏ i_1, if i_1 = i then ∫ (y : Space), g y else ∫ (y : Space), f i_1 y)
  simpa only [prod_one_ite] using this
lemma int1' {n} (f : Fin n → Space → ℝ) (h : ∀ i, Sm (f i)) (i) {v : Space → ℝ} (hv : Continuous v) :
    HI (fun x : Fin n → Space => v (x i) * ∏ k, f k (x k)) ((∫ y, v y * f i y) * ∏ k ∈ univ.erase i, ∫ y, f k y) :=
  (int1 f h i ((h i).hw hv).i).cf fun x => by rw [← mul_prod_erase univ _ (mem_univ i), mul_assoc]
lemma int2 {n} (f : Fin (n+1) → Space → ℝ) (h : ∀ i, Sm (f i)) (i j) (ne : j ≠ i) {w} (hw : C2 w) :
    HI (fun x : Fin (n+1) → Space => w (x i) (x j) * ∏ k, f k (x k)) (I2 w (f i) (f j) * ∏ k ∈ (univ.erase i).erase j, ∫ y, f k y) := by
  have I := ((Sm.pi h).hw (w := fun x => w (x i) (x j)) (hw.comp (f := fun x : Fin (n+1) → Space => (x i, x j)) (by fun_prop))).i
  --> I : Integrable (fun x => w (x i) (x j) * ∏ i, f i (x i)) volume
  refine ⟨I, ?_⟩
  --> ⊢ ∫ (x : Fin (n + 1) → Space), w (x i) (x j) * ∏ k, f k (x k) = I2 w (f i) (f j) * …
  obtain ⟨j, rfl⟩ := Fin.exists_succAbove_eq ne
  --> j : Fin n;  ne : i.succAbove j ≠ i
  --> I : Integrable (fun x => w (x i) (x (i.succAbove j)) * ∏ i, f i (x i)) volume
  --> ⊢ ∫ (x : Fin (n + 1) → Space), w (x i) (x (i.succAbove j)) * ∏ k, f k (x k) = I2 w (f i) (f (i.succAbove j)) * ∏ k ∈ (univ.erase i).erase (i.succAbove j), ∫ (y : Space), f k y
  have m := (volume_preserving_piFinSuccAbove (fun _ : Fin (n+1) => Space) i).symm
  --> m : MeasurePreserving (⇑(MeasurableEquiv.piFinSuccAbove (fun x => Space) i).symm) volume volume
  rw [← m.integral_comp']
  --> ⊢ ∫ (x : Space × (Fin n → Space)), w ((MeasurableEquiv.piFinSuccAbove (fun x => Space) i).symm x i) ((MeasurableEquiv.piFinSuccAbove (fun x => Space) i).symm x (i.succAbove j)) * ∏ k, f k ((MeasurableEquiv.piFinSuccAbove (fun x => Space) i).symm x k) ∂volume = …
  refine (integral_prod _ ((m.integrable_comp_emb (MeasurableEquiv.measurableEmbedding _)).2 I)).trans ?_
  --> ⊢ ∫ (x : Space) (y : Fin n → Space), ((fun x => w (x i) (x (i.succAbove j)) * ∏ i, f i (x i)) ∘ ⇑…) (x, y) = …
  rw [show I2 w _ _ = _ from integral_prod _ (I2_hi hw (h i) (h (i.succAbove j))).i, ← integral_mul_const]
  --> ⊢ … = ∫ (a : Space), (∫ (y : Space), w (a, y).1 (a, y).2 * (f i (a, y).1 * f (i.succAbove j) (a, y).2)) * …
  congr 1; ext t
  --> t : Space
  --> ⊢ ∫ (y : Fin n → Space), … (t, y) = (∫ (y : Space), w (t, y).1 (t, y).2 * (f i (t, y).1 * f (i.succAbove j) (t, y).2)) * …
  refine ((int1' (fun k => f (i.succAbove k)) (fun _ => h _) j (v := fun y => w t y * f i t) ((hw.comp (f := fun y => (t,y)) (by fun_prop)).mul continuous_const)).cg (fun x => ?_) ?_).e
  --> x : Fin n → Space  ⊢ … (t, x) = w t (x j) * f i t * ∏ k, f (i.succAbove k) (x k)
  · simp [Fin.prod_univ_succAbove _ i, mul_assoc]
  --> ⊢ … = (∫ (y : Space), w t y * f i t * f (i.succAbove j) y) * ∏ k ∈ univ.erase j, ∫ (y : Space), f (i.succAbove k) y
  · simp only [mul_assoc]; congr 1
    --> ⊢ ∏ k ∈ (univ.erase i).erase (i.succAbove j), ∫ (y : Space), f k y = ∏ k ∈ univ.erase j, ∫ (y : Space), f (i.succAbove k) y
    rw [show univ.erase i = univ.image i.succAbove by ext; simp, ← image_erase Fin.succAbove_right_injective, prod_image Fin.succAbove_right_injective.injOn]
section
variable {ι : Type} [Fintype ι] [DecidableEq ι]
def de (a b : ι) : ℝ := if a = b then 1 else 0
def St (φ : ι → Space → ℝ) (C : (Fin 18 → ι) → ℝ) (x : Cfg) : ℝ := ∑ I, C I * ∏ i, φ (I i) (x i)
def L1 (i : Fin 18) (h : ι → ι → ℝ) (I J : Fin 18 → ι) : ℝ := h (I i) (J i) * ∏ k ∈ univ.erase i, de (I k) (J k)
def L2 (i j : Fin 18) (w : ι → ι → ι → ι → ℝ) (I J : Fin 18 → ι) : ℝ := w (I i) (J i) (I j) (J j) * ∏ k ∈ (univ.erase i).erase j, de (I k) (J k)
def h1 (c : ℝ) (v f g : Space → ℝ) : ℝ := c * (∑ k, ∫ y, Dv f (e3 k) y * Dv g (e3 k) y) + ∫ y, v y * (f y * g y)
def W4 (w : Space → Space → ℝ) (φ : ι → Space → ℝ) (a b c d : ι) := I2 w (fun y => φ a y * φ b y) (fun y => φ c y * φ d y)
structure ON (φ : ι → Space → ℝ) : Prop where
  s : ∀ a, Sm (φ a)
  o : ∀ a b, ∫ y, φ a y * φ b y = de a b
lemma St_sm {φ : ι → Space → ℝ} (h : ∀ a, Sm (φ a)) (C) : Sm (St φ C) := Sm.sum _ _ fun _ => Sm.pi fun _ => h _
lemma St_dv {φ : ι → Space → ℝ} (h : ∀ a, Sm (φ a)) (C i k x) : Dv (St φ C) (eN i k) x = ∑ I, C I * ∏ j, if j = i then Dv (φ (I j)) (e3 k) (x j) else φ (I j) (x j) := by
  refine (Dv_sum _ _ (fun _ => Sm.pi fun _ => h _) _ _).trans ?_
  --> ⊢ ∑ i_1, C i_1 * Dv (fun x => ∏ i, φ (i_1 i) (x i)) (eN i k) x = …
  sc I _; /-> I : Fin 18 → ι;  x✝ : I ∈ univ  ⊢ C I * Dv (fun x => ∏ i, φ (I i) (x i)) (eN i k) x = … -/ rw [Dv_pi fun _ => h _]
lemma prod_de (I J : Fin 18 → ι) : ∏ k, de (I k) (J k) = de I J := by simp only [de, prod_boole, funext_iff, mem_univ, true_imp_iff]
lemma St_inner {φ : ι → Space → ℝ} (h : ON φ) (C D) : ∫ x, St φ C x * St φ D x = ∑ I, C I * D I := by
  refine ((HI.bf univ C D (w := fun _ : Cfg => 1) (f := fun I x => ∏ i, φ (I i) (x i)) (g := fun I x => ∏ i, φ (I i) (x i)) (A := de) fun I J => ?_).cg (fun x => (one_mul _).symm) (by simp [Bf, de])).e
  --> I J : Fin 18 → ι  ⊢ HI (fun x => 1 * ((∏ i, φ (I i) (x i)) * ∏ i, φ (J i) (x i))) (de I J)
  exact (HI.pi fun i => ((h.s (I i)).mul (h.s (J i))).h).cg (fun x => by simp only [prod_mul_distrib, one_mul]) (by simp only [h.o, prod_de])
lemma St_mod {φ : ι → Space → ℝ} (h : ON φ) (C) (c : ℝ) {v w} (hv : Continuous v) (hw : C2 w) :
    En c (Pot v w) (St φ C) = ∑ i, (Qf univ (L1 i fun a b => h1 c v (φ a) (φ b)) C + ∑ j ∈ Iio i, Qf univ (L2 i j (W4 w φ)) C) := by
  have s (I J : Fin 18 → ι) (k) := (h.s (I k)).mul (h.s (J k))
  --> s : ∀ (I J : Fin 18 → ι) (k : Fin 18), Sm fun x => φ (I k) x * φ (J k) x
  have a (i) := HI.qf univ C (w := fun x : Cfg => v (x i)) (f := fun I x => ∏ i, φ (I i) (x i)) (A := L1 i fun a b => ∫ y, v y * (φ a y * φ b y))
    fun I J => (int1' _ (s I J) i hv).cg (fun x => by rw [prod_mul_distrib]) (by simp only [L1, h.o])
  --> a : ∀ (i : Fin 18), HI (fun x => v (x i) * (∑ i, C i * ∏ i_1, φ (i i_1) (x i_1)) ^ 2) (Qf univ (L1 i fun a b => ∫ (y : Space), v y * (φ a y * φ b y)) C)
  have b (i j) (n : j ≠ i) := HI.qf univ C (w := fun x : Cfg => w (x i) (x j)) (f := fun I x => ∏ i, φ (I i) (x i)) (A := L2 i j (W4 w φ))
    fun I J => (int2 _ (s I J) i j n hw).cg (fun x => by rw [prod_mul_distrib]) (by simp only [L2, W4, h.o])
  --> b : ∀ (i j : Fin 18), j ≠ i → HI (fun x => w (x i) (x j) * (∑ i, C i * ∏ i_1, φ (i i_1) (x i_1)) ^ 2) (Qf univ (L2 i j (W4 w φ)) C)
  have d (i k) : ∫ x, Dv (St φ C) (eN i k) x ^ 2 = Qf univ (L1 i fun a b => ∫ y, Dv (φ a) (e3 k) y * Dv (φ b) (e3 k) y) C := by
    refine ((HI.qf univ C (w := fun _ : Cfg => 1) (f := fun I x => ∏ j, if j = i then Dv (φ (I j)) (e3 k) (x j) else φ (I j) (x j)) fun I J => ?_).cf fun x => by rw [St_dv h.s, one_mul]).e
    --> I J : Fin 18 → ι
    --> ⊢ HI (fun x => 1 * ((∏ j, if j = i then Dv (φ (I j)) (e3 k) (x j) else φ (I j) (x j)) * ∏ j, if j = i then Dv (φ (J j)) (e3 k) (x j) else φ (J j) (x j))) (L1 i (fun a b => …) I J)
    exact (int1 _ (s I J) i (((h.s (I i)).dv (e3 k)).mul ((h.s (J i)).dv (e3 k))).h.i).cg (fun x => by simp only [prod_one_ite, prod_mul_distrib]; ring) (by simp only [L1, h.o])
  rw [En, ((HI.sum univ fun i _ => (a i).add (HI.sum (Iio i) fun j hj => b i j (mem_Iio.1 hj).ne)).cf (g := fun x => Pot v w x * St φ C x^2) fun x => by simp only [Pot, sum_mul, add_mul, St]).e, mul_sum, ← sum_add_distrib]
  --> ⊢ ∑ x, (c * KE (St φ C) x + (Qf univ (L1 x fun a b => ∫ (y : Space), v y * (φ a y * φ b y)) C + ∑ i < x, Qf univ (L2 x i (W4 w φ)) C)) = …
  sc i _; rw [← add_assoc]; congr 1
  --> i : Fin 18;  x✝ : i ∈ univ  ⊢ c * KE (St φ C) i + Qf univ (L1 i …) C = …
  simp only [KE, d, ← Qf_sum, ← Qf_mul, ← Qf_add]
  --> ⊢ Qf univ (fun i_1 j => c * ∑ k, L1 i (fun a b => ∫ (y : Space), Dv (φ a) (e3 k) y * Dv (φ b) (e3 k) y) i_1 j + L1 i (fun a b => …) i_1 j) C = …
  refine Qf_cg fun I _ J _ => ?_
  --> I : Fin 18 → ι;  x✝¹ : I ∈ univ;  J : Fin 18 → ι;  x✝ : J ∈ univ
  --> ⊢ c * ∑ k, L1 i … I J + L1 i … I J = L1 i (fun a b => h1 c v (φ a) (φ b)) I J
  simp only [L1, h1, ← sum_mul]; /-> ⊢ c * ((∑ i_1, ∫ (y : Space), Dv (φ (I i)) (e3 i_1) y * Dv (φ (J i)) (e3 i_1) y) * ∏ k ∈ univ.erase i, de (I k) (J k)) + (∫ (y : Space), v y * (φ (I i) y * φ (J i) y)) * ∏ k ∈ univ.erase i, de (I k) (J k) = ((c * ∑ k, ∫ (y : Space), Dv (φ (I i)) (e3 k) y * Dv (φ (J i)) (e3 k) y) + ∫ (y : Space), v y * (φ (I i) y * φ (J i) y)) * ∏ k ∈ univ.erase i, de (I k) (J k) -/ ring
lemma ip_sum {κ : Type} (s : Finset κ) {f : κ → Space → ℝ} (h : ∀ a, Sm (f a)) {v : Space → ℝ} (hv : Continuous v) (x y) :
    ∫ z, v z * ((∑ a ∈ s, x a * f a z) * ∑ a ∈ s, y a * f a z) = Bf s (fun a b => ∫ z, v z * (f a z * f b z)) x y :=
  (HI.bf s x y fun a b => ((h a).mul (h b)).hw hv).e
lemma ip_sum1 {κ : Type} (s : Finset κ) {f : κ → Space → ℝ} (h : ∀ a, Sm (f a)) (x y) :
    ∫ z, ((∑ a ∈ s, x a * f a z) * ∑ a ∈ s, y a * f a z) = Bf s (fun a b => ∫ z, (f a z * f b z)) x y := by
  simpa using ip_sum s h (v := fun _ => 1) continuous_const x y
lemma lin_sum {κ : Type} (s : Finset κ) {f : κ → Space → ℝ} (h : ∀ a, Sm (f a)) {v : Space → ℝ} (hv : Continuous v) (x : κ → ℝ) :
    ∫ z, v z * (∑ a ∈ s, x a * f a z) = ∑ a ∈ s, x a * ∫ z, v z * f a z :=
  ((HI.sum s fun a _ => ((h a).hw hv).mul (x a)).cf fun z => by rw [mul_sum]; sr).e
lemma Bf_self {κ : Type} (s : Finset κ) (A x) : Bf s A x x = Qf s A x := rfl
lemma h1_sum {κ : Type} (s : Finset κ) {f : κ → Space → ℝ} (h : ∀ a, Sm (f a)) (c) {v : Space → ℝ} (hv : Continuous v) (x) :
    h1 c v (fun z => ∑ a ∈ s, x a * f a z) (fun z => ∑ a ∈ s, x a * f a z) = Qf s (fun a b => h1 c v (f a) (f b)) x := by
  simp only [h1, Qf_add, Qf_mul, Qf_sum, Dv_sum s x h, ip_sum s h hv, fun k => ip_sum1 s (fun a => (h a).dv (e3 k)), Bf_self]
lemma sep_ip {f g : Fin 3 → ℝ → ℝ} (h : ∀ d, Sm (f d)) (k : ∀ d, Sm (g d)) : ∫ z, sep f z * sep g z = ∏ d, ∫ t, f d t * g d t :=
  ((HI.sp fun d => ((h d).mul (k d)).h).cf fun z => prod_mul_distrib.symm).e
lemma sep_kin {f g : Fin 3 → ℝ → ℝ} (h : ∀ d, Sm (f d)) (k : ∀ d, Sm (g d)) (e) :
    ∫ z, Dv (sep f) (e3 e) z * Dv (sep g) (e3 e) z = ∏ d, if d = e then ∫ t, deriv (f d) t * deriv (g d) t else ∫ t, f d t * g d t := by
  simp only [Dv_sep h, Dv_sep k]
  --> ⊢ ∫ (z : Space), sep (fun d => if d = e then deriv (f d) else f d) z * sep (fun d => if d = e then deriv (g d) else g d) z = …
  rw [sep_ip (fun d => by split_ifs; exacts [(h d).der, h d]) (fun d => by split_ifs; /-> d : Fin 3;  h✝ : d = e  ⊢ Sm (deriv (g d)) -/ exacts [(k d).der, k d])]
  --> ⊢ ∏ d, ∫ (t : ℝ), (if d = e then deriv (f d) else f d) t * (if d = e then deriv (g d) else g d) t = …
  exact prod_congr rfl fun d _ => by split_ifs <;> rfl
def PC (up : ℕ) (C : (Fin 18 → ι) → ℝ) : Prop := ∀ i j : Fin 18, i ≠ j → (i.val < up ↔ j.val < up) → ∀ I, C (I ∘ Equiv.swap i j) = -C I
end
lemma Pot_c {v w} (hv : Continuous v) (hw : C2 w) : Continuous (Pot v w) :=
  continuous_finset_sum _ fun i _ => (hv.comp (continuous_apply i)).add (continuous_finset_sum _ fun j _ => hw.comp (f := fun x : Cfg => (x i, x j)) (by fun_prop))
lemma PC.push {ι κ : Type} [Fintype ι] {up} {C : (Fin 18 → ι) → ℝ} (h : PC up C) (T : ι → κ → ℝ) : PC up fun J => ∑ I, C I * ∏ i, T (I i) (J i) := by
  intro i j n e J
  --> i j : Fin 18;  n : i ≠ j;  e : ↑i < up ↔ ↑j < up;  J : Fin 18 → κ
  --> ⊢ (fun J => ∑ I, C I * ∏ i, T (I i) (J i)) (J ∘ ⇑(Equiv.swap i j)) = -(fun J => ∑ I, C I * ∏ i, T (I i) (J i)) J
  rw [← sum_neg_distrib]; symm
  --> ⊢ ∑ x, -(C x * ∏ i, T (x i) (J i)) = (fun J => ∑ I, C I * ∏ i, T (I i) (J i)) (J ∘ ⇑(Equiv.swap i j))
  refine Fintype.sum_bijective (fun I => I ∘ Equiv.swap i j) (Equiv.swap i j).bijective.comp_right _ _ fun I => ?_
  --> I : Fin 18 → ι
  --> ⊢ -(C I * ∏ i, T (I i) (J i)) = C (I ∘ ⇑(Equiv.swap i j)) * ∏ i_1, T ((I ∘ ⇑(Equiv.swap i j)) i_1) ((J ∘ ⇑(Equiv.swap i j)) i_1)
  rw [h i j n e, ← Equiv.prod_comp (Equiv.swap i j) fun i => T (I i) (J i)]; /-> ⊢ -(C I * ∏ i_1, T (I ((Equiv.swap i j) i_1)) (J ((Equiv.swap i j) i_1))) = -C I * … -/ simp
def LL (d : ℕ) : ℝ := if d = 0 then 5.7 else if d = 1 then 5.4 else 2.9
lemma LL_le (d) : LL d ≤ 5.7 := by unfold LL; /-> ⊢ (if d = 0 then 5.7 else if d = 1 then 5.4 else 2.9) ≤ 5.7 -/ split_ifs <;> norm_num
lemma mem_reg (x : Space) : x ∈ region ↔ ∀ d : Fin 3, |x d| < LL d := by simp [region, Fin.forall_fin_succ, LL]

end

end
section
open MeasureTheory Finset Filter Topology
noncomputable section
/-! Approximation of a state by tensor products. -/
def ramp (t : ℝ) := t * Real.smoothTransition t
def bs (t : ℝ) := ramp (t+1) - 2 * ramp t + ramp (t-1)
lemma ramp0 {t} (h : t ≤ 0) : ramp t = 0 := by simp [ramp, Real.smoothTransition.zero_of_nonpos h]
lemma ramp1 {t} (h : 1 ≤ t) : ramp t = t := by simp [ramp, Real.smoothTransition.one_of_one_le h]
lemma bs0 {t} (h : 2 < |t|) : bs t = 0 := by
  rcases lt_abs.1 h with h | h
  --> h : 2 < t
  · rw [bs, ramp1, ramp1, ramp1] <;> linarith
  --> h : 2 < -t
  · rw [bs, ramp0, ramp0, ramp0] <;> linarith
lemma sm_of {f : ℝ → ℝ} (h : ContDiff ℝ (⊤ : ℕ∞) f) (R) (z : ∀ t, R < |t| → f t = 0) : Sm f :=
  ⟨h, .intro (isCompact_closedBall 0 R) fun t ht => z t (by simpa using ht)⟩
lemma bs_sm : Sm bs := by
  have : ContDiff ℝ (⊤ : ℕ∞) ramp := contDiff_id.mul Real.smoothTransition.contDiff
  exact sm_of (by unfold bs; fun_prop) 2 fun _ => bs0
lemma bs0' {t} (h : 2 < |t|) : deriv bs t = 0 := by
  have : bs =ᶠ[𝓝 t] fun _ => 0 := ((continuous_abs.tendsto t).eventually_const_lt h).mono fun _ => bs0
  --> this : bs =ᶠ[𝓝 t] fun x => 0
  simp [this.deriv_eq]
lemma bs_sum (N : ℕ) (a b : ℝ) {t : ℝ} (h : t ∈ Set.Ioo (1:ℝ) (N-1)) : ∑ n : Fin N, bs (t - n.val) * (a + b * n.val) = a + b * t := by
  have this (N : ℕ) : ∑ n : Fin N, bs (t - n.val) * (a + b * n.val) = a * (ramp (t+1) - ramp t) + b * ramp t - (a+b*N) * (ramp (t-N+1) - ramp (t-N)) - b * ramp (t-N) := by
    induction N with
    --> h : t ∈ Set.Ioo 1 (↑N - 1)
    --> ⊢ ∑ n, bs (t - ↑↑n) * (a + b * ↑↑n) = … - (a + b * ↑0) * (ramp (t - ↑0 + 1) - ramp (t - ↑0)) - b * ramp (t - ↑0)
    | zero => simp
    --> h : t ∈ Set.Ioo 1 (↑N - 1);  n : ℕ
    --> ih : ∑ n_1, bs (t - ↑↑n_1) * (a + b * ↑↑n_1) = a * (ramp (t + 1) - ramp t) + b * ramp t - (a + b * ↑n) * (ramp (t - ↑n + 1) - ramp (t - ↑n)) - b * ramp (t - ↑n)
    --> ⊢ ∑ n_1, bs (t - ↑↑n_1) * (a + b * ↑↑n_1) = … - (a + b * ↑(n + 1)) * (ramp (t - ↑(n + 1) + 1) - ramp (t - ↑(n + 1))) - b * ramp (t - ↑(n + 1))
    | succ n ih => rw [Fin.sum_univ_castSucc]; simp only [Fin.val_castSucc, ih]; simp [bs]; /-> ⊢ … - (a + b * ↑n) * (ramp (t - ↑n + 1) - ramp (t - ↑n)) - b * ramp (t - ↑n) + (ramp (t - ↑n + 1) - 2 * ramp (t - ↑n) + ramp (t - ↑n - 1)) * (a + b * ↑n) = a * (ramp (t + 1) - ramp t) + b * ramp t - (a + b * (↑n + 1)) * (ramp (t - (↑n + 1) + 1) - ramp (t - (↑n + 1))) - b * ramp (t - (↑n + 1)) -/ ring_nf
  rw [this, ramp1, ramp1, ramp0, ramp0] <;> linarith [h.1, h.2]
lemma bs_sum' (N : ℕ) (a b : ℝ) {t : ℝ} (h : t ∈ Set.Ioo (1:ℝ) (N-1)) : ∑ n : Fin N, deriv bs (t - n.val) * (a + b * n.val) = b := by
  refine (HasDerivAt.fun_sum fun (n : Fin N) _ => ((bs_sm.d _).hasDerivAt.comp_sub_const t n.val).mul_const (a+b*n.val)).unique ?_
  --> ⊢ HasDerivAt (fun y => ∑ i, bs (y - ↑↑i) * (a + b * ↑↑i)) b t
  exact ((((hasDerivAt_id' t).const_mul b).const_add a).congr_deriv (mul_one b)).congr_of_eventuallyEq (eventually_of_mem (isOpen_Ioo.mem_nhds h) fun _ => bs_sum N a b)
lemma abs_bd {f : ℝ → ℝ} (h : Sm f) (z : ∀ t, 2 < |t| → f t = 0) : ∃ C, ∀ (N : ℕ) (t : ℝ), ∑ n : Fin N, |f (t - n.val)| ≤ C := by
  obtain ⟨C, hC⟩ := h.c.bounded_above_of_compact_support h.k
  --> C : ℝ;  hC : ∀ (x : ℝ), ‖f x‖ ≤ C
  refine ⟨5 * C, fun N t => ?_⟩
  --> N : ℕ;  t : ℝ  ⊢ ∑ n, |f (t - ↑↑n)| ≤ 5 * C
  rw [← sum_filter_ne_zero]
  --> ⊢ ∑ x with |f (t - ↑↑x)| ≠ 0, |f (t - ↑↑x)| ≤ 5 * C
  refine (sum_le_card_nsmul _ _ C fun _ _ => hC _).trans ?_
  --> ⊢ #{x | |f (t - ↑↑x)| ≠ 0} • C ≤ 5 * C
  rw [nsmul_eq_mul]; refine mul_le_mul_of_nonneg_right ?_ ((norm_nonneg _).trans (hC 0))
  --> ⊢ ↑(#{x | |f (t - ↑↑x)| ≠ 0}) ≤ 5
  norm_cast
  --> ⊢ #{x | ¬|f (t - ↑↑x)| = 0} ≤ 5
  refine (card_le_card_of_injOn (t := Icc (⌊t⌋-2) (⌊t⌋+2)) (fun n : Fin N => (n.val : ℤ)) (fun n hn => ?_) (fun a _ b _ e => by simpa [Fin.ext_iff] using e)).trans (by simp; /-> ⊢ ⌊t⌋ + 2 < 5 + (⌊t⌋ - 2) -/ omega)
  --> n : Fin N;  hn : n ∈ ↑{x | ¬|f (t - ↑↑x)| = 0}  ⊢ (fun n => ↑↑n) n ∈ ↑(Icc (⌊t⌋ - 2) (⌊t⌋ + 2))
  have := abs_le.1 (not_lt.1 (mt (z (t - n.val)) (by simpa using hn)))
  --> this : -2 ≤ t - ↑↑n ∧ t - ↑↑n ≤ 2
  have a : (n.val : ℤ) - 2 ≤ ⌊t⌋ := Int.le_floor.2 (by push_cast; /-> ⊢ ↑↑n - 2 ≤ t -/ linarith)
  have b : ⌊t⌋ < (n.val : ℤ) + 3 := Int.floor_lt.2 (by push_cast; /-> ⊢ t < ↑↑n + 3 -/ linarith)
  simp only [coe_Icc, Set.mem_Icc]; /-> ⊢ ⌊t⌋ - 2 ≤ ↑↑n ∧ ↑↑n ≤ ⌊t⌋ + 2 -/ omega
abbrev PP := Fin 18 × Fin 3
lemma sum_pp {N} (β : PP → Fin N → ℝ) : ∑ J : Fin 18 → Fin 3 → Fin N, ∏ p : PP, β p (J p.1 p.2) = ∏ p, ∑ n, β p n := by
  rw [Fintype.prod_sum]; /-> ⊢ ∑ J, ∏ p, β p (J p.1 p.2) = ∑ x, ∏ i, β i (x i) -/ exact Fintype.sum_equiv (Equiv.curry _ _ _).symm _ _ fun _ => rfl
lemma cfg_dec (y : Cfg) : y = ∑ p : PP, y p.1 p.2 • eN p.1 p.2 := by
  ext i k; /-> i : Fin 18;  k : Fin 3  ⊢ (y i).ofLp k = ((∑ p, (y p.1).ofLp p.2 • eN p.1 p.2) i).ofLp k -/ simp [Fintype.sum_prod_type, eN, e3, Pi.single_apply, Finset.sum_apply]
lemma cfg_norm {y : Cfg} {r : ℝ} (h : ∀ p : PP, |y p.1 p.2| ≤ r) : ‖y‖ ≤ 54 * r := by
  rw [cfg_dec y]; refine (norm_sum_le_of_le _ (n := fun _ => r) fun p _ => ?_).trans (by simp)
  --> p : PP;  x✝ : p ∈ univ  ⊢ ‖(y p.1).ofLp p.2 • eN p.1 p.2‖ ≤ r
  simpa [norm_smul, eN, e3, Pi.norm_single] using h p
lemma taylor2 {ψ : Cfg → ℝ} (h : Sm ψ) : ∃ M ≥ 0, ∀ x y r, ‖y - x‖ ≤ r → |ψ y - ψ x - ∑ p : PP, (y p.1 p.2 - x p.1 p.2) * Dv ψ (eN p.1 p.2) x| ≤ M * r * r := by
  obtain ⟨M, hM⟩ := ContDiff.lipschitzWith_of_hasCompactSupport (𝕂 := ℝ) (n := 1) (h.k.fderiv ℝ) (h.s.fderiv_right (by norm_cast)) (by simp)
  --> M : NNReal;  hM : LipschitzWith M (fderiv ℝ ψ)
  refine ⟨M, M.2, fun x y r hr => ?_⟩
  --> x y : Cfg;  r : ℝ;  hr : ‖y - x‖ ≤ r
  --> ⊢ |ψ y - ψ x - ∑ p, ((y p.1).ofLp p.2 - (x p.1).ofLp p.2) * Dv ψ (eN p.1 p.2) x| ≤ ↑M * r * r
  have r0 := (norm_nonneg _).trans hr
  --> r0 : 0 ≤ r
  have := (convex_closedBall x r).norm_image_sub_le_of_norm_fderiv_le' (f := ψ) (φ := fderiv ℝ ψ x) (C := M * r) (fun z _ => h.d z)
    (fun z hz => hM.norm_sub_le_of_le (mem_closedBall_iff_norm.1 hz)) (Metric.mem_closedBall_self r0) (mem_closedBall_iff_norm.2 hr)
  --> this : ‖ψ y - ψ x - (fderiv ℝ ψ x) (y - x)‖ ≤ ↑M * r * ‖y - x‖
  refine le_trans (le_of_eq ?_) (this.trans (by gcongr))
  --> ⊢ … = ‖ψ y - ψ x - (fderiv ℝ ψ x) (y - x)‖
  conv_rhs => rw [cfg_dec (y-x)]
  --> ⊢ … = ‖ψ y - ψ x - (fderiv ℝ ψ x) (∑ p, ((y - x) p.1).ofLp p.2 • eN p.1 p.2)‖
  simp [Dv]
def lat (h : ℝ) {N} (J : Fin 18 → Fin 3 → Fin N) : Cfg := fun i => WithLp.toLp 2 fun k => h * (J i k).val - 16
lemma qi {ψ : Cfg → ℝ} (hψ : Sm ψ) : ∃ M, ∀ (N : ℕ) (h : ℝ) (x : Cfg) (o : Option PP), 0 < h → (∀ p : PP, (x p.1 p.2 + 16)/h ∈ Set.Ioo (1:ℝ) (N-1)) →
    |∑ J : Fin 18 → Fin 3 → Fin N, ψ (lat h J) * ∏ p : PP, (if some p = o then deriv bs else bs) ((x p.1 p.2 + 16)/h - (J p.1 p.2).val)
      - o.elim (ψ x) fun p => h * Dv ψ (eN p.1 p.2) x| ≤ M * h * h := by
  obtain ⟨M, M0, hM⟩ := taylor2 hψ
  --> M : ℝ;  M0 : M ≥ 0
  --> hM : ∀ (x y : Cfg) (r : ℝ), ‖y - x‖ ≤ r → |ψ y - ψ x - ∑ p, ((y p.1).ofLp p.2 - (x p.1).ofLp p.2) * Dv ψ (eN p.1 p.2) x| ≤ M * r * r
  obtain ⟨A, hA⟩ := abs_bd bs_sm fun _ => bs0
  --> A : ℝ;  hA : ∀ (N : ℕ) (t : ℝ), ∑ n, |bs (t - ↑↑n)| ≤ A
  obtain ⟨B, hB⟩ := abs_bd bs_sm.der fun _ => bs0'
  --> B : ℝ;  hB : ∀ (N : ℕ) (t : ℝ), ∑ n, |deriv bs (t - ↑↑n)| ≤ B
  refine ⟨M * 108 * 108 * ∏ p : PP, max A B, fun N h x o h0 hx => ?_⟩
  --> N : ℕ;  h : ℝ;  x : Cfg;  o : Option PP;  h0 : 0 < h
  --> hx : ∀ (p : PP), ((x p.1).ofLp p.2 + 16) / h ∈ Set.Ioo 1 (↑N - 1)
  --> ⊢ … ≤ (M * 108 * 108 * ∏ p, max A B) * h * h
  let β (p : PP) (n : Fin N) := (if some p = o then deriv bs else bs) ((x p.1 p.2 + 16)/h - n.val)
  have S (p a b) : ∑ n, β p n * (a + b * n.val) = if some p = o then b else a + b * ((x p.1 p.2 + 16)/h) := by
    simp only [β]; split_ifs; /-> h✝ : some p = o  ⊢ ∑ x_1, deriv bs (((x p.1).ofLp p.2 + 16) / h - ↑↑x_1) * (a + b * ↑↑x_1) = b -/ exacts [bs_sum' N a b (hx p), bs_sum N a b (hx p)]
  have S0 (p) : ∑ n, β p n = if some p = o then 0 else 1 := by simpa using S p 1 0
  have S1 (p) : ∑ n, β p n * (h * n.val - 16 - x p.1 p.2) = if some p = o then h else 0 := by
    refine Eq.trans (by sr) ((S p (-16 - x p.1 p.2) h).trans ?_); congr 1; field_simp; /-> ⊢ -16 - (x p.1).ofLp p.2 + ((x p.1).ofLp p.2 + 16) = 0 -/ ring
  have T (q : PP) : ∑ J : Fin 18 → Fin 3 → Fin N, (lat h J q.1 q.2 - x q.1 q.2) * ∏ p, β p (J p.1 p.2) = if some q = o then h else 0 := by
    refine Eq.trans ?_ ((sum_pp fun p n => β p n * if p = q then h * n.val - 16 - x p.1 p.2 else 1).trans ?_)
    --> ⊢ … = ∑ J, ∏ p, β p (J p.1 p.2) * if p = q then h * ↑↑(J p.1 p.2) - 16 - (x p.1).ofLp p.2 else 1
    · sc J _; rw [prod_mul_distrib, prod_ite_eq', if_pos (mem_univ _), mul_comm]; /-> J : Fin 18 → Fin 3 → Fin N;  x✝ : J ∈ univ  ⊢ (∏ p, β p (J p.1 p.2)) * … = (∏ x, β x (J x.1 x.2)) * (h * ↑↑(J q.1 q.2) - 16 - (x q.1).ofLp q.2) -/ rfl
    --> ⊢ (∏ p, ∑ n, β p n * if p = q then h * ↑↑n - 16 - (x p.1).ofLp p.2 else 1) = if some q = o then h else 0
    · split_ifs with e
      --> e : some q = o  ⊢ (∏ p, ∑ n, β p n * if p = q then h * ↑↑n - 16 - (x p.1).ofLp p.2 else 1) = h
      · rw [Fintype.prod_eq_single q]; /-> ⊢ (∑ n, β q n * if q = q then h * ↑↑n - 16 - (x q.1).ofLp q.2 else 1) = h -/ · simp [S1, e]
        --> ⊢ ∀ (x_1 : PP), x_1 ≠ q → (∑ n, β x_1 n * if x_1 = q then h * ↑↑n - 16 - (x x_1.1).ofLp x_1.2 else 1) = 1
        intro p n; /-> p : PP;  n : p ≠ q  ⊢ (∑ n, β p n * if p = q then h * ↑↑n - 16 - (x p.1).ofLp p.2 else 1) = 1 -/ simp [n, S0, ← e]
      --> e : ¬some q = o  ⊢ (∏ p, ∑ n, β p n * if p = q then h * ↑↑n - 16 - (x p.1).ofLp p.2 else 1) = 0
      · exact prod_eq_zero (mem_univ q) (by simp [S1, e])
  have E : (o.elim (ψ x) fun p => h * Dv ψ (eN p.1 p.2) x) = ∑ J : Fin 18 → Fin 3 → Fin N, (ψ x + ∑ q : PP, (lat h J q.1 q.2 - x q.1 q.2) * Dv ψ (eN q.1 q.2) x) * ∏ p, β p (J p.1 p.2) := by
    simp only [add_mul, sum_add_distrib, mul_comm _ (Dv _ _ _)]; rw [sw', ← mul_sum, sum_pp]; simp only [T, S0]
    --> ⊢ (o.elim (ψ x) fun p => Dv ψ (eN p.1 p.2) x * h) = (ψ x * ∏ x, if some x = o then 0 else 1) + ∑ x_1, Dv ψ (eN x_1.1 x_1.2) x * if some x_1 = o then h else 0
    cases o <;> simp
  rw [E, ← sum_sub_distrib]
  --> ⊢ |∑ x_1, (ψ (lat h x_1) * ∏ p, … (((x p.1).ofLp p.2 + 16) / h - ↑↑(x_1 p.1 p.2)) - (ψ x + ∑ q, ((lat h x_1 q.1).ofLp q.2 - (x q.1).ofLp q.2) * Dv ψ (eN q.1 q.2) x) * ∏ p, β p (x_1 p.1 p.2))| ≤ …
  refine (abs_sum_le_sum_abs _ _).trans (le_trans (b := ∑ J : Fin 18 → Fin 3 → Fin N, (M * (54*(2*h)) * (54*(2*h))) * ∏ p, |β p (J p.1 p.2)|) ?_ ?_)
  --> ⊢ ∑ i, |ψ (lat h i) * ∏ p, … (((x p.1).ofLp p.2 + 16) / h - ↑↑(i p.1 p.2)) - (ψ x + ∑ q, ((lat h i q.1).ofLp q.2 - (x q.1).ofLp q.2) * Dv ψ (eN q.1 q.2) x) * ∏ p, β p (i p.1 p.2)| ≤ ∑ J, M * (54 * (2 * h)) * (54 * (2 * h)) * ∏ p, |β p (J p.1 p.2)|
  · sl J _
    --> J : Fin 18 → Fin 3 → Fin N;  x✝ : J ∈ univ
    --> ⊢ |ψ (lat h J) * ∏ p, … (((x p.1).ofLp p.2 + 16) / h - ↑↑(J p.1 p.2)) - (ψ x + ∑ q, ((lat h J q.1).ofLp q.2 - (x q.1).ofLp q.2) * Dv ψ (eN q.1 q.2) x) * ∏ p, β p (J p.1 p.2)| ≤ …
    rw [← sub_mul, abs_mul, ← abs_prod, ← sub_sub]
    --> ⊢ |ψ (lat h J) - ψ x - …| * |∏ p, (if some p = o then deriv bs else bs) (((x p.1).ofLp p.2 + 16) / h - ↑↑(J p.1 p.2))| ≤ M * (54 * (2 * h)) * (54 * (2 * h)) * |∏ x, β x (J x.1 x.2)|
    by_cases z : ∏ p, β p (J p.1 p.2) = 0
    --> z : ∏ p, β p (J p.1 p.2) = 0
    · rw [z]; /-> ⊢ … * |0| ≤ M * (54 * (2 * h)) * (54 * (2 * h)) * |0| -/ simp
    --> z : ¬∏ p, β p (J p.1 p.2) = 0
    refine mul_le_mul_of_nonneg_right (hM _ _ _ (cfg_norm fun p => ?_)) (abs_nonneg _)
    --> p : PP  ⊢ |((lat h J - x) p.1).ofLp p.2| ≤ 2 * h
    have : |(x p.1 p.2 + 16)/h - (J p.1 p.2).val| ≤ 2 := by
      by_contra! c; refine z (prod_eq_zero (mem_univ p) ?_); simp only [β]; split_ifs; /-> c : 2 < |((x p.1).ofLp p.2 + 16) / h - ↑↑(J p.1 p.2)|;  h✝ : some p = o  ⊢ deriv bs (((x p.1).ofLp p.2 + 16) / h - ↑↑(J p.1 p.2)) = 0 -/ exacts [bs0' c, bs0 c]
    rw [div_sub' h0.ne', abs_div, abs_of_pos h0, div_le_iff₀ h0, abs_sub_comm] at this
    --> this : |h * ↑↑(J p.1 p.2) - ((x p.1).ofLp p.2 + 16)| ≤ 2 * h
    refine le_trans (le_of_eq ?_) this; congr 1; simp [lat]; /-> ⊢ h * ↑↑(J p.1 p.2) - 16 - (x p.1).ofLp p.2 = h * ↑↑(J p.1 p.2) - ((x p.1).ofLp p.2 + 16) -/ ring
  --> ⊢ ∑ J, M * (54 * (2 * h)) * (54 * (2 * h)) * ∏ p, |β p (J p.1 p.2)| ≤ (M * 108 * 108 * ∏ p, max A B) * h * h
  · rw [← mul_sum, sum_pp fun p n => |β p n|]
    --> ⊢ M * (54 * (2 * h)) * (54 * (2 * h)) * ∏ p, ∑ n, |β p n| ≤ (M * 108 * 108 * ∏ p, max A B) * h * h
    refine (mul_le_mul_of_nonneg_left (prod_le_prod (g := fun _ => max A B) (fun _ _ => by positivity) fun p _ => ?_) (by positivity)).trans_eq (by ring)
    --> p : PP;  x✝ : p ∈ univ  ⊢ ∑ n, |β p n| ≤ max A B
    simp only [β]; split_ifs; /-> h✝ : some p = o  ⊢ ∑ x_1, |deriv bs (((x p.1).ofLp p.2 + 16) / h - ↑↑x_1)| ≤ max A B -/ exacts [le_max_of_le_right (hB _ _), le_max_of_le_left (hA _ _)]
structure Good (d : ℕ) (f : ℝ → ℝ) : Prop where
  s : Sm f
  z : ∀ t, LL d + 0.000001 ≤ |t| → f t = 0
@[irreducible] def hs (n : ℕ) : ℝ := 1 / (n + 4000000)
@[irreducible] def bN (n : ℕ) := 32 * (n + 4000000)
lemma hs_pos (n) : 0 < hs n := by unfold hs; /-> ⊢ 0 < 1 / (↑n + 4000000) -/ positivity
lemma hs_le (n) : hs n ≤ 1/4000000 := by unfold hs; gcongr; /-> ⊢ 4000000 ≤ ↑n + 4000000 -/ simp
def b1 (n : ℕ) (d : Fin 3) (j : ℕ) (t : ℝ) : ℝ := (if |hs n * j - 16| < LL d then 1 else 0) * bs ((t+16)/hs n - j)
lemma b1_good (n d j) : Good d.val (b1 n d j) := by
  have z (t) (ht : LL d + 0.000001 ≤ |t|) : b1 n d j t = 0 := by
    unfold b1; split_ifs with e
    --> e : |hs n * ↑j - 16| < LL ↑d  ⊢ 1 * bs ((t + 16) / hs n - ↑j) = 0
    · rw [bs0, mul_zero]
      --> ⊢ 2 < |(t + 16) / hs n - ↑j|
      have h0 := hs_pos n
      --> h0 : 0 < hs n
      rw [div_sub' h0.ne', abs_div, abs_of_pos h0, lt_div_iff₀ h0, ← sub_sub_eq_add_sub]
      --> ⊢ 2 * hs n < |t - (hs n * ↑j - 16)|
      linarith [abs_sub_abs_le_abs_sub t (hs n * j - 16), hs_le n]
    --> e : ¬|hs n * ↑j - 16| < LL ↑d  ⊢ 0 * bs ((t + 16) / hs n - ↑j) = 0
    · simp
  have := bs_sm.s
  --> this : ContDiff ℝ (↑⊤) bs
  exact ⟨sm_of (by unfold b1; fun_prop) _ fun t h => z t h.le, z⟩
def b3 (n : ℕ) (a : Fin 3 → Fin (bN n)) := sep fun d => b1 n d (a d)
lemma b3_sm (n a) : Sm (b3 n a) := Sm.sep fun _ => (b1_good _ _ _).s
def apx (ψ : Cfg → ℝ) (n : ℕ) := St (b3 n) fun J => ψ (lat (hs n) J)
lemma apx_sm (ψ n) : Sm (apx ψ n) := St_sm (b3_sm n) _
def Out (x : Cfg) := ∃ p : PP, 8 < |x p.1 p.2|
lemma Out.dv {f : Cfg → ℝ} (h : ∀ x, Out x → f x = 0) (v x) (o : Out x) : Dv f v x = 0 := by
  obtain ⟨p, hp⟩ := o
  --> p : PP;  hp : 8 < |(x p.1).ofLp p.2|
  have : f =ᶠ[𝓝 x] fun _ => 0 := (((by fun_prop : Continuous fun x : Cfg => |x p.1 p.2|).tendsto x).eventually_const_lt hp).mono fun y hy => h y ⟨p, hy⟩
  --> this : f =ᶠ[𝓝 x] fun x => 0
  simp [Dv, this.fderiv_eq]
structure Cv (F : ℕ → Cfg → ℝ) (f : Cfg → ℝ) : Prop where
  c : ∀ n, Continuous (F n)
  d : Continuous f
  z : ∀ n x, Out x → F n x = 0
  y : ∀ x, Out x → f x = 0
  b : ∃ M, ∀ n x, ¬Out x → |F n x - f x| ≤ M * hs n
lemma Cv.t {F f} (h : Cv F f) (x) : Tendsto (fun n => F n x) atTop (𝓝 (f x)) := by
  by_cases o : Out x
  --> o : Out x
  · simp [h.z _ x o, h.y x o]
  --> o : ¬Out x
  obtain ⟨M, hM⟩ := h.b
  --> M : ℝ;  hM : ∀ (n : ℕ) (x : Cfg), ¬Out x → |F n x - f x| ≤ M * hs n
  rw [tendsto_iff_norm_sub_tendsto_zero]
  --> ⊢ Tendsto (fun e => ‖F e x - f x‖) atTop (𝓝 0)
  refine squeeze_zero (fun _ => norm_nonneg _) (fun n => hM n x o) ?_
  --> ⊢ Tendsto (fun n => M * hs n) atTop (𝓝 0)
  simp only [hs, mul_one_div]
  --> ⊢ Tendsto (fun n => M / (↑n + 4000000)) atTop (𝓝 0)
  exact tendsto_const_nhds.div_atTop (tendsto_atTop_add_const_right _ _ tendsto_natCast_atTop_atTop)
lemma Cv.bd {F f} (h : Cv F f) : ∃ M, ∀ n x, ¬Out x → |F n x| ≤ |f x| + |M| := by
  obtain ⟨M, hM⟩ := h.b
  --> M : ℝ;  hM : ∀ (n : ℕ) (x : Cfg), ¬Out x → |F n x - f x| ≤ M * hs n
  exact ⟨M, fun n x o => by nlinarith [hM n x o, abs_sub_abs_le_abs_sub (F n x) (f x), hs_le n, hs_pos n, le_abs_self M, abs_nonneg M]⟩
lemma Cv.int {F f G g} (h : Cv F f) (k : Cv G g) {V : Cfg → ℝ} (hV : Continuous V) :
    Tendsto (fun n => ∫ x, V x * (F n x * G n x)) atTop (𝓝 (∫ x, V x * (f x * g x))) := by
  obtain ⟨A, hA⟩ := h.bd; obtain ⟨B, hB⟩ := k.bd
  --> A : ℝ;  hA : ∀ (n : ℕ) (x : Cfg), ¬Out x → |F n x| ≤ |f x| + |A|;  B : ℝ
  --> hB : ∀ (n : ℕ) (x : Cfg), ¬Out x → |G n x| ≤ |g x| + |B|
  have := h.d; have := k.d
  --> this✝ : Continuous f;  this : Continuous g
  refine tendsto_integral_of_dominated_convergence ((Metric.closedBall (0:Cfg) (54*8)).indicator fun x => |V x| * ((|f x| + |A|) * (|g x| + |B|)))
    (fun n => (hV.mul ((h.c n).mul (k.c n))).aestronglyMeasurable) ?_ (fun n => .of_forall fun x => ?_) (.of_forall fun x => ((h.t x).mul (k.t x)).const_mul _)
  --> ⊢ Integrable ((Metric.closedBall 0 (54 * 8)).indicator fun x => |V x| * ((|f x| + |A|) * (|g x| + |B|))) volume
  · exact (ContinuousOn.integrableOn_compact (isCompact_closedBall _ _) (Continuous.continuousOn (by fun_prop))).integrable_indicator measurableSet_closedBall
  --> n : ℕ;  x : Cfg
  --> ⊢ ‖V x * (F n x * G n x)‖ ≤ (Metric.closedBall 0 (54 * 8)).indicator (fun x => |V x| * ((|f x| + |A|) * (|g x| + |B|))) x
  by_cases o : Out x
  --> o : Out x
  · simp only [h.z n x o, zero_mul, mul_zero, norm_zero]; /-> ⊢ 0 ≤ (Metric.closedBall 0 (54 * 8)).indicator (fun x => |V x| * ((|f x| + |A|) * (|g x| + |B|))) x -/ exact Set.indicator_nonneg (fun _ _ => by positivity) _
  --> o : ¬Out x
  rw [Set.indicator_of_mem (mem_closedBall_zero_iff.2 (cfg_norm fun p => not_lt.1 fun c => o ⟨p, c⟩))]
  --> ⊢ ‖V x * (F n x * G n x)‖ ≤ |V x| * ((|f x| + |A|) * (|g x| + |B|))
  simp only [Real.norm_eq_abs, abs_mul]; gcongr; /-> ⊢ |F n x| ≤ |f x| + |A| -/ exacts [hA n x o, hB n x o]
lemma apx_cv {up ψ} (H : (Sys up).IsState ψ) : Cv (apx ψ) ψ ∧ ∀ i k, Cv (fun n => Dv (apx ψ n) (eN i k)) (Dv ψ (eN i k)) := by
  have h : Sm ψ := ⟨H.1, H.2.1⟩
  have r (x) (z : ψ x ≠ 0) (i) := (mem_reg _).1 (H.2.2.1.2 x z i)
  --> r : ∀ (x : Fin 18 → Space), ψ x ≠ 0 → ∀ (i : Fin 18) (d : Fin 3), |(x i).ofLp d| < LL ↑d
  have y (x) (o : Out x) : ψ x = 0 := by
    obtain ⟨p, hp⟩ := o; by_contra c; /-> p : PP;  hp : 8 < |(x p.1).ofLp p.2|;  c : ¬ψ x = 0  ⊢ False -/ linarith [r x c p.1 p.2, LL_le p.2]
  have z (n x) (o : Out x) : apx ψ n x = 0 := by
    obtain ⟨p, hp⟩ := o
    --> p : PP;  hp : 8 < |(x p.1).ofLp p.2|
    exact sum_eq_zero fun J _ => mul_eq_zero_of_right _ (prod_eq_zero (mem_univ p.1) (prod_eq_zero (f := fun d => b1 n d (J p.1 d) (x p.1 d)) (mem_univ p.2) ((b1_good _ _ _).z _ (by linarith [LL_le p.2]))))
  obtain ⟨M, hM⟩ := qi h
  --> M : ℝ
  --> hM : ∀ (N : ℕ) (h : ℝ) (x : Cfg) (o : Option PP), 0 < h → (∀ (p : PP), ((x p.1).ofLp p.2 + 16) / h ∈ Set.Ioo 1 (↑N - 1)) → |∑ J, ψ (lat h J) * ∏ p, (if some p = o then deriv bs else bs) (((x p.1).ofLp p.2 + 16) / h - ↑↑(J p.1 p.2)) - o.elim (ψ x) fun p => h * Dv ψ (eN p.1 p.2) x| ≤ M * h * h
  have Q (n x o) (c : ¬Out x) := hM (bN n) (hs n) x o (hs_pos n) fun p => by
    --> n : ℕ;  x : Cfg;  o : Option PP;  c : ¬Out x;  p : PP
    --> ⊢ ((x p.1).ofLp p.2 + 16) / hs n ∈ Set.Ioo 1 (↑(bN n) - 1)
    have := abs_le.1 (not_lt.1 fun e => c ⟨p, e⟩)
    --> this : -8 ≤ (x p.1).ofLp p.2 ∧ (x p.1).ofLp p.2 ≤ 8
    have n0 : (0:ℝ) ≤ n := n.cast_nonneg
    simp only [hs, bN, one_div, div_inv_eq_mul]; push_cast; /-> ⊢ ((x p.1).ofLp p.2 + 16) * (↑n + 4000000) ∈ Set.Ioo 1 (32 * (↑n + 4000000) - 1) -/ constructor <;> nlinarith
  --> Q : ∀ (n : ℕ) (x : Cfg) (o : Option PP), ¬Out x → |∑ J, ψ (lat (hs n) J) * ∏ p, (if some p = o then deriv bs else bs) (((x p.1).ofLp p.2 + 16) / hs n - ↑↑(J p.1 p.2)) - o.elim (ψ x) fun p => hs n * Dv ψ (eN p.1 p.2) x| ≤ M * hs n * hs n
  have B (n) (J : Fin 18 → Fin 3 → Fin (bN n)) (c : ψ (lat (hs n) J) ≠ 0) (i d) : b1 n d (J i d) = fun t => bs ((t+16)/hs n - (J i d).val) := by
    ext t; rw [b1, if_pos, one_mul]; /-> t : ℝ  ⊢ |hs n * ↑↑(J i d) - 16| < LL ↑d -/ exact r _ c i d
  refine ⟨⟨fun n => (apx_sm _ _).c, h.c, z, y, |M|, fun n x c => ?_⟩, fun i k => ⟨fun n => ((apx_sm _ _).dv _).c, (h.dv _).c, fun n => Out.dv (z n) _, Out.dv y _, M, fun n x c => ?_⟩⟩
  --> n : ℕ;  x : Cfg;  c : ¬Out x  ⊢ |apx ψ n x - ψ x| ≤ |M| * hs n
  · refine le_trans (le_of_eq ?_) ((Q n x none c).trans (mul_le_mul_of_nonneg_right (by nlinarith [hs_le n, hs_pos n, le_abs_self M, abs_nonneg M]) (hs_pos n).le))
    --> ⊢ |apx ψ n x - ψ x| = |∑ J, ψ (lat (hs n) J) * ∏ p, (if some p = none then deriv bs else bs) (((x p.1).ofLp p.2 + 16) / hs n - ↑↑(J p.1 p.2)) - none.elim (ψ x) fun p => hs n * Dv ψ (eN p.1 p.2) x|
    refine congrArg (fun t => |t - ψ x|) ?_; sc J _
    --> J : Fin 18 → Fin 3 → Fin (bN n);  x✝ : J ∈ univ
    --> ⊢ (fun J => ψ (lat (hs n) J)) J * ∏ i, b3 n (J i) (x i) = …
    by_cases e : ψ (lat (hs n) J) = 0
    --> e : ψ (lat (hs n) J) = 0
    · simp only [e, zero_mul]
    --> e : ¬ψ (lat (hs n) J) = 0
    simp only [b3, sep, B n J e, Fintype.prod_prod_type, reduceCtorEq, if_false]
  --> i : Fin 18;  k : Fin 3;  n : ℕ;  x : Cfg;  c : ¬Out x
  --> ⊢ |Dv (apx ψ n) (eN i k) x - Dv ψ (eN i k) x| ≤ M * hs n
  · refine le_of_mul_le_mul_right (le_trans (le_of_eq ?_) (Q n x (some (i,k)) c)) (hs_pos n)
    --> ⊢ … * hs n = |∑ J, ψ (lat (hs n) J) * ∏ p, (if some p = some (i, k) then deriv bs else bs) (((x p.1).ofLp p.2 + 16) / hs n - ↑↑(J p.1 p.2)) - (some (i, k)).elim (ψ x) fun p => hs n * Dv ψ (eN p.1 p.2) x|
    rw [show ∀ a, |a| * hs n = |hs n * a| from fun a => by rw [abs_mul, abs_of_pos (hs_pos n), mul_comm], mul_sub]
    --> ⊢ |hs n * Dv (apx ψ n) (eN i k) x - hs n * Dv ψ (eN i k) x| = …
    refine congrArg (fun t => |t - hs n * Dv ψ (eN i k) x|) ?_
    --> ⊢ hs n * Dv (apx ψ n) (eN i k) x = …
    rw [apx, St_dv (b3_sm n), mul_sum]; sc J _
    --> J : Fin 18 → Fin 3 → Fin (bN n);  x✝ : J ∈ univ
    --> ⊢ hs n * (ψ (lat (hs n) J) * ∏ j, if j = i then Dv (b3 n (J j)) (e3 k) (x j) else b3 n (J j) (x j)) = …
    by_cases e : ψ (lat (hs n) J) = 0
    --> e : ψ (lat (hs n) J) = 0
    · simp only [e, zero_mul, mul_zero]
    --> e : ¬ψ (lat (hs n) J) = 0
    rw [mul_left_comm]; congr 1
    --> ⊢ (hs n * ∏ j, if j = i then Dv (b3 n (J j)) (e3 k) (x j) else b3 n (J j) (x j)) = ∏ p, (if some p = some (i, k) then deriv bs else bs) (((x p.1).ofLp p.2 + 16) / hs n - ↑↑(J p.1 p.2))
    have D (j t) : deriv (fun t => bs ((t+16)/hs n - j)) t = deriv bs ((t+16)/hs n - j) * (1/hs n) :=
      ((bs_sm.d _).hasDerivAt.comp t ((((hasDerivAt_id' t).add_const 16).div_const _).sub_const j)).deriv
    trans (∏ p : PP, if p = (i,k) then hs n else 1) * ∏ p : PP, (if p = (i,k) then deriv (b1 n p.2 (J p.1 p.2)) else b1 n p.2 (J p.1 p.2)) (x p.1 p.2)
    --> ⊢ … = (∏ p, if p = (i, k) then hs n else 1) * ∏ p, (if p = (i, k) then deriv (b1 n p.2 ↑(J p.1 p.2)) else b1 n p.2 ↑(J p.1 p.2)) ((x p.1).ofLp p.2)
    · rw [prod_ite_eq', if_pos (mem_univ _), Fintype.prod_prod_type]; congr 1
      --> ⊢ (∏ j, …) = ∏ x_1, ∏ y, (if (x_1, y) = (i, k) then deriv (b1 n (x_1, y).2 ↑(J (x_1, y).1 (x_1, y).2)) else b1 n (x_1, y).2 ↑(J (x_1, y).1 (x_1, y).2)) ((x (x_1, y).1).ofLp (x_1, y).2)
      refine prod_congr rfl fun j _ => ?_
      --> j : Fin 18;  x✝ : j ∈ univ
      --> ⊢ (if j = i then Dv (b3 n (J j)) (e3 k) (x j) else b3 n (J j) (x j)) = ∏ y, (if (j, y) = (i, k) then deriv (b1 n (j, y).2 ↑(J (j, y).1 (j, y).2)) else b1 n (j, y).2 ↑(J (j, y).1 (j, y).2)) ((x (j, y).1).ofLp (j, y).2)
      rw [b3, Dv_sep fun _ => (b1_good _ _ _).s]; /-> ⊢ (if j = i then sep (fun d => if d = k then deriv (b1 n d ↑(J j d)) else b1 n d ↑(J j d)) (x j) else sep (fun d => b1 n d ↑(J j d)) (x j)) = … -/ by_cases q : j = i <;> simp [q, sep]
    --> ⊢ (∏ p, if p = (i, k) then hs n else 1) * ∏ p, (if p = (i, k) then deriv (b1 n p.2 ↑(J p.1 p.2)) else b1 n p.2 ↑(J p.1 p.2)) ((x p.1).ofLp p.2) = …
    · rw [← prod_mul_distrib]; refine prod_congr rfl fun p _ => ?_
      --> p : PP;  x✝ : p ∈ univ  ⊢ (if p = (i, k) then hs n else 1) * … = …
      have := hs_pos n
      --> this : 0 < hs n
      simp only [B n J e, Option.some.injEq]; split_ifs
      --> h✝ : p = (i, k)
      --> ⊢ hs n * deriv (fun t => bs ((t + 16) / hs n - ↑↑(J p.1 p.2))) ((x p.1).ofLp p.2) = deriv bs …
      · rw [D]; /-> ⊢ hs n * (… * (1 / hs n)) = deriv bs (((x p.1).ofLp p.2 + 16) / hs n - ↑↑(J p.1 p.2)) -/ field_simp
      --> h✝ : ¬p = (i, k)  ⊢ 1 * (fun t => bs ((t + 16) / hs n - ↑↑(J p.1 p.2))) ((x p.1).ofLp p.2) = bs …
      · simp
lemma apx_en {up ψ} (H : (Sys up).IsState ψ) (c) {V} (hV : Continuous V) : Tendsto (fun n => En c V (apx ψ n)) atTop (𝓝 (En c V ψ)) := by
  obtain ⟨a, b⟩ := apx_cv H
  --> a : Cv (apx ψ) ψ;  b : ∀ (i : Fin 18) (k : Fin 3), Cv (fun n => Dv (apx ψ n) (eN i k)) (Dv ψ (eN i k))
  simp only [En, KE, sq]
  --> ⊢ Tendsto (fun n => (c * ∑ i, ∑ x, ∫ (x_1 : Cfg), Dv (apx ψ n) (eN i x) x_1 * Dv (apx ψ n) (eN i x) x_1) + ∫ (x : Cfg), V x * (apx ψ n x * apx ψ n x)) atTop (𝓝 ((c * ∑ i, ∑ x, ∫ (x_1 : Cfg), Dv ψ (eN i x) x_1 * Dv ψ (eN i x) x_1) + ∫ (x : Cfg), V x * (ψ x * ψ x)))
  exact ((tendsto_finset_sum _ fun i _ => tendsto_finset_sum _ fun k _ => by simpa using (b i k).int (b i k) (V := fun _ => 1) continuous_const).const_mul c).add (a.int a hV)
lemma apx_ip {up ψ χ} (H : (Sys up).IsState ψ) (K : (Sys up).IsState χ) : Tendsto (fun n => ∫ x, apx ψ n x * apx χ n x) atTop (𝓝 (∫ x, ψ x * χ x)) := by
  simpa using (apx_cv H).1.int (apx_cv K).1 (V := fun _ => 1) continuous_const
lemma apx_pc {up ψ} (H : (Sys up).IsState ψ) (n) : PC up fun J : Fin 18 → Fin 3 → Fin (bN n) => ψ (lat (hs n) J) :=
  fun i j a b J => H.2.2.1.1 i j a b (lat (hs n) J)

end

end
section
open MeasureTheory Finset Filter Topology
noncomputable section
/-! Counting fermion states. -/
def es {ι} (s : Finset ι) (x : ι → ℝ) (k : ℕ) : ℝ := ∑ t ∈ s.powersetCard k, ∏ i ∈ t, x i
@[simp] lemma es0 {ι} (s : Finset ι) (x) : es s x 0 = 1 := by simp [es]
@[simp] lemma es_empty {ι} (x : ι → ℝ) (k) : es ∅ x (k+1) = 0 := by rw [es, powersetCard_eq_empty.2 (by simp)]; /-> ⊢ ∑ t ∈ ∅, ∏ i ∈ t, x i = 0 -/ rfl
lemma es_ins {ι} [DecidableEq ι] {s : Finset ι} {a} (h : a ∉ s) (x k) : es (insert a s) x (k+1) = es s x (k+1) + x a * es s x k := by
  have n {k t} (ht : t ∈ s.powersetCard k) : a ∉ t := fun c => h ((mem_powersetCard.1 ht).1 c)
  rw [es, powersetCard_succ_insert h, sum_union, sum_image, es, es, mul_sum]
  --> ⊢ ∑ x_1 ∈ powersetCard k.succ s, ∏ i ∈ x_1, x i + ∑ x_1 ∈ powersetCard k s, ∏ i ∈ insert a x_1, x i = ∑ t ∈ powersetCard (k + 1) s, ∏ i ∈ t, x i + ∑ i ∈ powersetCard k s, x a * ∏ i ∈ i, x i
  · congr 1; sc t ht; /-> t : Finset ι;  ht : t ∈ powersetCard k s  ⊢ ∏ i ∈ insert a t, x i = x a * ∏ i ∈ t, x i -/ exact prod_insert (n ht)
  --> ⊢ Set.InjOn (insert a) ↑(powersetCard k s)
  · intro t ht u hu e; rw [← erase_insert (n ht), ← erase_insert (n hu)]; /-> t : Finset ι;  ht : t ∈ ↑(powersetCard k s);  u : Finset ι;  hu : u ∈ ↑(powersetCard k s);  e : insert a t = insert a u  ⊢ (insert a t).erase a = (insert a u).erase a -/ exact congrArg (·.erase a) e
  --> ⊢ Disjoint (powersetCard k.succ s) (image (insert a) (powersetCard k s))
  · rw [disjoint_left]; intro t ht c; obtain ⟨u, _, rfl⟩ := mem_image.1 c; /-> u : Finset ι;  left✝ : u ∈ powersetCard k s;  ht : insert a u ∈ powersetCard k.succ s;  c : insert a u ∈ image (insert a) (powersetCard k s)  ⊢ False -/ exact n ht (mem_insert_self _ _)
lemma es_nn {ι} (s : Finset ι) {x : ι → ℝ} (h : ∀ i ∈ s, 0 ≤ x i) (k) : 0 ≤ es s x k :=
  sum_nonneg fun t ht => prod_nonneg fun i hi => h i ((mem_powersetCard.1 ht).1 hi)
lemma es_mono {ι} (s : Finset ι) {x y : ι → ℝ} (h : ∀ i, 0 ≤ x i) (l : ∀ i ∈ s, x i ≤ y i) (k) : es s x k ≤ es s y k :=
  sum_le_sum fun t ht => prod_le_prod (fun i _ => h i) fun i hi => l i ((mem_powersetCard.1 ht).1 hi)
lemma es_un {ι} [DecidableEq ι] (s t : Finset ι) (h : Disjoint s t) (x k) : es (s ∪ t) x k = ∑ i ∈ range (k+1), es s x i * es t x (k-i) := by
  induction s using Finset.induction generalizing k with
  --> h : Disjoint ∅ t  ⊢ es (∅ ∪ t) x k = ∑ i ∈ range (k + 1), es ∅ x i * es t x (k - i)
  | empty => simp [sum_range_succ']
  | insert a s ha ih =>
    --> a : ι;  ha : a ∉ s
    --> ih : Disjoint s t → ∀ (k : ℕ), es (s ∪ t) x k = ∑ i ∈ range (k + 1), es s x i * es t x (k - i)
    --> h : Disjoint (insert a s) t
    --> ⊢ es (insert a s ∪ t) x k = ∑ i ∈ range (k + 1), es (insert a s) x i * es t x (k - i)
    rw [disjoint_insert_left] at h
    --> h : a ∉ t ∧ Disjoint s t
    cases k with
    --> ⊢ es (insert a s ∪ t) x 0 = ∑ i ∈ range (0 + 1), es (insert a s) x i * es t x (0 - i)
    | zero => simp
    | succ k =>
      --> ⊢ es (insert a s ∪ t) x (k + 1) = ∑ i ∈ range (k + 1 + 1), es (insert a s) x i * es t x (k + 1 - i)
      rw [insert_union, es_ins (by simp [ha, h.1]), ih h.2, ih h.2, sum_range_succ' _ (k+1), sum_range_succ' _ (k+1)]
      --> ⊢ ∑ k_1 ∈ range (k + 1), es s x (k_1 + 1) * es t x (k + 1 - (k_1 + 1)) + es s x 0 * es t x (k + 1 - 0) + x a * ∑ i ∈ range (k + 1), es s x i * es t x (k - i) = ∑ k_1 ∈ range (k + 1), es (insert a s) x (k_1 + 1) * es t x (k + 1 - (k_1 + 1)) + es (insert a s) x 0 * es t x (k + 1 - 0)
      simp [es_ins ha, add_mul, sum_add_distrib, mul_sum, mul_assoc]; /-> ⊢ ∑ x_1 ∈ range (k + 1), es s x (x_1 + 1) * es t x (k - x_1) + es t x (k + 1) + ∑ i ∈ range (k + 1), x a * (es s x i * es t x (k - i)) = ∑ x_1 ∈ range (k + 1), es s x (x_1 + 1) * es t x (k - x_1) + ∑ x_1 ∈ range (k + 1), x a * (es s x x_1 * es t x (k - x_1)) + es t x (k + 1) -/ ring
lemma es_pow {ι} [DecidableEq ι] (s : Finset ι) {x : ι → ℝ} (h : ∀ i, 0 ≤ x i) (k) : es s x k ≤ (∑ i ∈ s, x i)^k := by
  induction s using Finset.induction generalizing k with
  --> ⊢ es ∅ x k ≤ (∑ i ∈ ∅, x i) ^ k
  | empty => cases k <;> simp
  | insert a s ha ih =>
    --> a : ι;  ha : a ∉ s;  ih : ∀ (k : ℕ), es s x k ≤ (∑ i ∈ s, x i) ^ k
    --> ⊢ es (insert a s) x k ≤ (∑ i ∈ insert a s, x i) ^ k
    cases k with
    --> ⊢ es (insert a s) x 0 ≤ (∑ i ∈ insert a s, x i) ^ 0
    | zero => simp
    | succ k =>
      --> ⊢ es (insert a s) x (k + 1) ≤ (∑ i ∈ insert a s, x i) ^ (k + 1)
      rw [es_ins ha, sum_insert ha, pow_succ]
      --> ⊢ es s x (k + 1) + x a * es s x k ≤ (x a + ∑ x_1 ∈ s, x x_1) ^ k * (x a + ∑ x_1 ∈ s, x x_1)
      have p := sum_nonneg (s := s) fun i _ => h i
      --> p : 0 ≤ ∑ i ∈ s, x i
      have q := pow_le_pow_left₀ p (le_add_of_nonneg_left (h a)) k
      --> q : (∑ i ∈ s, x i) ^ k ≤ (x a + ∑ i ∈ s, x i) ^ k
      have := ih (k+1); rw [pow_succ] at this; /-> this : es s x (k + 1) ≤ (∑ i ∈ s, x i) ^ k * ∑ i ∈ s, x i -/ nlinarith [ih k, h a]
lemma es_img {ι κ} [DecidableEq κ] (s : Finset ι) (f : ι → κ) (h : Set.InjOn f s) (x k) : es (s.image f) x k = es s (fun i => x (f i)) k := by
  simp only [es, powersetCard_eq_filter, powerset_image, sum_filter]
  --> ⊢ (∑ a ∈ image (fun x => image f x) s.powerset, if #a = k then ∏ i ∈ a, x i else 0) = ∑ a ∈ s.powerset, if #a = k then ∏ x_1 ∈ a, x (f x_1) else 0
  rw [sum_image (image_injOn_powerset_of_injOn h)]; sc t ht
  --> t : Finset ι;  ht : t ∈ s.powerset
  --> ⊢ (if #(image f t) = k then ∏ i ∈ image f t, x i else 0) = if #t = k then ∏ x_1 ∈ t, x (f x_1) else 0
  have := h.mono (mem_powerset.1 ht)
  --> this : Set.InjOn f ↑t
  rw [card_image_of_injOn this, prod_image this]
lemma es_rec (F : ℕ → ℕ → ℝ) (x : ℕ → ℝ) (h : ∀ j k, F j k = if k = 0 then 1 else if j = 0 then 0 else F (j-1) k + x (j-1) * F (j-1) (k-1)) (j k) : F j k = es (range j) x k := by
  induction j generalizing k with
  --> ⊢ F 0 k = es (range 0) x k
  | zero => rw [h]; /-> ⊢ (if k = 0 then 1 else if 0 = 0 then 0 else F (0 - 1) k + x (0 - 1) * F (0 - 1) (k - 1)) = es (range 0) x k -/ cases k <;> simp
  --> ih : ∀ (k : ℕ), F j k = es (range j) x k  ⊢ F (j + 1) k = es (range (j + 1)) x k
  | succ j ih => rw [h]; /-> ⊢ (if k = 0 then 1 else if j + 1 = 0 then 0 else F (j + 1 - 1) k + x (j + 1 - 1) * F (j + 1 - 1) (k - 1)) = es (range (j + 1)) x k -/ cases k <;> simp [range_add_one, es_ins, ih]
lemma jensen {ι} (s : Finset ι) (p E : ι → ℝ) (h : ∀ i ∈ s, 0 ≤ p i) (t : ℝ) :
    Real.exp t * ((1 - t) * ∑ i ∈ s, p i + ∑ i ∈ s, p i * E i) ≤ ∑ i ∈ s, p i * Real.exp (E i) := by
  rw [mul_sum, ← sum_add_distrib, mul_sum]; sl i hi
  --> i : ι;  hi : i ∈ s  ⊢ Real.exp t * ((1 - t) * p i + p i * E i) ≤ p i * Real.exp (E i)
  have := mul_le_mul_of_nonneg_left (Real.add_one_le_exp (E i - t)) (Real.exp_pos t).le
  --> this : Real.exp t * (E i - t + 1) ≤ Real.exp t * Real.exp (E i - t)
  rw [← Real.exp_add, add_sub_cancel] at this; /-> this : Real.exp t * (E i - t + 1) ≤ Real.exp (E i) -/ nlinarith [h i hi]
def Sp (up : ℕ) (b : Bool) : Finset (Fin 18) := {i | decide (i.val < up) = b}
lemma Sp_card : ∀ up < 19, (Sp up true).card = up ∧ (Sp up false).card = 18 - up := by decide
lemma Sp_sum (up) (f : Fin 18 → ℝ) : ∑ i, f i = ∑ i ∈ Sp up true, f i + ∑ i ∈ Sp up false, f i := by
  simp only [Sp, decide_eq_true_eq, decide_eq_false_iff_not]; /-> ⊢ ∑ i, f i = ∑ i with ↑i < up, f i + ∑ i with ¬↑i < up, f i -/ rw [sum_filter_add_sum_filter_not]
lemma Sp_iff {up b i j} (h : i ∈ Sp up b) (k : j ∈ Sp up b) : i.val < up ↔ j.val < up := by
  simp only [Sp, mem_filter] at h k; /-> h : i ∈ univ ∧ decide (↑i < up) = b;  k : j ∈ univ ∧ decide (↑j < up) = b -/ exact decide_eq_decide.1 (h.2.trans k.2.symm)
section
variable {ι : Type} [Fintype ι] [DecidableEq ι] {up : ℕ} {C : (Fin 18 → ι) → ℝ}
lemma PC.inj (h : PC up C) {I} (z : C I ≠ 0) (b) : Set.InjOn I (Sp up b) := by
  intro i hi j hj e; by_contra n
  --> i : Fin 18;  hi : i ∈ ↑(Sp up b);  j : Fin 18;  hj : j ∈ ↑(Sp up b);  e : I i = I j;  n : ¬i = j
  --> ⊢ False
  have := h i j n (Sp_iff hi hj) I
  --> this : C (I ∘ ⇑(Equiv.swap i j)) = -C I
  rw [show I ∘ Equiv.swap i j = I from funext (Equiv.apply_swap_eq_self e)] at this; /-> this : C I = -C I -/ exact z (by linarith)
lemma PC.same (h : PC up C) (I J) (z : ∀ b, Set.InjOn I (Sp up b)) (e : ∀ b, (Sp up b).image I = (Sp up b).image J) : C J^2 = C I ^2 := by
  suffices ∀ s : Finset (Fin 18), ∃ K, C K^2 = C J^2 ∧ (∀ i ∈ s, K i = I i) ∧ ∀ b, ∀ i ∈ Sp up b, ∃ j ∈ Sp up b, K j = I i by
    --> this : ∀ (s : Finset (Fin 18)), ∃ K, C K ^ 2 = C J ^ 2 ∧ (∀ i ∈ s, K i = I i) ∧ ∀ (b : Bool), ∀ i ∈ Sp up b, ∃ j ∈ Sp up b, K j = I i
    obtain ⟨K, a, b, _⟩ := this univ; /-> K : Fin 18 → ι;  a : C K ^ 2 = C J ^ 2;  b : ∀ i ∈ univ, K i = I i;  right✝ : ∀ (b : Bool), ∀ i ∈ Sp up b, ∃ j ∈ Sp up b, K j = I i -/ rw [← a, funext fun i => b i (mem_univ _)]
  intro s; induction s using Finset.induction with
  --> ⊢ ∃ K, C K ^ 2 = C J ^ 2 ∧ (∀ i ∈ ∅, K i = I i) ∧ ∀ (b : Bool), ∀ i ∈ Sp up b, ∃ j ∈ Sp up b, K j = I i
  | empty => exact ⟨J, rfl, by simp, fun b i hi => mem_image.1 (e b ▸ mem_image_of_mem I hi)⟩
  | insert i s hi ih =>
    --> i : Fin 18;  s : Finset (Fin 18);  hi : i ∉ s
    --> ih : ∃ K, C K ^ 2 = C J ^ 2 ∧ (∀ i ∈ s, K i = I i) ∧ ∀ (b : Bool), ∀ i ∈ Sp up b, ∃ j ∈ Sp up b, K j = I i
    --> ⊢ ∃ K, C K ^ 2 = C J ^ 2 ∧ (∀ i_1 ∈ insert i s, K i_1 = I i_1) ∧ …
    obtain ⟨K, a, b, c⟩ := ih
    --> K : Fin 18 → ι;  a : C K ^ 2 = C J ^ 2;  b : ∀ i ∈ s, K i = I i
    --> c : ∀ (b : Bool), ∀ i ∈ Sp up b, ∃ j ∈ Sp up b, K j = I i
    have m : i ∈ Sp up (decide (i.val < up)) := by simp [Sp]
    obtain ⟨j, hj, q⟩ := c _ i m
    --> j : Fin 18;  hj : j ∈ Sp up (decide (↑i < up));  q : K j = I i
    have sp := Sp_iff m hj
    --> sp : ↑i < up ↔ ↑j < up
    refine ⟨K ∘ Equiv.swap i j, ?_, fun k hk => ?_, fun t k hk => ?_⟩
    --> ⊢ C (K ∘ ⇑(Equiv.swap i j)) ^ 2 = C J ^ 2
    · by_cases n : i = j
      --> n : i = j
      · simpa [n]
      --> n : ¬i = j
      · rwa [h i j n sp, neg_sq]
    --> k : Fin 18;  hk : k ∈ insert i s  ⊢ (K ∘ ⇑(Equiv.swap i j)) k = I k
    · rcases mem_insert.1 hk with rfl | hk
      --> hi : k ∉ s;  m : k ∈ Sp up (decide (↑k < up));  hj : j ∈ Sp up (decide (↑k < up));  q : K j = I k
      --> sp : ↑k < up ↔ ↑j < up;  hk : k ∈ insert k s  ⊢ (K ∘ ⇑(Equiv.swap k j)) k = I k
      · simpa
      --> hk : k ∈ s
      rw [Function.comp, Equiv.swap_apply_of_ne_of_ne (ne_of_mem_of_not_mem hk hi), b k hk]
      --> ⊢ k ≠ j
      rintro rfl; /-> hj : k ∈ Sp up (decide (↑i < up));  q : K k = I i;  sp : ↑i < up ↔ ↑k < up  ⊢ False -/ exact hi (z _ hj m ((b _ hk).symm.trans q) ▸ hk)
    --> t : Bool;  k : Fin 18;  hk : k ∈ Sp up t  ⊢ ∃ j_1 ∈ Sp up t, (K ∘ ⇑(Equiv.swap i j)) j_1 = I k
    · obtain ⟨l, hl, r⟩ := c t k hk
      --> l : Fin 18;  hl : l ∈ Sp up t;  r : K l = I k
      refine ⟨Equiv.swap i j l, ?_, by simpa⟩
      --> ⊢ (Equiv.swap i j) l ∈ Sp up t
      simp only [Sp, mem_filter, mem_univ, true_and] at hl ⊢; rw [← hl, decide_eq_decide, Equiv.swap_apply_def]; /-> hl : decide (↑l < up) = t  ⊢ ↑(if l = i then j else if l = j then i else l) < up ↔ ↑l < up -/ split_ifs <;> subst_vars <;> tauto
lemma count {n} (hu : up < 19) (C : Fin n → (Fin 18 → ι) → ℝ) (h : ∀ a, PC up (C a)) (e : ι → ℝ) (L : ℝ) (L0 : 0 ≤ L)
    (G : ∀ t : Fin n → ℝ, ∑ I, (∑ a, t a * C a I)^2 ≤ L * ∑ a, t a^2) :
    ∑ a, ∑ I, C a I ^2 * Real.exp (∑ i, e (I i)) ≤ L * (es univ (fun i => Real.exp (e i)) up * es univ (fun i => Real.exp (e i)) (18-up)) := by
  classical
  let S : Finset (Fin 18 → ι) := {I | ∀ b, Set.InjOn I (Sp up b)}
  have hS {I} : I ∈ S ↔ ∀ b, Set.InjOn I (Sp up b) := by simp only [S, mem_filter, mem_univ, true_and]
  let g (I : Fin 18 → ι) := ((Sp up true).image I, (Sp up false).image I)
  rw [sum_comm, ← sum_subset (subset_univ S) fun I _ hI => sum_eq_zero fun a _ => by
    --> I : Fin 18 → ι;  x✝¹ : I ∈ univ;  hI : I ∉ S;  a : Fin n;  x✝ : a ∈ univ
    --> ⊢ C a I ^ 2 * Real.exp (∑ i, e (I i)) = 0
    rw [not_not.1 (mt (h a).inj (mt hS.2 hI))]; /-> ⊢ 0 ^ 2 * Real.exp (∑ i, e (I i)) = 0 -/ simp]
  --> ⊢ ∑ x ∈ S, ∑ x_1, C x_1 x ^ 2 * Real.exp (∑ i, e (x i)) ≤ …
  rw [es, es, ss, ← sum_product' (powersetCard up univ), mul_sum, ← sum_fiberwise_of_maps_to (g := g) (t := powersetCard up univ ×ˢ powersetCard (18-up) univ) fun I hI => by
    --> I : Fin 18 → ι;  hI : I ∈ S  ⊢ g I ∈ powersetCard up univ ×ˢ powersetCard (18 - up) univ
    simp [g, card_image_of_injOn (hS.1 hI _), Sp_card up hu]]
  --> ⊢ ∑ j ∈ powersetCard up univ ×ˢ powersetCard (18 - up) univ, ∑ i ∈ S with g i = j, ∑ x, C x i ^ 2 * Real.exp (∑ i_1, e (i i_1)) ≤ ∑ i ∈ powersetCard up univ ×ˢ powersetCard (18 - up) univ, L * ((∏ i ∈ i.1, Real.exp (e i)) * ∏ i ∈ i.2, Real.exp (e i))
  sl p _
  --> p : Finset ι × Finset ι;  x✝ : p ∈ powersetCard up univ ×ˢ powersetCard (18 - up) univ
  --> ⊢ ∑ i ∈ S with g i = p, … ≤ L * ((∏ i ∈ p.1, Real.exp (e i)) * ∏ i ∈ p.2, Real.exp (e i))
  set F := S.filter fun I => g I = p
  --> ⊢ ∑ i ∈ F, … ≤ …
  rcases F.eq_empty_or_nonempty with z | ⟨I, hI⟩
  --> z : F = ∅
  · rw [z, sum_empty]; /-> ⊢ 0 ≤ L * ((∏ i ∈ p.1, Real.exp (e i)) * ∏ i ∈ p.2, Real.exp (e i)) -/ positivity
  --> I : Fin 18 → ι;  hI : I ∈ F
  obtain ⟨i1, i2⟩ := mem_filter.1 hI
  --> i1 : I ∈ S;  i2 : g I = p
  have sm {D : (Fin 18 → ι) → ℝ} (hD : PC up D) (J) (hJ : J ∈ F) : D J^2 = D I ^2 := hD.same I J (hS.1 i1) fun b => by
    --> D : (Fin 18 → ι) → ℝ;  hD : PC up D;  J : Fin 18 → ι;  hJ : J ∈ F;  b : Bool
    --> ⊢ image I (Sp up b) = image J (Sp up b)
    have := Prod.ext_iff.1 (i2.trans (mem_filter.1 hJ).2.symm); cases b; /-> this : (g I).1 = (g J).1 ∧ (g I).2 = (g J).2  ⊢ image I (Sp up false) = image J (Sp up false) -/ exacts [this.2, this.1]
  have : ∑ J ∈ F, ∑ a, C a I ^2 ≤ L := by
    have := (sum_le_univ_sum_of_nonneg (s := F) fun _ => sq_nonneg _).trans (G fun a => C a I)
    --> this : ∑ x ∈ F, (∑ a, C a I * C a x) ^ 2 ≤ L * ∑ a, C a I ^ 2
    rw [sum_congr rfl (sm (D := fun J => ∑ a, C a I * C a J) fun i j n e J => by simp [h _ i j n e])] at this
    --> this : ∑ x ∈ F, (∑ a, C a I * C a I) ^ 2 ≤ L * ∑ a, C a I ^ 2
    simp only [← sq, sum_const, nsmul_eq_mul] at this ⊢
    --> this : ↑(#F) * (∑ x, C x I ^ 2) ^ 2 ≤ L * ∑ x, C x I ^ 2  ⊢ ↑(#F) * ∑ a, C a I ^ 2 ≤ L
    rcases (show 0 ≤ ∑ a, C a I ^2 by positivity).eq_or_lt with z | z
    --> z : 0 = ∑ a, C a I ^ 2
    · simpa [← z]
    --> z : 0 < ∑ a, C a I ^ 2
    · nlinarith
  refine le_trans (le_of_eq ?_) (mul_le_mul_of_nonneg_right this (by positivity))
  --> ⊢ … = (∑ J ∈ F, ∑ a, C a I ^ 2) * …
  simp only [sum_mul]; sc J hJ; sc a _; obtain ⟨j1, j2⟩ := mem_filter.1 hJ
  --> J : Fin 18 → ι;  hJ : J ∈ F;  a : Fin n;  x✝ : a ∈ univ;  j1 : J ∈ S;  j2 : g J = p
  --> ⊢ C a J ^ 2 * Real.exp (∑ i, e (J i)) = C a I ^ 2 * ((∏ i ∈ p.1, Real.exp (e i)) * ∏ i ∈ p.2, Real.exp (e i))
  rw [sm (h a) J hJ, ← j2, prod_image (hS.1 j1 _), prod_image (hS.1 j1 _), Sp_sum up, Real.exp_add, Real.exp_sum, Real.exp_sum]
lemma Qf_de {κ : Type} [DecidableEq κ] (s : Finset κ) (w x : κ → ℝ) : Qf s (fun i j => w i * de i j) x = ∑ i ∈ s, x i^2 * w i := by
  sc i hi; simp [de, hi]; /-> i : κ;  hi : i ∈ s  ⊢ x i * w i * x i = x i ^ 2 * w i -/ ring
lemma L1_diag (i) (e : ι → ℝ) (C) : Qf univ (L1 i fun a b => e a * de a b) C = ∑ I, C I ^2 * e (I i) := by
  rw [← Qf_de]; refine Qf_cg fun I _ J _ => ?_
  --> I : Fin 18 → ι;  x✝¹ : I ∈ univ;  J : Fin 18 → ι;  x✝ : J ∈ univ
  --> ⊢ L1 i (fun a b => e a * de a b) I J = e (I i) * de I J
  rw [L1, mul_assoc, mul_prod_erase univ (fun k => de (I k) (J k)) (mem_univ i), prod_de]
lemma L2_diag (i j) (n : j ≠ i) (e : ι → ℝ) (C) : Qf univ (L2 i j fun a b c d => (e a * de a b) * (e c * de c d)) C = ∑ I, C I ^2 * (e (I i) * e (I j)) := by
  rw [← Qf_de]; refine Qf_cg fun I _ J _ => ?_
  --> I : Fin 18 → ι;  x✝¹ : I ∈ univ;  J : Fin 18 → ι;  x✝ : J ∈ univ
  --> ⊢ L2 i j (fun a b c d => e a * de a b * (e c * de c d)) I J = e (I i) * e (I j) * de I J
  rw [L2, ← prod_de, ← mul_prod_erase univ _ (mem_univ i), ← mul_prod_erase (univ.erase i) _ (a := j) (by simpa)]; /-> ⊢ e (I i) * de (I i) (J i) * (e (I j) * de (I j) (J j)) * ∏ k ∈ (univ.erase i).erase j, de (I k) (J k) = e (I i) * e (I j) * (de (I i) (J i) * (de (I j) (J j) * ∏ x ∈ (univ.erase i).erase j, de (I x) (J x))) -/ ring
lemma de_sum (f : ι → ℝ) (a) : ∑ b, de a b * f b = f a := by simp [de]
lemma de_comm (a b : ι) : de a b = de b a := by simp [de, eq_comm]
lemma Qf_push {α β : Type} (s : Finset α) (t : Finset β) (T : α → β → ℝ) (A x) :
    Qf t A (fun j => ∑ i ∈ s, x i * T i j) = Qf s (fun i i' => Bf t A (T i) (T i')) x := by
  have : ∀ i i', Bf t A (T i) (T i') = ∑ j ∈ t, ∑ j' ∈ t, A j j' * (T i j * T i' j') := fun _ _ => by unfold Bf; /-> x✝¹ x✝ : α  ⊢ ∑ i ∈ t, ∑ j ∈ t, T x✝¹ i * A i j * T x✝ j = ∑ j ∈ t, ∑ j' ∈ t, A j j' * (T x✝¹ j * T x✝ j') -/ sr
  simp only [this, Qf_sum, Qf_mul, Qf_rk]; unfold Qf; /-> ⊢ ∑ i ∈ t, ∑ j ∈ t, (fun j => ∑ i ∈ s, x i * T i j) i * A i j * (fun j => ∑ i ∈ s, x i * T i j) j = ∑ x_1 ∈ t, ∑ x_2 ∈ t, A x_1 x_2 * ((∑ i ∈ s, x i * T i x_1) * ∑ i ∈ s, x i * T i x_2) -/ sr
lemma L2_nn (i j) (w : ι → ι → ι → ι → ℝ) (h : ∀ x, 0 ≤ Qf univ (fun p q : ι × ι => w p.1 q.1 p.2 q.2) x) (C) : 0 ≤ Qf univ (L2 i j w) C := by
  let r (I : Fin 18 → ι) : ((univ.erase i).erase j) → ι := fun k => I k
  have := sum_nonneg (s := univ) fun K _ => h fun p => ∑ I, C I * (de (I i, I j) p * de (r I) K)
  --> this : 0 ≤ ∑ i_1, Qf univ (fun p q => w p.1 q.1 p.2 q.2) fun p => ∑ I, C I * (de (I i, I j) p * de (r I) i_1)
  simp only [Qf_push, ← Qf_sum] at this
  --> this : 0 ≤ Qf univ (fun i_1 j_1 => ∑ k, Bf univ (fun p q => w p.1 q.1 p.2 q.2) (fun j_2 => de (i_1 i, i_1 j) j_2 * de (r i_1) k) fun j_2 => de (j_1 i, j_1 j) j_2 * de (r j_1) k) C
  refine this.trans_eq (Qf_cg fun I _ J _ => ?_)
  --> I : Fin 18 → ι;  x✝¹ : I ∈ univ;  J : Fin 18 → ι;  x✝ : J ∈ univ
  --> ⊢ (∑ k, Bf univ (fun p q => w p.1 q.1 p.2 q.2) (fun j_1 => de (I i, I j) j_1 * de (r I) k) fun j_1 => de (J i, J j) j_1 * de (r J) k) = L2 i j w I J
  have : ∏ k ∈ (univ.erase i).erase j, de (I k) (J k) = de (r I) (r J) := by simp only [de, prod_boole, funext_iff, r, Subtype.forall]; /-> ⊢ (if ∀ i_1 ∈ (univ.erase i).erase j, I i_1 = J i_1 then 1 else 0) = if ∀ i_1 ∈ (univ.erase i).erase j, I i_1 = J i_1 then 1 else 0 -/ congr
  rw [L2, this]; /-> ⊢ … = w (I i) (J i) (I j) (J j) * de (r I) (r J) -/ simp [Bf, de]
lemma spec (A : ι → ι → ℝ) (h : ∀ a b, A a b = A b a) : ∃ (U : ι → ι → ℝ) (e : ι → ℝ), (∀ a b, ∑ k, U a k * U b k = de a b) ∧ (∀ k l, ∑ a, U a k * U a l = de k l) ∧ ∀ a b, ∑ k, U a k * e k * U b k = A a b := by
  have H : (Matrix.of A).IsHermitian := by ext a b; /-> a b : ι  ⊢ (Matrix.of A).conjTranspose a b = Matrix.of A a b -/ simp [h a b]
  refine ⟨fun a k => H.eigenvectorUnitary.1 a k, H.eigenvalues, fun a b => ?_, fun a b => ?_, fun a b => ?_⟩
  --> a b : ι
  --> ⊢ ∑ k, (fun a k => ↑H.eigenvectorUnitary a k) a k * (fun a k => ↑H.eigenvectorUnitary a k) b k = de a b
  · exact congrFun₂ H.eigenvectorUnitary.2.2 a b
  --> a b : ι
  --> ⊢ ∑ a_1, (fun a k => ↑H.eigenvectorUnitary a k) a_1 a * (fun a k => ↑H.eigenvectorUnitary a k) a_1 b = de a b
  · exact congrFun₂ H.eigenvectorUnitary.2.1 a b
  --> a b : ι
  --> ⊢ ∑ k, (fun a k => ↑H.eigenvectorUnitary a k) a k * H.eigenvalues k * (fun a k => ↑H.eigenvectorUnitary a k) b k = A a b
  · refine Eq.trans ?_ (congrFun₂ H.spectral_theorem a b).symm
    --> ⊢ … = ((Unitary.conjStarAlgAut ℝ (Matrix ι ι ℝ)) H.eigenvectorUnitary) (Matrix.diagonal (RCLike.ofReal ∘ H.eigenvalues)) a b
    rw [Unitary.conjStarAlgAut_apply, Matrix.mul_apply]; /-> ⊢ … = ∑ j, (↑H.eigenvectorUnitary * Matrix.diagonal (RCLike.ofReal ∘ H.eigenvalues)) a j * star (↑H.eigenvectorUnitary) j b -/ simp
def rot {κ : Type} (U : ι → κ → ℝ) (C : (Fin 18 → ι) → ℝ) (J : Fin 18 → κ) : ℝ := ∑ I, C I * ∏ i, U (I i) (J i)
lemma rot_sq (U : ι → ι → ℝ) (e : Fin 18 → ι → ℝ) (C) : ∑ J, rot U C J^2 * ∏ i, e i (J i) = Qf univ (fun I J => ∏ i, ∑ k, U (I i) k * e i k * U (J i) k) C := by
  simp only [rot, ← Qf_sq, mul_comm (Qf _ _ _), ← Qf_mul, ← Qf_sum]
  --> ⊢ Qf univ (fun i j => ∑ k, (∏ i, e i (k i)) * ((∏ i_1, U (i i_1) (k i_1)) * ∏ i, U (j i) (k i))) C = …
  refine Qf_cg fun I _ J _ => ?_
  --> I : Fin 18 → ι;  x✝¹ : I ∈ univ;  J : Fin 18 → ι;  x✝ : J ∈ univ
  --> ⊢ ∑ k, (∏ i, e i (k i)) * ((∏ i, U (I i) (k i)) * ∏ i, U (J i) (k i)) = ∏ i, ∑ k, U (I i) k * e i k * U (J i) k
  rw [Fintype.prod_sum]; sc K _; simp only [prod_mul_distrib]; /-> K : Fin 18 → ι;  x✝ : K ∈ univ  ⊢ (∏ i, e i (K i)) * ((∏ i, U (I i) (K i)) * ∏ i, U (J i) (K i)) = ((∏ i, U (I i) (K i)) * ∏ i, e i (K i)) * ∏ i, U (J i) (K i) -/ ring
section
variable {U : ι → ι → ℝ} {e : ι → ℝ} {A : ι → ι → ℝ} (h : ∀ a b, ∑ k, U a k * U b k = de a b) (hA : ∀ a b, ∑ k, U a k * e k * U b k = A a b)
include h
lemma rot0 (C) : ∑ J, rot U C J^2 = ∑ I, C I ^2 := by
  have := rot_sq U (fun _ _ => 1) C
  --> this : ∑ J, rot U C J ^ 2 * ∏ i, 1 = Qf univ (fun I J => ∏ i, ∑ k, U (I i) k * 1 * U (J i) k) C
  simp only [prod_const_one, mul_one, h, prod_de] at this
  --> this : ∑ x, rot U C x ^ 2 = Qf univ (fun I J => de I J) C
  rw [this]; /-> ⊢ Qf univ (fun I J => de I J) C = ∑ I, C I ^ 2 -/ simpa using Qf_de univ (fun _ => 1) C
include hA
lemma rot1 (C i) : Qf univ (L1 i A) C = ∑ J, rot U C J^2 * e (J i) := by
  have := rot_sq U (fun k a => if k = i then e a else 1) C
  --> this : (∑ J, rot U C J ^ 2 * ∏ i_1, if i_1 = i then e (J i_1) else 1) = Qf univ (fun I J => ∏ i_1, ∑ k, (U (I i_1) k * if i_1 = i then e k else 1) * U (J i_1) k) C
  simp only [prod_ite_eq', mem_univ, if_true] at this
  --> this : ∑ x, rot U C x ^ 2 * e (x i) = …
  rw [this]; refine Qf_cg fun I _ J _ => ?_
  --> I : Fin 18 → ι;  x✝¹ : I ∈ univ;  J : Fin 18 → ι;  x✝ : J ∈ univ
  --> ⊢ L1 i A I J = ∏ i_1, ∑ k, (U (I i_1) k * if i_1 = i then e k else 1) * U (J i_1) k
  rw [L1, ← prod_one_ite i fun k => A (I k) (J k)]; refine prod_congr rfl fun k _ => ?_
  --> k : Fin 18;  x✝ : k ∈ univ
  --> ⊢ (if k = i then A (I k) (J k) else de (I k) (J k)) = ∑ k_1, (U (I k) k_1 * if k = i then e k_1 else 1) * U (J k) k_1
  split_ifs <;> simp [h, hA]
lemma rot2 (C i j) (n : j ≠ i) : Qf univ (L2 i j fun a b c d => A a b * A c d) C = ∑ J, rot U C J^2 * (e (J i) * e (J j)) := by
  have := rot_sq U (fun k a => (if k = i then e a else 1) * if k = j then e a else 1) C
  --> this : (∑ J, rot U C J ^ 2 * ∏ i_1, (if i_1 = i then e (J i_1) else 1) * if i_1 = j then e (J i_1) else 1) = Qf univ (fun I J => ∏ i_1, ∑ k, U (I i_1) k * ((if i_1 = i then e k else 1) * if i_1 = j then e k else 1) * U (J i_1) k) C
  simp only [prod_mul_distrib, prod_ite_eq', mem_univ, if_true] at this
  --> this : ∑ x, rot U C x ^ 2 * (e (x i) * e (x j)) = …
  rw [this]; refine Qf_cg fun I _ J _ => ?_
  --> I : Fin 18 → ι;  x✝¹ : I ∈ univ;  J : Fin 18 → ι;  x✝ : J ∈ univ
  --> ⊢ L2 i j (fun a b c d => A a b * A c d) I J = ∏ i_1, ∑ k, U (I i_1) k * ((if i_1 = i then e k else 1) * if i_1 = j then e k else 1) * U (J i_1) k
  rw [L2, ← mul_prod_erase univ _ (mem_univ i), ← mul_prod_erase (univ.erase i) _ (a := j) (by simpa), ← mul_assoc]
  --> ⊢ A (I i) (J i) * A (I j) (J j) * ∏ k ∈ (univ.erase i).erase j, de (I k) (J k) = ((∑ k, U (I i) k * ((if i = i then e k else 1) * if i = j then e k else 1) * U (J i) k) * ∑ k, U (I j) k * ((if j = i then e k else 1) * if j = j then e k else 1) * U (J j) k) * ∏ x ∈ (univ.erase i).erase j, ∑ k, U (I x) k * ((if x = i then e k else 1) * if x = j then e k else 1) * U (J x) k
  congr 1
  --> ⊢ A (I i) (J i) * A (I j) (J j) = … * …
  · simp [n, n.symm, hA]
  --> ⊢ ∏ k ∈ (univ.erase i).erase j, de (I k) (J k) = ∏ x ∈ (univ.erase i).erase j, ∑ k, U (I x) k * ((if x = i then e k else 1) * if x = j then e k else 1) * U (J x) k
  · refine prod_congr rfl fun k hk => ?_; simp at hk; /-> k : Fin 18;  hk : ¬k = j ∧ ¬k = i  ⊢ de (I k) (J k) = ∑ k_1, U (I k) k_1 * ((if k = i then e k_1 else 1) * if k = j then e k_1 else 1) * U (J k) k_1 -/ simp [hk, h]
end
lemma core (h : PC up C) (u : ι → ℝ) (hu : ∑ a, u a^2 ≤ 1) :
    ∑ i, Qf univ (L1 i fun a b => u a * u b) C - ∑ I, C I ^2 ≤ ∑ i, ∑ j ∈ Iio i, Qf univ (L2 i j fun a b c d => (u a * u b) * (u c * u d)) C := by
  obtain ⟨U, e, h1, h2, h3⟩ := spec (fun a b => u a * u b) fun _ _ => mul_comm _ _
  --> U : ι → ι → ℝ;  e : ι → ℝ;  h1 : ∀ (a b : ι), ∑ k, U a k * U b k = de a b
  --> h2 : ∀ (k l : ι), ∑ a, U a k * U a l = de k l;  h3 : ∀ (a b : ι), ∑ k, U a k * e k * U b k = u a * u b
  have h3' (a b) : u a * u b = ∑ k, e k * (U a k * U b k) := by rw [← h3]; /-> ⊢ ∑ k, U a k * e k * U b k = ∑ k, e k * (U a k * U b k) -/ sr
  have e0 (k) : 0 ≤ e k := by
    have := sq_nonneg (∑ a, U a k * u a)
    --> this : 0 ≤ (∑ a, U a k * u a) ^ 2
    rw [← Qf_sq] at this; /-> this : 0 ≤ Qf univ (fun i j => u i * u j) fun a => U a k -/ simpa [h3', Qf_rf, h2, de] using this
  have e1 : ∑ k, e k ≤ 1 := by
    simp only [sq, h3'] at hu; rw [sum_comm] at hu; /-> hu : ∑ y, ∑ x, e y * (U x y * U x y) ≤ 1 -/ simpa [← mul_sum, h2, de] using hu
  rw [sum_congr rfl fun i _ => sum_congr rfl fun j hj => rot2 h1 h3 C i j (mem_Iio.1 hj).ne, ← rot0 h1 C]
  --> ⊢ … - ∑ J, rot U C J ^ 2 ≤ ∑ i, ∑ j < i, ∑ J, rot U C J ^ 2 * (e (J i) * e (J j))
  simp only [rot1 h1 h3, sum_comm (t := (univ : Finset (Fin 18 → ι))), ← mul_sum, ← sum_sub_distrib]
  --> ⊢ ∑ x, (rot U C x ^ 2 * ∑ i, e (x i) - rot U C x ^ 2) ≤ ∑ x, rot U C x ^ 2 * ∑ i, e (x i) * ∑ i < i, e (x i)
  sl J _
  --> J : Fin 18 → ι;  x✝ : J ∈ univ
  --> ⊢ rot U C J ^ 2 * ∑ i, e (J i) - rot U C J ^ 2 ≤ rot U C J ^ 2 * ∑ i, e (J i) * ∑ i < i, e (J i)
  by_cases z : rot U C J = 0
  --> z : rot U C J = 0
  · simp [z]
  --> z : ¬rot U C J = 0
  rw [← mul_sub_one]; refine mul_le_mul_of_nonneg_left ?_ (sq_nonneg _)
  --> ⊢ ∑ i, e (J i) - 1 ≤ ∑ i, e (J i) * ∑ i < i, e (J i)
  have b (t) : ∑ i ∈ Sp up t, e (J i) ≤ 1 := by
    rw [← sum_image ((h.push U).inj z t)]; /-> ⊢ ∑ x ∈ image J (Sp up t), e x ≤ 1 -/ exact (sum_le_univ_sum_of_nonneg e0).trans e1
  have : ∑ i ∈ Sp up false, e (J i) * ∑ j ∈ Sp up true, e (J j) ≤ ∑ i, e (J i) * ∑ j ∈ Iio i, e (J j) := by
    refine le_trans ?_ (sum_le_univ_sum_of_nonneg (s := Sp up false) fun i => mul_nonneg (e0 _) (sum_nonneg fun _ _ => e0 _))
    --> ⊢ ∑ i ∈ Sp up false, e (J i) * ∑ j ∈ Sp up true, e (J j) ≤ ∑ x ∈ Sp up false, e (J x) * ∑ j < x, e (J j)
    sl i hi; refine mul_le_mul_of_nonneg_left (sum_le_sum_of_subset_of_nonneg (fun j hj => ?_) fun _ _ _ => e0 _) (e0 _)
    --> i : Fin 18;  hi : i ∈ Sp up false;  j : Fin 18;  hj : j ∈ Sp up true  ⊢ j ∈ Iio i
    simp [Sp] at hi hj ⊢; /-> hi : up ≤ ↑i;  hj : ↑j < up  ⊢ j < i -/ omega
  rw [← sum_mul] at this; rw [Sp_sum up]; /-> this : (∑ i ∈ Sp up false, e (J i)) * ∑ j ∈ Sp up true, e (J j) ≤ ∑ i, e (J i) * ∑ j < i, e (J j)  ⊢ ∑ i ∈ Sp up true, e (J i) + ∑ i ∈ Sp up false, e (J i) - 1 ≤ ∑ i, e (J i) * ∑ i < i, e (J i) -/ nlinarith [b true, b false]
/-- At most `n` eigenvalues of `H`, relative to `S`, lie below `E`. -/
def Cnt (S H : ι → ι → ℝ) (E : ℝ) (n : ℕ) : Prop := ∃ (J : Type) (s : Finset J) (l : J → ι → ℝ), s.card ≤ n ∧
  ∀ x, (∀ j ∈ s, ∑ a, x a * l j a = 0) → E * Qf univ S x ≤ Qf univ H x
lemma Cnt.push {κ : Type} [Fintype κ] {S H : ι → ι → ℝ} {E n} (h : Cnt S H E n) (T : κ → ι → ℝ) {S' H'}
    (a : ∀ x, Qf univ S' x = Qf univ S fun j => ∑ i, x i * T i j) (b : ∀ x, Qf univ H' x = Qf univ H fun j => ∑ i, x i * T i j) : Cnt S' H' E n := by
  obtain ⟨J, s, l, c, d⟩ := h
  --> J : Type;  s : Finset J;  l : J → ι → ℝ;  c : #s ≤ n
  --> d : ∀ (x : ι → ℝ), (∀ j ∈ s, ∑ a, x a * l j a = 0) → E * Qf univ S x ≤ Qf univ H x
  refine ⟨J, s, fun j i => ∑ a, T i a * l j a, c, fun x hx => ?_⟩
  --> x : κ → ℝ;  hx : ∀ j ∈ s, ∑ a, x a * (fun j i => ∑ a, T i a * l j a) j a = 0
  --> ⊢ E * Qf univ S' x ≤ Qf univ H' x
  rw [a, b]; /-> ⊢ (E * Qf univ S fun j => ∑ i, x i * T i j) ≤ Qf univ H fun j => ∑ i, x i * T i j -/ exact d _ fun j hj => by rw [sw']; /-> j : J;  hj : j ∈ s  ⊢ ∑ k, x k * ∑ i, T k i * l j i = 0 -/ exact hx j hj
lemma Cnt.eig {m} {e : Fin m → ℝ} (mo : Monotone e) {E n} (h : Cnt de (fun a b => e a * de a b) E n) (j : Fin m) (hj : n ≤ j) : E ≤ e j := by
  obtain ⟨J, s, l, c, d⟩ := h
  --> J : Type;  s : Finset J;  l : J → Fin m → ℝ;  c : #s ≤ n
  --> d : ∀ (x : Fin m → ℝ), (∀ j ∈ s, ∑ a, x a * l j a = 0) → E * Qf univ de x ≤ Qf univ (fun a b => e a * de a b) x
  have : ¬ LinearIndepOn ℝ (fun a (j : s) => l j a) (Iic j : Finset _) := fun li => by
    --> li : LinearIndepOn ℝ (fun a j => l (↑j) a) ↑(Iic j)  ⊢ False
    have := li.fintype_card_le_finrank; simp at this; /-> this : ↑j < #s -/ omega
  --> this : ¬LinearIndepOn ℝ (fun a j => l (↑j) a) ↑(Iic j)
  obtain ⟨x, h0, a, ha, xa⟩ := not_linearIndepOn_finset_iff.1 this
  --> x : Fin m → ℝ;  h0 : (∑ i ≤ j, x i • fun j => l (↑j) i) = 0;  a : Fin m;  ha : a ∈ Iic j
  --> xa : x a ≠ 0
  have := d (fun a => if a ∈ Iic j then x a else 0) fun k hk => by
    --> k : J;  hk : k ∈ s  ⊢ ∑ a, (if a ∈ Iic j then x a else 0) * l k a = 0
    simpa only [ite_mul, zero_mul, sum_ite_mem, univ_inter, Finset.sum_apply, Pi.smul_apply, smul_eq_mul, Pi.zero_apply] using congrFun h0 ⟨k, hk⟩
  --> this : (E * Qf univ de fun a => if a ∈ Iic j then x a else 0) ≤ Qf univ (fun a b => e a * de a b) fun a => if a ∈ Iic j then x a else 0
  rw [Qf_de, ← Qf_mul, Qf_de] at this
  --> this : ∑ i, (if i ∈ Iic j then x i else 0) ^ 2 * E ≤ ∑ i, (if i ∈ Iic j then x i else 0) ^ 2 * e i
  by_contra! lt
  --> lt : e j < E  ⊢ False
  refine this.not_gt (sum_lt_sum (fun b _ => ?_) ⟨a, mem_univ _, ?_⟩)
  --> b : Fin m;  x✝ : b ∈ univ
  --> ⊢ (if b ∈ Iic j then x b else 0) ^ 2 * e b ≤ (if b ∈ Iic j then x b else 0) ^ 2 * E
  · split_ifs with hb
    --> hb : b ∈ Iic j  ⊢ x b ^ 2 * e b ≤ x b ^ 2 * E
    · exact mul_le_mul_of_nonneg_left ((mo (mem_Iic.1 hb)).trans lt.le) (sq_nonneg _)
    --> hb : b ∉ Iic j  ⊢ 0 ^ 2 * e b ≤ 0 ^ 2 * E
    · simp
  --> ⊢ (if a ∈ Iic j then x a else 0) ^ 2 * e a < (if a ∈ Iic j then x a else 0) ^ 2 * E
  · rw [if_pos ha]; /-> ⊢ x a ^ 2 * e a < x a ^ 2 * E -/ exact mul_lt_mul_of_pos_left ((mo (mem_Iic.1 ha)).trans_lt lt) (by positivity)
lemma Qf_id (x : ι → ℝ) : Qf univ de x = ∑ i, x i^2 := by simpa using Qf_de univ (fun _ => 1) x
end
lemma peierls {m n up} (hu : up < 19) (C : Fin n → (Fin 18 → Fin m) → ℝ) (h : ∀ a, PC up (C a)) (H : Fin m → Fin m → ℝ) (hH : ∀ a b, H a b = H b a)
    (Z : ℕ → ℝ) (hZ : ∀ e : Fin m → ℝ, (∀ E k, Cnt de H E k → ∀ j : Fin m, k ≤ j → E ≤ e j) → ∀ k, es univ (fun i => Real.exp (-e i/2.1)) k ≤ Z k)
    (t : Fin n → ℝ) : ∑ a, Real.exp (t a) * ((1 - t a) * ∑ I, C a I ^2 - (∑ i, Qf univ (L1 i H) (C a))/2.1) ≤
      (1 + ∑ a, ∑ b, |∑ I, C a I * C b I - de a b|) * (Z up * Z (18-up)) := by
  obtain ⟨U, e, h1, h2, h3, mo⟩ : ∃ (U : Fin m → Fin m → ℝ) (e : Fin m → ℝ), (∀ a b, ∑ k, U a k * U b k = de a b) ∧ (∀ k l, ∑ a, U a k * U a l = de k l) ∧ (∀ a b, ∑ k, U a k * e k * U b k = H a b) ∧ Monotone e := by
    obtain ⟨U, e, h1, h2, h3⟩ := spec H hH
    --> U : Fin m → Fin m → ℝ;  e : Fin m → ℝ;  h1 : ∀ (a b : Fin m), ∑ k, U a k * U b k = de a b
    --> h2 : ∀ (k l : Fin m), ∑ a, U a k * U a l = de k l
    --> h3 : ∀ (a b : Fin m), ∑ k, U a k * e k * U b k = H a b
    exact ⟨fun a k => U a (Tuple.sort e k), e ∘ Tuple.sort e, fun a b => (Equiv.sum_comp _ fun k => U a k * U b k).trans (h1 a b), by simp [h2, de],
      fun a b => (Equiv.sum_comp _ fun k => U a k * e k * U b k).trans (h3 a b), Tuple.monotone_sort e⟩
  have q (e : Fin m → ℝ) (A : Fin m → Fin m → ℝ) (h3 : ∀ a b, ∑ k, U a k * e k * U b k = A a b) (x : Fin m → ℝ) : Qf univ A (fun j => ∑ i, x i * U j i) = ∑ i, x i^2 * e i := by
    rw [Qf_cg (B := fun a b => ∑ k, e k * (U a k * U b k)) fun a _ b _ => by rw [← h3]; sr, Qf_rf]
    --> ⊢ ∑ k, e k * (∑ i, (∑ i_1, x i_1 * U i i_1) * U i k) ^ 2 = ∑ i, x i ^ 2 * e i
    sc k _; rw [sw']; /-> k : Fin m;  x✝ : k ∈ univ  ⊢ e k * (∑ k_1, x k_1 * ∑ i, U i k_1 * U i k) ^ 2 = x k ^ 2 * e k -/ simp [h2, de, mul_comm]
  have z := hZ e fun E k c => (c.push (fun i j => U j i) (fun x => by rw [q (fun _ => 1) de (by simpa), Qf_id]; simp) (fun x => by rw [q e H h3, Qf_de])).eig mo
  --> z : ∀ (k : ℕ), es univ (fun i => Real.exp (-e i / 2.1)) k ≤ Z k
  have p := es_nn univ (x := fun i => Real.exp (-e i/2.1)) fun _ _ => (Real.exp_pos _).le
  --> p : ∀ (k : ℕ), 0 ≤ es univ (fun i => Real.exp (-e i / 2.1)) k
  refine le_trans ?_ ((count hu (fun a => rot U (C a)) (fun a => (h a).push U) (fun i => -e i/2.1) _ (by positivity) fun x => ?_).trans
    (mul_le_mul_of_nonneg_left (mul_le_mul (z _) (z _) (p _) ((p _).trans (z _))) (by positivity)))
  --> ⊢ … ≤ ∑ a, ∑ I, rot U (C a) I ^ 2 * Real.exp (∑ i, -e (I i) / 2.1)
  · sl a _; refine le_trans (le_of_eq ?_) (jensen _ _ _ (fun _ _ => sq_nonneg _) (t a))
    --> a : Fin n;  x✝ : a ∈ univ
    --> ⊢ … = Real.exp (t a) * ((1 - t a) * ∑ i, rot U (C a) i ^ 2 + ∑ i, rot U (C a) i ^ 2 * ∑ i_1, -e (i i_1) / 2.1)
    rw [rot0 h1, sub_eq_add_neg _ (_/_)]; congr 2; simp only [rot1 h1 h3]; rw [sum_comm]; simp only [sum_div, ← sum_neg_distrib, mul_sum]; /-> ⊢ ∑ x, ∑ x_1, -(rot U (C a) x ^ 2 * e (x x_1) / 2.1) = ∑ x, ∑ i, rot U (C a) x ^ 2 * (-e (x i) / 2.1) -/ sr
  --> x : Fin n → ℝ
  --> ⊢ ∑ I, (∑ a, x a * rot U (C a) I) ^ 2 ≤ (1 + ∑ a, ∑ b, |∑ I, C a I * C b I - de a b|) * ∑ a, x a ^ 2
  · have : ∀ J, ∑ a, x a * rot U (C a) J = rot U (fun I => ∑ a, x a * C a I) J := fun J => (sw' _ _ _ _ _).symm
    simp only [this, rot0 h1]; simp only [← Qf_sq, ← Qf_sum]
    --> ⊢ Qf univ (fun i j => ∑ k, C i k * C j k) x ≤ (1 + ∑ a, ∑ b, |∑ I, C a I * C b I - de a b|) * ∑ a, x a ^ 2
    rw [add_mul, one_mul, ← sub_le_iff_le_add']; nth_rw 1 [← Qf_id]; rw [← Qf_sub, sum_mul]; sl a _; rw [sum_mul]; sl b _
    --> a : Fin n;  x✝¹ : a ∈ univ;  b : Fin n;  x✝ : b ∈ univ
    --> ⊢ x a * (fun i j => ∑ k, C i k * C j k - de i j) a b * x b ≤ |∑ I, C a I * C b I - de a b| * ∑ a, x a ^ 2
    have s (a) := single_le_sum (f := fun a => x a^2) (fun _ _ => sq_nonneg _) (mem_univ a)
    --> s : ∀ (a : Fin n), x a ^ 2 ≤ ∑ x_1, x x_1 ^ 2
    rw [mul_comm (x a), mul_assoc]; refine (le_abs_self _).trans ?_
    --> ⊢ |(fun i j => ∑ k, C i k * C j k - de i j) a b * (x a * x b)| ≤ |∑ I, C a I * C b I - de a b| * ∑ a, x a ^ 2
    rw [abs_mul]; gcongr; rw [abs_le]; /-> ⊢ -∑ a, x a ^ 2 ≤ x a * x b ∧ x a * x b ≤ ∑ a, x a ^ 2 -/ constructor <;> nlinarith [s a, s b, sq_nonneg (x a + x b), sq_nonneg (x a - x b)]
lemma span_sm {ι : Type} [Fintype ι] {b : ι → Space → ℝ} (h : ∀ a, Sm (b a)) {f} (hf : f ∈ Submodule.span ℝ (Set.range b)) : Sm f ∧ ∃ c : ι → ℝ, f = fun x => ∑ a, c a * b a x := by
  obtain ⟨c, rfl⟩ := (Submodule.mem_span_range_iff_exists_fun ℝ).1 hf
  --> c : ι → ℝ;  hf : ∑ i, c i • b i ∈ Submodule.span ℝ (Set.range b)
  --> ⊢ Sm (∑ i, c i • b i) ∧ ∃ c_1, ∑ i, c i • b i = fun x => ∑ a, c_1 a * b a x
  rw [show ∑ a, c a • b a = fun x => ∑ a, c a * b a x by ext; simp]; /-> ⊢ (Sm fun x => ∑ a, c a * b a x) ∧ ∃ c_1, (fun x => ∑ a, c a * b a x) = fun x => ∑ a, c_1 a * b a x -/ exact ⟨Sm.sum _ _ h, c, rfl⟩
lemma onb {ι : Type} [Fintype ι] {b : ι → Space → ℝ} (h : ∀ a, Sm (b a)) : ∃ (m : ℕ) (φ : Fin m → Space → ℝ) (T : Fin m → ι → ℝ) (R : ι → Fin m → ℝ),
    ON φ ∧ (∀ k x, φ k x = ∑ a, T k a * b a x) ∧ ∀ a x, b a x = ∑ k, R a k * φ k x := by
  let V := Submodule.span ℝ (Set.range b)
  have s (f : V) := (span_sm h f.2).1
  --> s : ∀ (f : ↥V), Sm ↑f
  have : FiniteDimensional ℝ V := FiniteDimensional.span_of_finite ℝ (Set.finite_range b)
  let c : InnerProductSpace.Core ℝ V := {
    inner := fun f g => ∫ x, f.1 x * g.1 x
    conj_inner_symm := by simp [mul_comm]
    re_inner_nonneg := fun f => integral_nonneg fun _ => mul_self_nonneg _
    add_left := fun f g k => ((((s f).mul (s k)).h.add ((s g).mul (s k)).h).cf fun x => add_mul _ _ _).e
    smul_left := fun f g r => ((((s f).mul (s g)).h.mul r).cf fun x => mul_assoc _ _ _).e
    definite := fun f z => by
      --> f : ↥V;  z : ∫ (x : Space), ↑f x * ↑f x = 0  ⊢ f = 0
      have := (Continuous.ae_eq_iff_eq volume ((s f).mul (s f)).c continuous_zero).1 ((integral_eq_zero_iff_of_nonneg (fun _ => mul_self_nonneg _) ((s f).mul (s f)).h.i).1 z)
      --> this : (fun x => ↑f x * ↑f x) = 0
      ext x; simpa using congrFun this x }
  let _ := c.toNormedAddCommGroup
  let _ := InnerProductSpace.ofCore c.toCore
  let B := stdOrthonormalBasis ℝ V
  choose T hT using fun k => (span_sm h (B k).2).2
  --> T : Fin (Module.finrank ℝ ↥V) → ι → ℝ
  --> hT : ∀ (k : Fin (Module.finrank ℝ ↥V)), ↑(B k) = fun x => ∑ a, T k a * b a x
  refine ⟨_, fun k => (B k).1, T, fun a k => B.repr ⟨b a, Submodule.subset_span ⟨a, rfl⟩⟩ k, ⟨fun k => s _, fun k l => orthonormal_iff_ite.1 B.orthonormal k l⟩, fun k x => congrFun (hT k) x, fun a x => ?_⟩
  --> a : ι;  x : Space  ⊢ b a x = ∑ k, (fun a k => (B.repr ⟨b a, ⋯⟩).ofLp k) a k * (fun k => ↑(B k)) k x
  have := congrArg (fun f : V => f.1 x) (B.sum_repr ⟨b a, Submodule.subset_span ⟨a, rfl⟩⟩)
  --> this : ↑(∑ i, (B.repr ⟨b a, ⋯⟩).ofLp i • B i) x = ↑⟨b a, ⋯⟩ x
  simpa using this.symm
lemma St_rot {ι κ : Type} [Fintype ι] [Fintype κ] {b : ι → Space → ℝ} {φ : κ → Space → ℝ} {R : ι → κ → ℝ} (h : ∀ a x, b a x = ∑ k, R a k * φ k x) (C) : St b C = St φ (rot R C) := by
  ext x; simp only [St, rot, h]; rw [sw']; sc I _; rw [Fintype.prod_sum]; /-> x : Cfg;  I : Fin 18 → ι;  x✝ : I ∈ univ  ⊢ C I * ∑ x_1, ∏ i, R (I i) (x_1 i) * φ (x_1 i) (x i) = C I * ∑ i, (∏ i_1, R (I i_1) (i i_1)) * ∏ i_1, φ (i i_1) (x i_1) -/ simp only [prod_mul_distrib]

end

end
section
open MeasureTheory Finset Filter Topology
noncomputable section
/-! One-dimensional inequalities, and positive forms. -/
lemma mr {i n : ℕ} (h : i ∈ range n) : i < n := mem_range.1 h
lemma rm {i n : ℕ} (h : i < n) : i ∈ range n := mem_range.2 h
lemma dl_de (i j) : Numerics.dl i j = de i j := by simp [Numerics.dl, de]
lemma dl_comm (i j) : Numerics.dl i j = Numerics.dl j i := by simp [Numerics.dl, eq_comm]
lemma Qf_dl (s : Finset ℕ) (w x : ℕ → ℝ) : Qf s (fun i j => Numerics.dl i j * w i) x = ∑ i ∈ s, x i^2 * w i := by
  rw [← Qf_de]; /-> ⊢ Qf s (fun i j => Numerics.dl i j * w i) x = Qf s (fun i j => w i * de i j) x -/ exact Qf_cg fun _ _ _ _ => by rw [dl_de, mul_comm]
lemma Qf_dl1 (s : Finset ℕ) (x : ℕ → ℝ) : Qf s Numerics.dl x = ∑ i ∈ s, x i^2 := by simpa using Qf_dl s (fun _ => 1) x
lemma psdq {n M} (h : Numerics.psd n M) (x) : 0 ≤ Qf (range n) M x := h x
def gs (a c x : ℝ) := Real.exp (-a * (x-c)^2)
@[fun_prop] lemma gs_c (a c) : Continuous (gs a c) := by unfold gs; fun_prop
lemma gs_pos (a c x) : 0 < gs a c x := Real.exp_pos _
lemma gs_le {a} (h : 0 ≤ a) (c x) : gs a c x ≤ 1 := Real.exp_le_one_iff.2 (by nlinarith [sq_nonneg (x-c)])
lemma gs_mul {a b : ℝ} (h : 0 < a + b) (c e x) : gs a c x * gs b e x = Real.exp (-(a*b/(a+b)) * (c-e)^2) * gs (a+b) ((a*c+b*e)/(a+b)) x := by
  simp only [gs, ← Real.exp_add]; congr 1; field_simp; ring
lemma gs_ov {a b : ℝ} (h : 0 < a + b) (c e) : HI (fun x => gs a c x * gs b e x) (Numerics.ov a c b e) := by
  have this (c) : HI (gs (a+b) c) (√(Real.pi/(a+b))) := ⟨(integrable_exp_neg_mul_sq h).comp_sub_right c, (integral_sub_right_eq_self _ c).trans (integral_gaussian _)⟩
  exact ((this _).mul _).cg (gs_mul h c e) (mul_comm _ _)
lemma gs_int {a} (h : 0 < a) (c x y) : ∫ t in x..y, gs a c t = Numerics.gI a c x y := by
  have p := Real.sqrt_pos.2 h; have q := Real.sqrt_pos.2 Real.pi_pos
  --> p : 0 < √a;  q : 0 < √Real.pi
  have i (u v) : IntervalIntegrable (fun t => Real.exp (-t^2)) volume u v := Continuous.intervalIntegrable (by fun_prop) _ _
  simp only [Numerics.gI, Numerics.erf]; rw [← mul_sub, intervalIntegral.integral_interval_sub_left (i _ _) (i _ _), ← intervalIntegral.mul_integral_comp_mul_left, ← intervalIntegral.integral_comp_sub_right]
  --> ⊢ ∫ (t : ℝ) in x..y, gs a c t = √Real.pi / (2 * √a) * (2 / √Real.pi * (√a * ∫ (x : ℝ) in x..y, Real.exp (-(√a * (x - c)) ^ 2)))
  simp only [mul_pow, Real.sq_sqrt h.le, gs, neg_mul]; /-> ⊢ ∫ (t : ℝ) in x..y, Real.exp (-(a * (t - c) ^ 2)) = √Real.pi / (2 * √a) * (2 / √Real.pi * (√a * ∫ (x : ℝ) in x..y, Real.exp (-(a * (x - c) ^ 2)))) -/ field_simp
def avg (a b : ℝ) (f : ℝ → ℝ) := (∫ t in a..b, f t) / (b-a)
def vr (a b : ℝ) (f : ℝ → ℝ) := (∫ t in a..b, f t^2) - (b-a) * avg a b f^2
section
variable {a b : ℝ} {f g : ℝ → ℝ}
lemma cI (h : Continuous f) (a b) : HasDerivAt (fun x => ∫ t in a..x, f t) (f b) b := (h.integral_hasStrictDerivAt a b).hasDerivAt
lemma mvt (l : a < b) (h : ∀ x ∈ Set.Icc a b, HasDerivAt f (g x) x) (p : ∀ x ∈ Set.Icc a b, 0 ≤ g x) : f a ≤ f b := by
  obtain ⟨c, hc, e⟩ := exists_hasDerivAt_eq_slope f g l (fun x hx => (h x hx).continuousAt.continuousWithinAt) fun x hx => h x (Set.Ioo_subset_Icc_self hx)
  --> c : ℝ;  hc : c ∈ Set.Ioo a b;  e : g c = (f b - f a) / (b - a)
  have := p c (Set.Ioo_subset_Icc_self hc); rw [e, le_div_iff₀ (by linarith)] at this; /-> this : 0 * (b - a) ≤ f b - f a -/ linarith
lemma avg_mul (l : a < b) (f) : ∫ t in a..b, f t = (b-a) * avg a b f := by have := sub_pos.2 l; unfold avg; field_simp
lemma dev0 (l : a < b) (h : Continuous f) : ∫ t in a..b, (f t - avg a b f) = 0 := by
  rw [intervalIntegral.integral_sub (h.intervalIntegrable _ _) (by simp), avg_mul l f]; /-> ⊢ (b - a) * avg a b f - ∫ (x : ℝ) in a..b, avg a b f = 0 -/ simp
lemma dev2 (l : a < b) (h : Continuous f) : ∫ t in a..b, (f t - avg a b f)^2 = vr a b f := by
  simp only [sub_sq]; rw [intervalIntegral.integral_add, intervalIntegral.integral_sub]
  --> ⊢ ((∫ (x : ℝ) in a..b, f x ^ 2) - ∫ (x : ℝ) in a..b, 2 * f x * avg a b f) + ∫ (x : ℝ) in a..b, avg a b f ^ 2 = vr a b f
  · simp [vr, avg_mul l f]; /-> ⊢ (∫ (x : ℝ) in a..b, f x ^ 2) - 2 * ((b - a) * avg a b f) * avg a b f + (b - a) * avg a b f ^ 2 = (∫ (t : ℝ) in a..b, f t ^ 2) - (b - a) * avg a b f ^ 2 -/ ring
  --> ⊢ IntervalIntegrable (fun x => f x ^ 2) volume a b
  all_goals exact Continuous.intervalIntegrable (by fun_prop) _ _
lemma vr_nn (l : a < b) (h : Continuous f) : 0 ≤ vr a b f := dev2 l h ▸ intervalIntegral.integral_nonneg l.le fun _ _ => sq_nonneg _
lemma poinc (l : a < b) (h : Sm f) : vr a b f ≤ (b-a)^2/9 * ∫ t in a..b, deriv f t^2 := by
  have c := h.c; have c' := h.der.c; have p := sub_pos.2 l
  --> c : Continuous f;  c' : Continuous (deriv f);  p : 0 < b - a
  obtain ⟨w, hw⟩ : ∃ w, w = 3/(b-a) := ⟨_, rfl⟩
  have w0 : 0 < w := by rw [hw]; /-> ⊢ 0 < 3 / (b - a) -/ positivity
  have G := cI (f := fun t => f t - avg a b f) (by fun_prop) a
  --> G : ∀ (b_1 : ℝ), HasDerivAt (fun x => ∫ (t : ℝ) in a..x, f t - avg a b f) (f b_1 - avg a b f) b_1
  have T (x) (hx : x ∈ Set.Icc a b) : HasDerivAt (fun x => Real.tan (w*(x-(a+b)/2))) (w * (1 + Real.tan (w*(x-(a+b)/2))^2)) x := by
    have e : w * (b-a) = 3 := by rw [hw]; /-> ⊢ 3 / (b - a) * (b - a) = 3 -/ field_simp
    have : Real.cos (w*(x-(a+b)/2)) ≠ 0 := (Real.cos_pos_of_mem_Ioo ⟨by nlinarith [hx.1, Real.pi_gt_three], by nlinarith [hx.2, Real.pi_gt_three]⟩).ne'
    refine ((Real.hasDerivAt_tan this).comp x (((hasDerivAt_id' x).sub_const _).const_mul w)).congr_deriv ?_
    --> ⊢ 1 / Real.cos (w * (x - (a + b) / 2)) ^ 2 * (w * 1) = w * (1 + Real.tan (w * (x - (a + b) / 2)) ^ 2)
    rw [← Real.inv_one_add_tan_sq this]; /-> ⊢ 1 / (1 + Real.tan (w * (x - (a + b) / 2)) ^ 2)⁻¹ * (w * 1) = w * (1 + Real.tan (w * (x - (a + b) / 2)) ^ 2) -/ simp [mul_comm]
  have := mvt l (fun x hx => (((((G x).fun_mul ((h.d x).hasDerivAt.sub_const (avg a b f))).const_mul (2*w^2)).fun_add (((T x hx).fun_mul ((G x).fun_mul (G x))).const_mul (w^3))).fun_add
    (cI (f := fun t => deriv f t^2) (by fun_prop) a x)).fun_sub ((cI (f := fun t => (f t - avg a b f)^2) (by fun_prop) a x).const_mul (w^2))) fun x _ => by
      --> x : ℝ;  x✝ : x ∈ Set.Icc a b  ⊢ (long)
      generalize (∫ t in a..x, f t - avg a b f) = u; generalize Real.tan _ = t
      --> u t : ℝ
      --> ⊢ 0 ≤ 2 * w ^ 2 * ((f x - avg a b f) * (f x - avg a b f) + u * deriv f x) + w ^ 3 * (w * (1 + t ^ 2) * (u * u) + t * ((f x - avg a b f) * u + u * (f x - avg a b f))) + deriv f x ^ 2 - w ^ 2 * (f x - avg a b f) ^ 2
      linarith [sq_nonneg (w*(f x - avg a b f + w*t*u)), sq_nonneg (w^2*u + deriv f x)]
  simp only [intervalIntegral.integral_same, dev0 l c, dev2 l c] at this
  --> this : 2 * w ^ 2 * (0 * (f a - avg a b f)) + w ^ 3 * (Real.tan (w * (a - (a + b) / 2)) * (0 * 0)) + 0 - w ^ 2 * 0 ≤ (2 * w ^ 2 * (0 * (f b - avg a b f)) + w ^ 3 * (Real.tan (w * (b - (a + b) / 2)) * (0 * 0)) + ∫ (t : ℝ) in a..b, deriv f t ^ 2) - w ^ 2 * vr a b f
  rw [show (b-a)^2/9 = (w^2)⁻¹ by rw [hw]; field_simp; norm_num, le_inv_mul_iff₀ (by positivity)]; /-> ⊢ w ^ 2 * vr a b f ≤ ∫ (t : ℝ) in a..b, deriv f t ^ 2 -/ linarith
lemma flux (l : a < b) (h : Sm f) {k : ℝ} (k0 : 0 < k) (p q : ℝ) :
    2*p*(avg a b f - f a) + 2*q*(f b - avg a b f) - (b-a)/(2*k)*(p^2+q^2) ≤ k * ∫ t in a..b, deriv f t^2 := by
  have c := h.c; have c' := h.der.c; have p0 := sub_pos.2 l
  --> c : Continuous f;  c' : Continuous (deriv f);  p0 : 0 < b - a
  obtain ⟨p, rfl⟩ : ∃ r, p = k * r := ⟨p/k, by field_simp⟩
  --> ⊢ 2 * (k * p) * (avg a b f - f a) + 2 * q * (f b - avg a b f) - (b - a) / (2 * k) * ((k * p) ^ 2 + q ^ 2) ≤ …
  obtain ⟨s, rfl⟩ : ∃ s, q = k * (p + s*(b-a)) := ⟨(q/k-p)/(b-a), by field_simp; /-> ⊢ q = k * p + (q - k * p) -/ ring⟩
  --> ⊢ 2 * (k * p) * (avg a b f - f a) + 2 * (k * (p + s * (b - a))) * (f b - avg a b f) - (b - a) / (2 * k) * ((k * p) ^ 2 + (k * (p + s * (b - a))) ^ 2) ≤ …
  have X (x : ℝ) := (hasDerivAt_id' x).sub_const a
  --> X : ∀ (x : ℝ), HasDerivAt (fun x => x - a) 1 x
  have := mvt l (fun x hx => (((cI (f := fun t => deriv f t^2) (by fun_prop) a x).fun_sub (((((X x).const_mul s).const_add p).fun_mul ((h.d x).hasDerivAt.sub_const (avg a b f))).const_mul 2)).fun_add
    ((cI (f := fun t => f t - avg a b f) (by fun_prop) a x).const_mul (2*s))).fun_add ((X x).fun_mul (((X x).const_mul (p*s+s^2*(b-a)/2)).const_add (p^2)))) fun x hx => by
      --> x : ℝ;  hx : x ∈ Set.Icc a b
      --> ⊢ 0 ≤ deriv f x ^ 2 - 2 * (s * 1 * (f x - avg a b f) + (p + s * (x - a)) * deriv f x) + 2 * s * (f x - avg a b f) + (1 * (p ^ 2 + (p * s + s ^ 2 * (b - a) / 2) * (x - a)) + (x - a) * ((p * s + s ^ 2 * (b - a) / 2) * 1))
      linarith [sq_nonneg (deriv f x - p - s*(x-a)), mul_nonneg (sq_nonneg s) (mul_nonneg (sub_nonneg.2 hx.1) (sub_nonneg.2 hx.2))]
  --> this : ((∫ (t : ℝ) in a..a, deriv f t ^ 2) - 2 * ((p + s * (a - a)) * (f a - avg a b f)) + 2 * s * ∫ (t : ℝ) in a..a, f t - avg a b f) + (a - a) * (p ^ 2 + (p * s + s ^ 2 * (b - a) / 2) * (a - a)) ≤ ((∫ (t : ℝ) in a..b, deriv f t ^ 2) - 2 * ((p + s * (b - a)) * (f b - avg a b f)) + 2 * s * ∫ (t : ℝ) in a..b, f t - avg a b f) + (b - a) * (p ^ 2 + (p * s + s ^ 2 * (b - a) / 2) * (b - a))
  simp only [intervalIntegral.integral_same, dev0 l c] at this
  --> this : 0 - … + 2 * s * 0 + … ≤ … + 2 * s * 0 + …
  rw [← sub_nonneg] at this ⊢; refine (mul_nonneg k0.le this).trans_eq ?_; field_simp; /-> this : 0 ≤ … - (0 - 2 * ((p + s * (a - a)) * (f a - avg a b f)) + 2 * s * 0 + (a - a) * (p ^ 2 + (p * s + s ^ 2 * (b - a) / 2) * (a - a)))  ⊢ (long) -/ ring
lemma cellg (l : a < b) (h : Continuous f) (k : Continuous g) (A : ℝ) {M y : ℝ} (y0 : 0 < y) (hg : ∀ x ∈ Set.Icc a b, 0 ≤ g x ∧ g x ≤ M) :
    A * ∫ t in a..b, g t * f t^2 ≤ (A * (∫ t in a..b, g t) + |A| * vr a b g / y) * avg a b f^2 + |A| * (M+y) * vr a b f := by
  have := mvt l (fun x hx => ((((cI k a x).const_mul (A * avg a b f^2)).fun_add ((cI (f := fun t => f t - avg a b f) (by fun_prop) a x).const_mul (2*A*avg a b g*avg a b f))).fun_add
    (((cI (f := fun t => (g t - avg a b g)^2) (by fun_prop) a x).const_mul (|A|/y*avg a b f^2)).fun_add ((cI (f := fun t => (f t - avg a b f)^2) (by fun_prop) a x).const_mul (|A| * (M+y))))).fun_sub
    ((cI (f := fun t => g t * f t^2) (by fun_prop) a x).const_mul A)) fun x hx => by
      --> x : ℝ;  hx : x ∈ Set.Icc a b
      --> ⊢ 0 ≤ A * avg a b f ^ 2 * g x + 2 * A * avg a b g * avg a b f * (f x - avg a b f) + (|A| / y * avg a b f ^ 2 * (g x - avg a b g) ^ 2 + |A| * (M + y) * (f x - avg a b f) ^ 2) - A * (g x * f x ^ 2)
      obtain ⟨g0, g1⟩ := hg x hx
      --> g0 : 0 ≤ g x;  g1 : g x ≤ M
      have u (p q : ℝ) : 2*A*p*q ≤ |A|/y*p^2 + |A| * y*q^2 := by
        rw [div_mul_eq_mul_div, div_add' _ _ _ y0.ne', le_div_iff₀ y0]
        --> ⊢ 2 * A * p * q * y ≤ |A| * p ^ 2 + |A| * y * q ^ 2 * y
        nlinarith [mul_nonneg (sub_nonneg.2 (le_abs_self A)) (sq_nonneg (p+y*q)), mul_nonneg (sub_nonneg.2 (neg_le_abs A)) (sq_nonneg (p-y*q))]
      linarith [u ((g x - avg a b g) * avg a b f) (f x - avg a b f), mul_le_mul_of_nonneg_right (mul_le_mul (le_abs_self A) g1 g0 (abs_nonneg _)) (sq_nonneg (f x - avg a b f))]
  simp only [intervalIntegral.integral_same, dev0 l h, dev2 l h, dev2 l k] at this
  --> this : A * avg a b f ^ 2 * 0 + 2 * A * avg a b g * avg a b f * 0 + (|A| / y * avg a b f ^ 2 * 0 + |A| * (M + y) * 0) - A * 0 ≤ (A * avg a b f ^ 2 * ∫ (t : ℝ) in a..b, g t) + 2 * A * avg a b g * avg a b f * 0 + (|A| / y * avg a b f ^ 2 * vr a b g + |A| * (M + y) * vr a b f) - A * ∫ (t : ℝ) in a..b, g t * f t ^ 2
  simp only [div_eq_mul_inv] at this ⊢; /-> this : … + (|A| * y⁻¹ * avg a b f ^ 2 * 0 + |A| * (M + y) * 0) - A * 0 ≤ … + (|A| * y⁻¹ * avg a b f ^ 2 * vr a b g + |A| * (M + y) * vr a b f) - …  ⊢ … ≤ ((A * ∫ (t : ℝ) in a..b, g t) + |A| * vr a b g * y⁻¹) * avg a b f ^ 2 + |A| * (M + y) * vr a b f -/ linarith
end
lemma cells (x : ℕ → ℝ) (N) {f : ℝ → ℝ} (h : Continuous f) : ∑ i ∈ range N, ∫ t in x i..x (i+1), f t = ∫ t in x 0..x N, f t :=
  intervalIntegral.sum_integral_adjacent_intervals fun _ _ => h.intervalIntegrable _ _
lemma mesh_mono {x : ℕ → ℝ} {N} (m : ∀ i < N, x i < x (i+1)) {i j} (h : i ≤ j) (k : j ≤ N) : x i ≤ x j := by
  induction j, h using Nat.le_induction with
  | base => rfl
  | succ j _ ih => exact (ih (by omega)).trans (m j k).le
lemma cells_le {x : ℕ → ℝ} {N} (m : ∀ i < N, x i < x (i+1)) {f : ℝ → ℝ} (h : Continuous f) (I : Integrable fun t => f t^2) : ∑ i ∈ range N, ∫ t in x i..x (i+1), f t^2 ≤ ∫ t, f t^2 := by
  rw [cells x N (by fun_prop), intervalIntegral.integral_of_le (mesh_mono m (by omega) le_rfl)]
  --> ⊢ ∫ (x : ℝ) in Set.Ioc (x 0) (x N), f x ^ 2 ∂volume ≤ ∫ (t : ℝ), f t ^ 2
  exact setIntegral_le_integral I (.of_forall fun _ => sq_nonneg _)
lemma cells_eq (x : ℕ → ℝ) (N) {f : ℝ → ℝ} (h : Continuous f) (z : ∀ t, t ≤ x 0 ∨ x N ≤ t → f t = 0) : ∫ t, f t = ∑ i ∈ range N, ∫ t in x i..x (i+1), f t := by
  rw [cells x N h, intervalIntegral.integral_eq_integral_of_support_subset]
  --> ⊢ Function.support f ⊆ Set.Ioc (x 0) (x N)
  intro t ht; have := not_or.1 (mt (z t) ht); /-> t : ℝ;  ht : t ∈ Function.support f;  this : ¬t ≤ x 0 ∧ ¬x N ≤ t  ⊢ t ∈ Set.Ioc (x 0) (x N) -/ exact ⟨not_le.1 this.1, (not_le.1 this.2).le⟩
lemma bessel' {α β : Type} (s : Finset α) (t : Finset β) (h : α → ℝ) (E : β → α → ℝ) (D : β → ℝ) (h0 : ∀ n ∈ s, 0 ≤ h n)
    (H : ∀ x, Qf t (fun a b => ∑ n ∈ s, h n * (E a n * E b n)) x ≤ ∑ a ∈ t, x a^2 * D a) (y : α → ℝ) :
    ∑ a ∈ t, (∑ n ∈ s, h n * E a n * y n)^2 / D a ≤ ∑ n ∈ s, h n * y n^2 := by
  let x (a) := (∑ n ∈ s, h n * E a n * y n) / D a
  have H := H x; rw [Qf_rf t x s h fun n a => E a n] at H
  --> H : ∑ k ∈ s, h k * (∑ i ∈ t, x i * E i k) ^ 2 ≤ ∑ a ∈ t, x a ^ 2 * D a
  have a : ∑ n ∈ s, 2 * ((h n * y n) * ∑ a ∈ t, x a * E a n) ≤ ∑ n ∈ s, (h n * y n^2 + h n * (∑ a ∈ t, x a * E a n)^2) := by
    sl n hn; /-> n : α;  hn : n ∈ s  ⊢ 2 * (h n * y n * ∑ a ∈ t, x a * E a n) ≤ h n * y n ^ 2 + h n * (∑ a ∈ t, x a * E a n) ^ 2 -/ linarith [mul_nonneg (h0 n hn) (sq_nonneg (y n - ∑ a ∈ t, x a * E a n))]
  rw [← mul_sum, sw, sum_add_distrib] at a
  --> a : 2 * ∑ k ∈ t, x k * ∑ i ∈ s, h i * y i * E k i ≤ ∑ x ∈ s, h x * y x ^ 2 + ∑ x_1 ∈ s, h x_1 * (∑ a ∈ t, x a * E a x_1) ^ 2
  have b : ∑ a ∈ t, x a^2 * D a = ∑ a ∈ t, (∑ n ∈ s, h n * E a n * y n)^2 / D a := by
    sc a _; by_cases z : D a = 0; simp [z]; simp only [x]; /-> a : β;  x✝ : a ∈ t;  z : ¬D a = 0  ⊢ ((∑ n ∈ s, h n * E a n * y n) / D a) ^ 2 * D a = (∑ n ∈ s, h n * E a n * y n) ^ 2 / D a -/ field_simp
  have c : ∑ a ∈ t, x a * ∑ n ∈ s, h n * y n * E a n = ∑ a ∈ t, (∑ n ∈ s, h n * E a n * y n)^2 / D a := by
    sc a _; simp only [x, mul_right_comm _ (y _)]; /-> a : β;  x✝ : a ∈ t  ⊢ (∑ n ∈ s, h n * E a n * y n) / D a * ∑ x ∈ s, h x * E a x * y x = (∑ n ∈ s, h n * E a n * y n) ^ 2 / D a -/ ring
  linarith
lemma bessel {α : Type} (s : Finset α) (h : α → ℝ) (E : ℕ → α → ℝ) (h0 : ∀ n ∈ s, 0 ≤ h n) {k} {G : ℕ → ℕ → ℝ} (H : Numerics.psd k fun a b => Numerics.dl a b - G a b)
    (e : ∀ a b, G a b = ∑ n ∈ s, h n * (E a n * E b n)) (y : α → ℝ) : ∑ a ∈ range k, (∑ n ∈ s, h n * E a n * y n)^2 ≤ ∑ n ∈ s, h n * y n^2 := by
  simpa using bessel' s (range k) h E (fun _ => 1) h0 (fun x => by simpa [Qf_sub, Qf_dl1, e] using psdq H x) y
section
variable {ι : Type} [Fintype ι] {A B : ι → ι → ℝ}
structure Ps (A : ι → ι → ℝ) : Prop where
  s : ∀ i j, A i j = A j i
  n : ∀ x, 0 ≤ Qf univ A x
lemma Ps.add (h : Ps A) (k : Ps B) : Ps fun i j => A i j + B i j := ⟨fun i j => by rw [h.s, k.s], fun x => by rw [Qf_add]; /-> ⊢ 0 ≤ Qf univ A x + Qf univ B x -/ exact add_nonneg (h.n x) (k.n x)⟩
lemma Ps.sm (h : Ps A) (c : ℝ) (p : 0 ≤ c := by norm_num) : Ps fun i j => c * A i j := ⟨fun i j => by rw [h.s], fun x => by rw [Qf_mul]; /-> ⊢ 0 ≤ c * Qf univ A x -/ exact mul_nonneg p (h.n x)⟩
lemma Ps.cg (h : Ps A) (e : ∀ i j, B i j = A i j := by intros; ring) : Ps B := by rwa [funext₂ e]
lemma Ps.mul (h : Ps A) (k : Ps B) : Ps fun i j => A i j * B i j := by
  classical
  refine ⟨fun i j => by rw [h.s, k.s], fun x => ?_⟩
  --> x : ι → ℝ  ⊢ 0 ≤ Qf univ (fun i j => A i j * B i j) x
  obtain ⟨U, e, h1, h2, h3⟩ := spec A h.s
  --> U : ι → ι → ℝ;  e : ι → ℝ;  h1 : ∀ (a b : ι), ∑ k, U a k * U b k = de a b
  --> h2 : ∀ (k l : ι), ∑ a, U a k * U a l = de k l;  h3 : ∀ (a b : ι), ∑ k, U a k * e k * U b k = A a b
  obtain rfl : A = fun a b => ∑ k, e k * (U a k * U b k) := by ext a b; rw [← h3]; /-> a b : ι  ⊢ ∑ k, U a k * e k * U b k = ∑ k, e k * (U a k * U b k) -/ sr
  --> ⊢ 0 ≤ Qf univ (fun i j => (fun a b => ∑ k, e k * (U a k * U b k)) i j * B i j) x
  simp only [sum_mul, Qf_sum, mul_assoc, Qf_mul]
  --> ⊢ 0 ≤ ∑ x_1, e x_1 * Qf univ (fun i j => U i x_1 * (U j x_1 * B i j)) x
  exact sum_nonneg fun l _ => mul_nonneg (by simpa [Qf_rf, h2, de] using h.n fun a => U a l) ((k.n fun a => x a * U a l).trans_eq (by unfold Qf; /-> l : ι;  x✝ : l ∈ univ  ⊢ ∑ i, ∑ j, (fun a => x a * U a l) i * B i j * (fun a => x a * U a l) j = ∑ i, ∑ j, x i * (fun i j => U i l * (U j l * B i j)) i j * x j -/ sr))
def T3 (A : ℕ → ι → ι → ℝ) (i j : ι) := A 0 i j * A 1 i j * A 2 i j
def T1 (B S : ℕ → ι → ι → ℝ) (i j : ι) := B 0 i j * S 1 i j * S 2 i j + S 0 i j * B 1 i j * S 2 i j + S 0 i j * S 1 i j * B 2 i j
lemma all3 {p : ℕ → Prop} (h : ∀ d < 3, p d) : p 0 ∧ p 1 ∧ p 2 := ⟨h 0 (by omega), h 1 (by omega), h 2 (by omega)⟩
lemma Ps.t3 {S P : ℕ → ι → ι → ℝ} (p : ∀ d < 3, Ps (P d)) (q : ∀ d < 3, Ps fun i j => S d i j - P d i j) : Ps fun i j => T3 S i j - T3 P i j := by
  obtain ⟨p0, p1, p2⟩ := all3 p; obtain ⟨q0, q1, q2⟩ := all3 q
  --> p0 : Ps (P 0);  p1 : Ps (P 1);  p2 : Ps (P 2);  q0 : Ps fun i j => S 0 i j - P 0 i j
  --> q1 : Ps fun i j => S 1 i j - P 1 i j;  q2 : Ps fun i j => S 2 i j - P 2 i j
  exact ((((q0.mul (p1.add q1)).add (p0.mul q1)).mul (p2.add q2)).add ((p0.mul p1).mul q2)).cg (by intros; unfold T3; /-> i✝ j✝ : ι  ⊢ S 0 i✝ j✝ * S 1 i✝ j✝ * S 2 i✝ j✝ - P 0 i✝ j✝ * P 1 i✝ j✝ * P 2 i✝ j✝ = ((S 0 i✝ j✝ - P 0 i✝ j✝) * (P 1 i✝ j✝ + (S 1 i✝ j✝ - P 1 i✝ j✝)) + P 0 i✝ j✝ * (S 1 i✝ j✝ - P 1 i✝ j✝)) * (P 2 i✝ j✝ + (S 2 i✝ j✝ - P 2 i✝ j✝)) + P 0 i✝ j✝ * P 1 i✝ j✝ * (S 2 i✝ j✝ - P 2 i✝ j✝) -/ ring)
lemma Ps.kin {S P K R : ℕ → ι → ι → ℝ} (c : ℝ) (c0 : 0 ≤ c) (p : ∀ d < 3, Ps (P d)) (q : ∀ d < 3, Ps fun i j => S d i j - P d i j) (r : ∀ d < 3, Ps (R d))
    (k : ∀ d < 3, Ps fun i j => K d i j - R d i j - c * (S d i j - P d i j)) : Ps fun i j => T1 K S i j - T1 R P i j - c * (T3 S i j - T3 P i j) := by
  obtain ⟨p0, p1, p2⟩ := all3 p; obtain ⟨q0, q1, q2⟩ := all3 q; obtain ⟨r0, r1, r2⟩ := all3 r; obtain ⟨k0, k1, k2⟩ := all3 k
  --> p0 : Ps (P 0);  p1 : Ps (P 1);  p2 : Ps (P 2);  q0 : Ps fun i j => S 0 i j - P 0 i j
  --> q1 : Ps fun i j => S 1 i j - P 1 i j;  q2 : Ps fun i j => S 2 i j - P 2 i j;  r0 : Ps (R 0)
  --> r1 : Ps (R 1);  r2 : Ps (R 2);  k0 : Ps fun i j => K 0 i j - R 0 i j - c * (S 0 i j - P 0 i j)
  --> k1 : Ps fun i j => K 1 i j - R 1 i j - c * (S 1 i j - P 1 i j)
  --> k2 : Ps fun i j => K 2 i j - R 2 i j - c * (S 2 i j - P 2 i j)
  have s0 := p0.add q0; have s1 := p1.add q1; have s2 := p2.add q2
  --> s0 : Ps fun i j => P 0 i j + (S 0 i j - P 0 i j);  s1 : Ps fun i j => P 1 i j + (S 1 i j - P 1 i j)
  --> s2 : Ps fun i j => P 2 i j + (S 2 i j - P 2 i j)
  exact (((((k0.mul s1).mul s2).add (((k1.add (q1.sm 0)).mul s0).mul s2)).add ((k2.mul s0).mul s1)).add
    ((((r0.mul ((q1.mul s2).add (p1.mul q2))).add (r1.mul ((q0.mul s2).add (p0.mul q2)))).add ((r2.add (q2.sm c c0)).mul ((q0.mul s1).add (p0.mul q1)))).add (((q0.mul q1).mul s2).sm c c0))).cg (by intros; unfold T3 T1; /-> i✝ j✝ : ι  ⊢ (long) -/ ring)
lemma Ps.pot {S g A B : ℕ → ι → ι → ℝ} (a ν : ℝ) (p : ∀ d < 3, Ps (g d)) (q : ∀ d < 3, Ps fun i j => ν * S d i j - g d i j) (r : ∀ d < 3, Ps (A d))
    (s : ∀ d < 3, Ps fun i j => ν * S d i j - A d i j) (b : ∀ d < 3, Ps (B d)) (k : ∀ d < 3, Ps fun i j => B d i j - a * (g d i j - A d i j)) :
    Ps fun i j => ν^2 * T1 B S i j - a * (T3 g i j - T3 A i j) := by
  obtain ⟨p0, p1, p2⟩ := all3 p; obtain ⟨q0, q1, q2⟩ := all3 q; obtain ⟨r0, r1, r2⟩ := all3 r; obtain ⟨k0, k1, k2⟩ := all3 k
  --> p0 : Ps (g 0);  p1 : Ps (g 1);  p2 : Ps (g 2);  q0 : Ps fun i j => ν * S 0 i j - g 0 i j
  --> q1 : Ps fun i j => ν * S 1 i j - g 1 i j;  q2 : Ps fun i j => ν * S 2 i j - g 2 i j;  r0 : Ps (A 0)
  --> r1 : Ps (A 1);  r2 : Ps (A 2);  k0 : Ps fun i j => B 0 i j - a * (g 0 i j - A 0 i j)
  --> k1 : Ps fun i j => B 1 i j - a * (g 1 i j - A 1 i j)
  --> k2 : Ps fun i j => B 2 i j - a * (g 2 i j - A 2 i j)
  obtain ⟨s0, s1, s2⟩ := all3 s; obtain ⟨b0, b1, b2⟩ := all3 b
  --> s0 : Ps fun i j => ν * S 0 i j - A 0 i j;  s1 : Ps fun i j => ν * S 1 i j - A 1 i j
  --> s2 : Ps fun i j => ν * S 2 i j - A 2 i j;  b0 : Ps (B 0);  b1 : Ps (B 1);  b2 : Ps (B 2)
  exact (((((k0.mul p1).mul p2).add ((k1.mul r0).mul p2)).add ((k2.mul r0).mul r1)).add
    (((b0.mul ((q1.mul (p2.add q2)).add (p1.mul q2))).add (b1.mul ((s0.mul (p2.add q2)).add (r0.mul q2)))).add (b2.mul ((s0.mul (r1.add s1)).add (r0.mul s1))))).cg (by intros; unfold T3 T1; ring)
/-- `A` is the symmetric matrix of the quadratic form `q`. -/
structure Rp (A : ι → ι → ℝ) (q : (ι → ℝ) → ℝ) : Prop where
  s : ∀ i j, A i j = A j i
  e : ∀ x, Qf univ A x = q x
variable {p q : (ι → ℝ) → ℝ}
lemma Rp.add (h : Rp A p) (k : Rp B q) : Rp (fun i j => A i j + B i j) fun x => p x + q x := ⟨fun i j => by rw [h.s, k.s], fun x => by rw [Qf_add, h.e, k.e]⟩
lemma Rp.sub (h : Rp A p) (k : Rp B q) : Rp (fun i j => A i j - B i j) fun x => p x - q x := ⟨fun i j => by rw [h.s, k.s], fun x => by rw [Qf_sub, h.e, k.e]⟩
lemma Rp.mul (h : Rp A p) (c : ℝ) : Rp (fun i j => c * A i j) fun x => c * p x := ⟨fun i j => by rw [h.s], fun x => by rw [Qf_mul, h.e]⟩
lemma Rp.sum (s : Finset ℕ) {A : ℕ → ι → ι → ℝ} {p : ℕ → (ι → ℝ) → ℝ} (h : ∀ k, Rp (A k) (p k)) : Rp (fun i j => ∑ k ∈ s, A k i j) fun x => ∑ k ∈ s, p k x :=
  ⟨fun i j => sum_congr rfl fun k _ => (h k).s i j, fun x => by rw [Qf_sum]; sc k _; /-> k : ℕ;  x✝ : k ∈ s  ⊢ Qf univ (A k) x = p k x -/ exact (h k).e x⟩
lemma Rp.ps (h : Rp A p) (k : ∀ x, 0 ≤ p x) : Ps A := ⟨h.s, fun x => h.e x ▸ k x⟩
def RF (n : ℕ) (w : ℕ → ℝ) (z : ℕ → ι → ℝ) (i j : ι) := ∑ k ∈ range n, w k * (z k i * z k j)
lemma Rp.rf (n w) {z : ℕ → ι → ℝ} {l : ℕ → (ι → ℝ) → ℝ} (h : ∀ k x, ∑ i, x i * z k i = l k x) : Rp (RF n w z) fun x => ∑ k ∈ range n, w k * l k x^2 :=
  ⟨fun i j => by unfold RF; sr, fun x => (Qf_rf _ _ _ _ _).trans (by simp only [h])⟩
lemma Ps.rf {n w} (z : ℕ → ι → ℝ) (h : ∀ k < n, 0 ≤ w k) : Ps (RF n w z) :=
  (Rp.rf n w fun _ _ => rfl).ps fun _ => sum_nonneg fun k hk => mul_nonneg (h k (mr hk)) (sq_nonneg _)
def lc (f : ι → ℝ → ℝ) (x : ι → ℝ) (t : ℝ) := ∑ i, x i * f i t
lemma lc_c {f : ι → ℝ → ℝ} (h : ∀ i, Continuous (f i)) (x) : Continuous (lc f x) := by unfold lc; /-> ⊢ Continuous fun t => ∑ i, x i * f i t -/ fun_prop
lemma lc_avg {f : ι → ℝ → ℝ} (h : ∀ i, Continuous (f i)) (a b x) : ∑ i, x i * avg a b (f i) = avg a b (lc f x) := by
  unfold avg lc; rw [intervalIntegral.integral_finset_sum fun i _ => Continuous.intervalIntegrable (by fun_prop) _ _]; /-> ⊢ ∑ i, x i * ((∫ (t : ℝ) in a..b, f i t) / (b - a)) = (∑ i, ∫ (x_1 : ℝ) in a..b, x i * f i x_1) / (b - a) -/ simp [sum_div, mul_div_assoc]
def GF (g : ℝ → ℝ) (f : ι → ℝ → ℝ) (i j : ι) := ∫ t, g t * (f i t * f j t)
def SF (f : ι → ℝ → ℝ) (i j : ι) := ∫ t, f i t * f j t
lemma Rp.gf {f : ι → ℝ → ℝ} (h : ∀ i, Sm (f i)) {g} (hg : Continuous g) : Rp (GF g f) fun x => ∫ t, g t * lc f x t^2 :=
  ⟨fun i j => by simp only [GF, mul_comm], fun x => (HI.qf univ x fun i j => ((h i).mul (h j)).hw hg).e.symm⟩
lemma sf_hi {f : ι → ℝ → ℝ} (h : ∀ i j, Integrable fun t => f i t * f j t) (x) : HI (fun t => lc f x t^2) (Qf univ (SF f) x) :=
  (HI.qf univ x (w := fun _ => 1) (f := f) fun i j => (hi (h i j)).cf fun _ => one_mul _).cf fun _ => (one_mul _).symm
lemma Rp.sf {f : ι → ℝ → ℝ} (h : ∀ i j, Integrable fun t => f i t * f j t) : Rp (SF f) fun x => ∫ t, lc f x t^2 :=
  ⟨fun i j => by simp only [SF, mul_comm], fun x => (sf_hi h x).e.symm⟩
lemma Rp.ss {f : ι → ℝ → ℝ} (h : ∀ i, Sm (f i)) : Rp (SF f) fun x => ∫ t, lc f x t^2 := .sf fun i j => ((h i).mul (h j)).h.i
lemma Rp.kf {f : ι → ℝ → ℝ} (h : ∀ i, Sm (f i)) : Rp (SF fun i => deriv (f i)) fun x => ∫ t, deriv (lc f x) t^2 := by
  have this (x t) : deriv (lc f x) t = lc (fun i => deriv (f i)) x t := Dv_sum univ x h 1 t
  simp only [this]; /-> ⊢ Rp (SF fun i => deriv (f i)) fun x => ∫ (t : ℝ), lc (fun i => deriv (f i)) x t ^ 2 -/ exact .ss fun i => (h i).der
def VF (a b : ℝ) (f : ι → ℝ → ℝ) (i j : ι) := (b-a) * (avg a b (fun t => f i t * f j t) - avg a b (f i) * avg a b (f j))
lemma Rp.vf {f : ι → ℝ → ℝ} (h : ∀ i, Continuous (f i)) (a b) : Rp (VF a b f) fun x => vr a b (lc f x) := by
  refine ⟨fun i j => by simp only [VF, mul_comm], fun x => ?_⟩
  --> x : ι → ℝ  ⊢ Qf univ (VF a b f) x = vr a b (lc f x)
  unfold VF; rw [Qf_mul, Qf_sub, Qf_sq, lc_avg h, vr, mul_sub]; congr 1
  --> ⊢ (b - a) * Qf univ (fun i j => avg a b fun t => f i t * f j t) x = ∫ (t : ℝ) in a..b, lc f x t ^ 2
  by_cases e : b - a = 0
  --> e : b - a = 0
  · simp [sub_eq_zero.1 e]
  --> e : ¬b - a = 0
  rw [mul_comm, ← eq_div_iff e]
  --> ⊢ Qf univ (fun i j => avg a b fun t => f i t * f j t) x = (∫ (t : ℝ) in a..b, lc f x t ^ 2) / (b - a)
  refine Eq.trans ?_ ((lc_avg (f := fun (p : ι × ι) t => f p.1 t * f p.2 t) (fun p => (h _).mul (h _)) a b fun p => x p.1 * x p.2).trans ?_)
  --> ⊢ … = ∑ i, x i.1 * x i.2 * avg a b fun t => f i.1 t * f i.2 t
  · rw [Fintype.sum_prod_type, Qf]; /-> ⊢ ∑ i, ∑ j, (x i * avg a b fun t => f i t * f j t) * x j = ∑ x_1, ∑ y, x (x_1, y).1 * x (x_1, y).2 * avg a b fun t => f (x_1, y).1 t * f (x_1, y).2 t -/ sr
  --> ⊢ avg a b (lc (fun p t => f p.1 t * f p.2 t) fun p => x p.1 * x p.2) = …
  · unfold avg; congr 2; ext t; simp only [lc, sq, Fintype.sum_prod_type, _root_.ss]; /-> t : ℝ  ⊢ ∑ x_1, ∑ x_2, x x_1 * x x_2 * (f x_1 t * f x_2 t) = ∑ i, ∑ j, x i * f i t * (x j * f j t) -/ sr
end
abbrev J3 := ℕ × ℕ × ℕ
def bx (n : ℕ → ℕ) : Finset J3 := range (n 0) ×ˢ range (n 1) ×ˢ range (n 2)
lemma mem_bx {n I} : I ∈ bx n ↔ I.1 < n 0 ∧ I.2.1 < n 1 ∧ I.2.2 < n 2 := by simp [bx]
lemma sum_bx (n) (f : J3 → ℝ) : ∑ I ∈ bx n, f I = ∑ i ∈ range (n 0), ∑ j ∈ range (n 1), ∑ k ∈ range (n 2), f (i,j,k) := by simp only [bx, sum_product]
def p3 (w : ℕ → ℕ → ℝ) (I : J3) := w 0 I.1 * w 1 I.2.1 * w 2 I.2.2
def k3 (M : ℕ → ℕ → ℕ → ℝ) (I J : J3) := M 0 I.1 J.1 * M 1 I.2.1 J.2.1 * M 2 I.2.2 J.2.2
lemma s3 (n : ℕ → ℕ) (a b c : ℕ → ℝ) : (∑ i ∈ range (n 0), a i) * (∑ i ∈ range (n 1), b i) * (∑ i ∈ range (n 2), c i) = ∑ I ∈ bx n, a I.1 * b I.2.1 * c I.2.2 := by
  simp only [sum_bx, ← mul_sum, ← sum_mul]
def tn {ι} [Fintype ι] (x : ι → ℝ) (z : ℕ → ℕ → ι → ℝ) (I : J3) := ∑ i, x i * (z 0 I.1 i * z 1 I.2.1 i * z 2 I.2.2 i)
lemma rf3 {ι : Type} [Fintype ι] (x : ι → ℝ) (n : ℕ → ℕ) (a b c : ℕ → ℝ) (z : ℕ → ℕ → ι → ℝ) :
    Qf univ (fun i j => RF (n 0) a (z 0) i j * RF (n 1) b (z 1) i j * RF (n 2) c (z 2) i j) x = ∑ I ∈ bx n, a I.1 * b I.2.1 * c I.2.2 * tn x z I ^2 := by
  unfold tn; rw [← Qf_rf]; refine Qf_cg fun i _ j _ => ?_; unfold RF; rw [s3]; /-> i : ι;  x✝¹ : i ∈ univ;  j : ι;  x✝ : j ∈ univ  ⊢ ∑ I ∈ bx n, a I.1 * (z 0 I.1 i * z 0 I.1 j) * (b I.2.1 * (z 1 I.2.1 i * z 1 I.2.1 j)) * (c I.2.2 * (z 2 I.2.2 i * z 2 I.2.2 j)) = ∑ k ∈ bx n, a k.1 * b k.2.1 * c k.2.2 * (z 0 k.1 i * z 1 k.2.1 i * z 2 k.2.2 i * (z 0 k.1 j * z 1 k.2.1 j * z 2 k.2.2 j)) -/ sr
lemma tn_push {ι : Type} [Fintype ι] (x : ι → ℝ) (n M) (z : ℕ → ℕ → ι → ℝ) (I) : ∑ J ∈ bx n, k3 M I J * tn x z J = tn x (fun d a i => ∑ k ∈ range (n d), M d a k * z d k i) I := by
  unfold tn; rw [sw]; sc i _; rw [s3]; congr 1; unfold k3; /-> i : ι;  x✝ : i ∈ univ  ⊢ ∑ i_1 ∈ bx n, M 0 I.1 i_1.1 * M 1 I.2.1 i_1.2.1 * M 2 I.2.2 i_1.2.2 * (z 0 i_1.1 i * z 1 i_1.2.1 i * z 2 i_1.2.2 i) = ∑ I_1 ∈ bx n, M 0 I.1 I_1.1 * z 0 I_1.1 i * (M 1 I.2.1 I_1.2.1 * z 1 I_1.2.1 i) * (M 2 I.2.2 I_1.2.2 * z 2 I_1.2.2 i) -/ sr
lemma sum_dm (a b : ℕ) (f : ℕ → ℝ) : ∑ p ∈ range (a*b), f p = ∑ i ∈ range a, ∑ j ∈ range b, f (i*b+j) := by
  induction a with
  | zero => simp
  | succ a ih => rw [add_mul, one_mul, sum_range_add, ih, sum_range_succ]
lemma dm1 {b j : ℕ} (h : j < b) (i) : (i*b+j)/b = i := by rw [mul_comm, Nat.mul_add_div (by omega), Nat.div_eq_of_lt h]; rfl
lemma dm2 {b j : ℕ} (h : j < b) (i) : (i*b+j)%b = j := by simp [Nat.mod_eq_of_lt h]

end

end
section
open MeasureTheory Finset Filter Topology Numerics
noncomputable section
/-! From the continuum to cell averages. -/
def mn (d i : ℕ) (f : ℝ → ℝ) := avg (XX d i) (XX d (i+1)) f
def vv (d i : ℕ) (f : ℝ → ℝ) := vr (XX d i) (XX d (i+1)) f
def co (d a : ℕ) (f : ℝ → ℝ) := ∑ i ∈ range (nN d), hh d i * EE d a i * mn d i f
def zo (d r : ℕ) (f : ℝ → ℝ) := ∑ a ∈ range (nE d), Zr d r a * co d a f
def be (d s i : ℕ) := |am s| * (1.5 * gm d s i + 0.0001)
def wq1 (d s : ℕ) (f : ℝ → ℝ) := ∑ i ∈ range (nN d), hh d i * wv d s i * mn d i f^2
def aq (d s : ℕ) (f : ℝ → ℝ) := if s < nW then wq1 d s f else ∑ r ∈ range (mz d s), 1 * zo d (ro d s + r) f^2
def bq (d s : ℕ) (f : ℝ → ℝ) := am s * (wq1 d s f - aq d s f) + ∑ i ∈ range (nN d), be d s i * vv d i f
lemma Sm.sq {f : ℝ → ℝ} (h : Sm f) : Integrable fun t => f t^2 := h.ig (h.c.pow 2)
lemma Good.lc {ι : Type} [Fintype ι] {d} {f : ι → ℝ → ℝ} (h : ∀ i, Good d (f i)) (x) : Good d (lc f x) :=
  ⟨Sm.sum _ _ fun i => (h i).s, fun t ht => by simp [_root_.lc, (h _).z t ht]⟩
lemma Good.out {d f} (h : Good d f) {a b : ℝ} (ha : a ≤ -LL d - 0.000001) (hb : LL d + 0.000001 ≤ b) (t) (ht : t ≤ a ∨ b ≤ t) : f t = 0 :=
  h.z t (by rcases ht with ht | ht <;> linarith [le_abs_self t, neg_le_abs t])
variable [Fa]
section
variable {d : ℕ} (hd : d < 3) {f : ℝ → ℝ}
include hd
lemma hh_pos {i} (h : i < nN d) : 0 < hh d i := (F_mesh d hd).2.2.2.2 i h
lemma XX_lt (i) (h : i < nN d) : XX d i < XX d (i+1) := sub_pos.1 (hh_pos hd h)
lemma Good.o (h : Good d f) (t) : t ≤ XX d 0 ∨ XX d (nN d) ≤ t → f t = 0 := h.out (F_mesh d hd).1 (F_mesh d hd).2.1 t
lemma bes1 (y : ℕ → ℝ) : ∑ a ∈ range (nE d), (∑ i ∈ range (nN d), hh d i * EE d a i * y i)^2 ≤ ∑ i ∈ range (nN d), hh d i * y i^2 :=
  bessel _ _ _ (fun _ h => (hh_pos hd (mr h)).le) (F_bes d hd) (fun _ _ => by sr) y
lemma bes0 (h : Continuous f) (I : Integrable fun t => f t^2) : ∑ i ∈ range (nN d), hh d i * mn d i f^2 ≤ ∫ t, f t^2 :=
  le_trans (sum_le_sum fun i hi => sub_nonneg.1 (vr_nn (XX_lt hd i (mr hi)) h)) (cells_le (XX_lt hd) h I)
lemma aq_bd {s} (hs : s < nS) (f) : 0 ≤ aq d s f ∧ aq d s f ≤ wq1 d s f := by
  have w (i) (hi : i ∈ range (nN d)) := (F_wv d hd s hs i (mr hi)).1
  --> w : ∀ i ∈ range (nN d), 0 < wv d s i
  have p (i) (hi : i ∈ range (nN d)) := (mul_pos (hh_pos hd (mr hi)) (w i hi)).le
  --> p : ∀ i ∈ range (nN d), 0 ≤ hh d i * wv d s i
  unfold aq; split_ifs with c
  --> c : s < nW  ⊢ 0 ≤ wq1 d s f ∧ wq1 d s f ≤ wq1 d s f
  · exact ⟨sum_nonneg fun i hi => mul_nonneg (p i hi) (sq_nonneg _), le_rfl⟩
  --> c : ¬s < nW
  --> ⊢ 0 ≤ ∑ r ∈ range (mz d s), 1 * zo d (ro d s + r) f ^ 2 ∧ ∑ r ∈ range (mz d s), 1 * zo d (ro d s + r) f ^ 2 ≤ wq1 d s f
  refine ⟨by positivity, le_trans (le_of_eq ?_) (bessel _ _ (fun a i => ZF d (ro d s + a) i / wv d s i) p ((F_aro d hd s hs).resolve_left c) (fun a b => ?_) _)⟩
  --> ⊢ … = ∑ a ∈ range (mz d s), (∑ n ∈ range (nN d), hh d n * wv d s n * (ZF d (ro d s + a) n / wv d s n) * mn d n f) ^ 2
  · sc r _; rw [one_mul]; congr 1; unfold zo co
    --> r : ℕ;  x✝ : r ∈ range (mz d s)
    --> ⊢ ∑ a ∈ range (nE d), Zr d (ro d s + r) a * ∑ i ∈ range (nN d), hh d i * EE d a i * mn d i f = ∑ n ∈ range (nN d), hh d n * wv d s n * (ZF d (ro d s + r) n / wv d s n) * mn d n f
    simp only [mul_sum]; rw [sum_comm]; sc i hi; have := w i hi
    --> i : ℕ;  hi : i ∈ range (nN d);  this : 0 < wv d s i
    --> ⊢ ∑ x ∈ range (nE d), Zr d (ro d s + r) x * (hh d i * EE d x i * mn d i f) = hh d i * wv d s i * (ZF d (ro d s + r) i / wv d s i) * mn d i f
    simp only [ZF, sum_div, mul_sum, sum_mul]; sc a _; /-> a : ℕ;  x✝ : a ∈ range (nE d)  ⊢ Zr d (ro d s + r) a * (hh d i * EE d a i * mn d i f) = hh d i * wv d s i * (Zr d (ro d s + r) a * EE d a i / wv d s i) * mn d i f -/ field_simp
  --> a b : ℕ
  --> ⊢ ∑ i ∈ range (nN d), hh d i * ZF d (ro d s + a) i * ZF d (ro d s + b) i / wv d s i = ∑ n ∈ range (nN d), hh d n * wv d s n * (ZF d (ro d s + a) n / wv d s n * (ZF d (ro d s + b) n / wv d s n))
  · sc i hi; have := w i hi; /-> i : ℕ;  hi : i ∈ range (nN d);  this : 0 < wv d s i  ⊢ … = hh d i * wv d s i * (ZF d (ro d s + a) i / wv d s i * (ZF d (ro d s + b) i / wv d s i)) -/ field_simp
lemma bq_nn {s} (hs : s < nS) (h : Continuous f) : 0 ≤ bq d s f := by
  refine add_nonneg ?_ (sum_nonneg fun i hi => mul_nonneg (by unfold be gm; positivity) (vr_nn (XX_lt hd i (mr hi)) h))
  --> ⊢ 0 ≤ am s * (wq1 d s f - aq d s f)
  rcases (F_am s hs).2.2.1 with c | c
  --> c : s < nW
  · simp [aq, c]
  --> c : 0 < am s
  · exact mul_nonneg c.le (sub_nonneg.2 (aq_bd hd hs f).2)
lemma g_bd {s} (hs : s < nS) (h : Good d f) : am s * ((∫ t, gs (ex s d) (ce s d) t * f t^2) - aq d s f) ≤ bq d s f := by
  have c := h.s.c; have e := (F_am s hs).2.2.2 d hd; have a := abs_pos.1 (F_am s hs).1
  --> c : Continuous f;  e : 0 < ex s d;  a : am s ≠ 0
  suffices am s * (∫ t, gs (ex s d) (ce s d) t * f t^2) ≤ am s * wq1 d s f + ∑ i ∈ range (nN d), be d s i * vv d i f by unfold bq; /-> this : am s * ∫ (t : ℝ), gs (ex s d) (ce s d) t * f t ^ 2 ≤ am s * wq1 d s f + ∑ i ∈ range (nN d), be d s i * vv d i f  ⊢ … ≤ am s * (wq1 d s f - aq d s f) + ∑ i ∈ range (nN d), be d s i * vv d i f -/ linarith
  rw [cells_eq (XX d) (nN d) (by fun_prop) fun t ht => by simp [h.o hd t ht], wq1, mul_sum, mul_sum, ← sum_add_distrib]
  --> ⊢ ∑ i ∈ range (nN d), am s * ∫ (t : ℝ) in XX d i..XX d (i + 1), gs (ex s d) (ce s d) t * f t ^ 2 ≤ ∑ x ∈ range (nN d), (am s * (hh d x * wv d s x * mn d x f ^ 2) + be d s x * vv d x f)
  sl i hi; have p := hh_pos hd (mr hi)
  --> i : ℕ;  hi : i ∈ range (nN d);  p : 0 < hh d i
  --> ⊢ … ≤ am s * (hh d i * wv d s i * mn d i f ^ 2) + be d s i * vv d i f
  have g0 : 0 < gm d s i := Real.exp_pos _
  refine (cellg (XX_lt hd i (mr hi)) c (gs_c _ _) (am s) (M := gm d s i) (y := gm d s i/2+0.0001) (by positivity) fun x hx => ⟨(gs_pos _ _ _).le, ?_⟩).trans (add_le_add ?_ (le_of_eq (by unfold be vv; /-> ⊢ |am s| * (gm d s i + (gm d s i / 2 + 1e-4)) * vr (XX d i) (XX d (i + 1)) f = |am s| * (1.5 * gm d s i + 1e-4) * vr (XX d i) (XX d (i + 1)) f -/ ring)))
  --> x : ℝ;  hx : x ∈ Set.Icc (XX d i) (XX d (i + 1))  ⊢ gs (ex s d) (ce s d) x ≤ gm d s i
  · refine Real.exp_le_exp.2 (mul_le_mul_of_nonpos_left ?_ (by linarith))
    --> ⊢ max 0 (max (XX d i - ce s d) (ce s d - XX d (i + 1))) ^ 2 ≤ (x - ce s d) ^ 2
    rw [← sq_abs (x - _)]; /-> ⊢ max 0 (max (XX d i - ce s d) (ce s d - XX d (i + 1))) ^ 2 ≤ |x - ce s d| ^ 2 -/ refine pow_le_pow_left₀ (le_max_left _ _) (max_le (abs_nonneg _) (max_le ?_ ?_)) 2 <;> linarith [hx.1, hx.2, le_abs_self (x - ce s d), neg_le_abs (x - ce s d)]
  --> ⊢ ((am s * ∫ (t : ℝ) in XX d i..XX d (i + 1), gs (ex s d) (ce s d) t) + |am s| * vr (XX d i) (XX d (i + 1)) (gs (ex s d) (ce s d)) / (gm d s i / 2 + 1e-4)) * avg (XX d i) (XX d (i + 1)) f ^ 2 ≤ …
  · rw [← mul_assoc]; refine mul_le_mul_of_nonneg_right ?_ (sq_nonneg _)
    --> ⊢ … + … ≤ am s * (hh d i * wv d s i)
    have this (t) : gs (ex s d) (ce s d) t^2 = gs (2 * ex s d) (ce s d) t := by rw [sq]; simp only [gs, ← Real.exp_add]; congr 1; /-> ⊢ -ex s d * (t - ce s d) ^ 2 + -ex s d * (t - ce s d) ^ 2 = -(2 * ex s d) * (t - ce s d) ^ 2 -/ ring
    simp only [vr, avg, this, gs_int e, gs_int (mul_pos two_pos e), wv, show XX d (i+1) - XX d i = hh d i from rfl]
    refine (le_add_of_nonneg_right (b := 0.00001 * hh d i) (by positivity)).trans_eq ?_
    generalize gm d s i/2+0.0001 = y; field_simp; ring
lemma fv_bd (h : Good d f) : Qf (range (nN d)) (fun i j => cd d i * (dl i j - dl i (j+1)) - cd d (i+1) * (dl (i+1) j - dl (i+1) (j+1))) (fun i => mn d i f)
    ≤ ∑ i ∈ range (nN d), (ck - th d i) * ∫ t in XX d i..XX d (i+1), deriv f t^2 := by
  let J (i) := ∑ j ∈ range (nN d), (dl i j - dl i (j+1)) * mn d j f
  let p (i) := cd d i * J i
  have Q : Qf (range (nN d)) (fun i j => cd d i * (dl i j - dl i (j+1)) - cd d (i+1) * (dl (i+1) j - dl (i+1) (j+1))) (fun i => mn d i f) = ∑ i ∈ range (nN d), mn d i f * (p i - p (i+1)) := by
    sc i _; simp only [p, J, mul_sum, ← sum_sub_distrib]; /-> i : ℕ;  x✝ : i ∈ range (nN d)  ⊢ ∑ x ∈ range (nN d), mn d i f * (cd d i * (dl i x - dl i (x + 1)) - cd d (i + 1) * (dl (i + 1) x - dl (i + 1) (x + 1))) * mn d x f = ∑ i_1 ∈ range (nN d), mn d i f * (cd d i * ((dl i i_1 - dl i (i_1 + 1)) * mn d i_1 f) - cd d (i + 1) * ((dl (i + 1) i_1 - dl (i + 1) (i_1 + 1)) * mn d i_1 f)) -/ sr
  have A : ∑ i ∈ range (nN d), rs d i * (p i^2 + p (i+1)^2) = ∑ i ∈ range (nN d), mn d i f * (p i - p (i+1)) := by
    trans ∑ i ∈ range (nN d + 1), (rs d i + if i = 0 then 0 else rs d (i-1)) * p i^2
    --> ⊢ … = ∑ i ∈ range (nN d + 1), (rs d i + if i = 0 then 0 else rs d (i - 1)) * p i ^ 2
    · simp only [add_mul, mul_add, sum_add_distrib]; rw [sum_range_succ, sum_range_succ']; /-> ⊢ ∑ x ∈ range (nN d), rs d x * p x ^ 2 + ∑ x ∈ range (nN d), rs d x * p (x + 1) ^ 2 = ∑ x ∈ range (nN d), rs d x * p x ^ 2 + rs d (nN d) * p (nN d) ^ 2 + (∑ k ∈ range (nN d), (if k + 1 = 0 then 0 else rs d (k + 1 - 1)) * p (k + 1) ^ 2 + (if 0 = 0 then 0 else rs d (0 - 1)) * p 0 ^ 2) -/ simp [show rs d (nN d) = 0 by simp [rs]]
    --> ⊢ ∑ i ∈ range (nN d + 1), (rs d i + if i = 0 then 0 else rs d (i - 1)) * p i ^ 2 = …
    trans ∑ i ∈ range (nN d + 1), p i * J i
    --> ⊢ … = ∑ i ∈ range (nN d + 1), p i * J i
    · sc i _; simp only [p, cd]; generalize (rs d i + _) = r; by_cases z : r = 0; simp [z]; /-> i : ℕ;  x✝ : i ∈ range (nN d + 1);  r : ℝ;  z : ¬r = 0  ⊢ r * (1 / r * J i) ^ 2 = 1 / r * J i * J i -/ field_simp
    --> ⊢ ∑ i ∈ range (nN d + 1), p i * J i = ∑ i ∈ range (nN d), mn d i f * (p i - p (i + 1))
    simp only [J, mul_comm _ (mn _ _ _)]; rw [sw]; sc j hj; /-> j : ℕ;  hj : j ∈ range (nN d)  ⊢ mn d j f * ∑ i ∈ range (nN d + 1), p i * (dl i j - dl i (j + 1)) = mn d j f * (p j - p (j + 1)) -/ simp [mul_sub, dl, mr hj, (mr hj).le]
  have B := sum_range_sub (fun i => p i * f (XX d i)) (nN d)
  --> B : ∑ i ∈ range (nN d), (p (i + 1) * f (XX d (i + 1)) - p i * f (XX d i)) = p (nN d) * f (XX d (nN d)) - p 0 * f (XX d 0)
  rw [h.o hd _ (.inl le_rfl), h.o hd _ (.inr le_rfl)] at B
  --> B : ∑ i ∈ range (nN d), (p (i + 1) * f (XX d (i + 1)) - p i * f (XX d i)) = p (nN d) * 0 - p 0 * 0
  refine le_trans (le_of_eq ?_) (sum_le_sum fun i hi => flux (XX_lt hd i (mr hi)) h.s (sub_pos.2 (F_th d hd i (mr hi))) (p i) (p (i+1)))
  --> ⊢ … = ∑ i ∈ range (nN d), (2 * p i * (avg (XX d i) (XX d (i + 1)) f - f (XX d i)) + 2 * p (i + 1) * (f (XX d (i + 1)) - avg (XX d i) (XX d (i + 1)) f) - (XX d (i + 1) - XX d i) / (2 * (ck - th d i)) * (p i ^ 2 + p (i + 1) ^ 2))
  trans 2 * (∑ i ∈ range (nN d), mn d i f * (p i - p (i+1))) + 2 * (∑ i ∈ range (nN d), (p (i+1) * f (XX d (i+1)) - p i * f (XX d i))) - ∑ i ∈ range (nN d), rs d i * (p i^2 + p (i+1)^2)
  --> ⊢ … = 2 * ∑ i ∈ range (nN d), mn d i f * (p i - p (i + 1)) + 2 * ∑ i ∈ range (nN d), (p (i + 1) * f (XX d (i + 1)) - p i * f (XX d i)) - ∑ i ∈ range (nN d), rs d i * (p i ^ 2 + p (i + 1) ^ 2)
  · linarith
  --> ⊢ 2 * ∑ i ∈ range (nN d), mn d i f * (p i - p (i + 1)) + 2 * ∑ i ∈ range (nN d), (p (i + 1) * f (XX d (i + 1)) - p i * f (XX d i)) - ∑ i ∈ range (nN d), rs d i * (p i ^ 2 + p (i + 1) ^ 2) = …
  rw [mul_sum, mul_sum, ← sum_add_distrib, ← sum_sub_distrib]; sc i hi; simp only [rs, mr hi, if_true, mn, hh]; /-> i : ℕ;  hi : i ∈ range (nN d)  ⊢ 2 * (avg (XX d i) (XX d (i + 1)) f * (p i - p (i + 1))) + 2 * … - … = 2 * p i * (avg (XX d i) (XX d (i + 1)) f - f (XX d i)) + 2 * p (i + 1) * (f (XX d (i + 1)) - avg (XX d i) (XX d (i + 1)) f) - (XX d (i + 1) - XX d i) / (2 * (ck - th d i)) * (p i ^ 2 + p (i + 1) ^ 2) -/ ring
lemma kin1 (h : Good d f) : 0 ≤ ck * (∫ t, deriv f t^2) - 1.01^2 * (∑ s ∈ range nS, bq d s f) - (∑ a ∈ range (nE d), kp d a * co d a f^2) - 72 * ((∫ t, f t^2) - ∑ a ∈ range (nE d), 1 * co d a f^2) := by
  have c := h.s.c
  --> c : Continuous f
  have K := psdq (F_kin d hd) fun i => mn d i f
  --> K : 0 ≤ Qf (range (nN d)) (fun i j => cd d i * (dl i j - dl i (j + 1)) - cd d (i + 1) * (dl (i + 1) j - dl (i + 1) (j + 1)) - dl i j * dia d i + ∑ a ∈ range (nE d), hE d i a * EM d j a) fun i => mn d i f
  rw [Qf_add, Qf_sub, Qf_dl] at K
  --> K : 0 ≤ (Qf (range (nN d)) (fun i j => …) fun i => mn d i f) - ∑ i ∈ range (nN d), mn d i f ^ 2 * dia d i + Qf (range (nN d)) (fun i j => …) fun i => mn d i f
  let w (s : ℕ) : ℝ := if s < nW then 0 else 1.01^2 * am s
  have a : Qf (range (nN d)) (fun i j => ∑ a ∈ range (nE d), hE d i a * EM d j a) (fun i => mn d i f) = Qf (range (nE d)) (Mk d) fun a => co d a f := by
    have this (a) : co d a f = ∑ i ∈ range (nN d), mn d i f * hE d i a := by unfold co hE; /-> ⊢ ∑ i ∈ range (nN d), hh d i * EE d a i * mn d i f = ∑ i ∈ range (nN d), mn d i f * (hh d i * EE d a i) -/ sr
    simp only [this, Qf_push]; refine Qf_cg fun i _ j _ => ?_; simp only [EM, Bf, mul_sum]; /-> i : ℕ;  x✝¹ : i ∈ range (nN d);  j : ℕ;  x✝ : j ∈ range (nN d)  ⊢ ∑ a ∈ range (nE d), ∑ i_1 ∈ range (nE d), hE d i a * (Mk d a i_1 * hE d j i_1) = ∑ i_1 ∈ range (nE d), ∑ j_1 ∈ range (nE d), hE d i i_1 * Mk d i_1 j_1 * hE d j j_1 -/ sr
  have b : Qf (range (nE d)) (Mk d) (fun a => co d a f) = 72 * (∑ a ∈ range (nE d), 1 * co d a f^2) - (∑ a ∈ range (nE d), kp d a * co d a f^2) + ∑ s ∈ range nS, w s * ∑ r ∈ range (mz d s), 1 * zo d (ro d s + r) f^2 := by
    unfold Mk; rw [Qf_add, Qf_dl]; congr 1
    --> ⊢ ∑ i ∈ range (nE d), co d i f ^ 2 * (72 - kp d i) = …
    · rw [mul_sum, ← sum_sub_distrib]; /-> ⊢ … = ∑ x ∈ range (nE d), (72 * (1 * co d x f ^ 2) - kp d x * co d x f ^ 2) -/ sr
    --> ⊢ (Qf (range (nE d)) (fun a b => ∑ s ∈ range nS, (if s < nW then 0 else 1.01 ^ 2 * am s) * ∑ r ∈ range (mz d s), Zr d (ro d s + r) a * Zr d (ro d s + r) b) fun a => co d a f) = …
    · rw [Qf_sum]; sc s _; rw [Qf_mul, Qf_sum]; congr 1; sc r _; rw [Qf_sq, one_mul, zo]; congr 1; /-> s : ℕ;  x✝¹ : s ∈ range nS;  r : ℕ;  x✝ : r ∈ range (mz d s)  ⊢ ∑ i ∈ range (nE d), co d i f * Zr d (ro d s + r) i = ∑ a ∈ range (nE d), Zr d (ro d s + r) a * co d a f -/ sr
  have e : ∑ i ∈ range (nN d), mn d i f^2 * dia d i = 72 * (∑ i ∈ range (nN d), hh d i * mn d i f^2) + ∑ s ∈ range nS, w s * wq1 d s f := by
    simp only [dia, wq1, mul_add, sum_add_distrib, mul_sum, w]; rw [sum_comm]; /-> ⊢ ∑ x ∈ range (nN d), mn d x f ^ 2 * (hh d x * 72) + ∑ y ∈ range nS, ∑ x ∈ range (nN d), mn d x f ^ 2 * (hh d x * ((if y < nW then 0 else 1.01 ^ 2 * am y) * wv d y x)) = ∑ i ∈ range (nN d), 72 * (hh d i * mn d i f ^ 2) + ∑ s ∈ range nS, ∑ i ∈ range (nN d), (if s < nW then 0 else 1.01 ^ 2 * am s) * (hh d i * wv d s i * mn d i f ^ 2) -/ congr 1 <;> sr
  have g : 1.01^2 * (∑ s ∈ range nS, bq d s f) = (∑ s ∈ range nS, w s * wq1 d s f) - (∑ s ∈ range nS, w s * ∑ r ∈ range (mz d s), 1 * zo d (ro d s + r) f^2) + ∑ i ∈ range (nN d), (1.01^2 * ∑ s ∈ range nS, be d s i) * vv d i f := by
    simp only [bq, sum_add_distrib, mul_add]; congr 1
    --> ⊢ 1.01 ^ 2 * ∑ x ∈ range nS, am x * (wq1 d x f - aq d x f) = …
    · rw [mul_sum, ← sum_sub_distrib]; sc s _; simp only [w, aq]; /-> s : ℕ;  x✝ : s ∈ range nS  ⊢ 1.01 ^ 2 * (am s * (wq1 d s f - if s < nW then wq1 d s f else …)) = (if s < nW then 0 else 1.01 ^ 2 * am s) * wq1 d s f - (if s < nW then 0 else 1.01 ^ 2 * am s) * ∑ r ∈ range (mz d s), 1 * zo d (ro d s + r) f ^ 2 -/ split_ifs <;> ring
    --> ⊢ 1.01 ^ 2 * ∑ x ∈ range nS, ∑ i ∈ range (nN d), be d x i * vv d i f = …
    · rw [sum_comm]; simp only [mul_sum, sum_mul]; /-> ⊢ ∑ x ∈ range (nN d), ∑ i ∈ range nS, 1.01 ^ 2 * (be d i x * vv d x f) = ∑ x ∈ range (nN d), ∑ i ∈ range nS, 1.01 ^ 2 * be d i x * vv d x f -/ sr
  have n : ∫ t, f t^2 = (∑ i ∈ range (nN d), hh d i * mn d i f^2) + ∑ i ∈ range (nN d), vv d i f := by
    rw [cells_eq (XX d) (nN d) (by fun_prop) fun t ht => by simp [h.o hd t ht], ← sum_add_distrib]; sc i _; /-> i : ℕ;  x✝ : i ∈ range (nN d)  ⊢ ∫ (t : ℝ) in XX d i..XX d (i + 1), f t ^ 2 = hh d i * mn d i f ^ 2 + vv d i f -/ simp [vv, vr, hh, mn]
  have P : ∑ i ∈ range (nN d), (72 + 1.01^2 * ∑ s ∈ range nS, be d s i) * vv d i f ≤ ∑ i ∈ range (nN d), th d i * ∫ t in XX d i..XX d (i+1), deriv f t^2 := by
    sl i hi; /-> i : ℕ;  hi : i ∈ range (nN d)  ⊢ (72 + 1.01 ^ 2 * ∑ s ∈ range nS, be d s i) * vv d i f ≤ th d i * ∫ (t : ℝ) in XX d i..XX d (i + 1), deriv f t ^ 2 -/ exact (mul_le_mul_of_nonneg_left (poinc (XX_lt hd i (mr hi)) h.s) (by unfold be gm; positivity)).trans_eq (by unfold th be hh; /-> ⊢ (72 + 1.01 ^ 2 * ∑ s ∈ range nS, |am s| * (1.5 * gm d s i + 1e-4)) * ((XX d (i + 1) - XX d i) ^ 2 / 9 * …) = (72 + 1.01 ^ 2 * ∑ s ∈ range nS, |am s| * (1.5 * gm d s i + 1e-4)) * (XX d (i + 1) - XX d i) ^ 2 / 9 * ∫ (t : ℝ) in XX d i..XX d (i + 1), deriv f t ^ 2 -/ ring)
  have V := fv_bd hd h
  --> V : (Qf (range (nN d)) (fun i j => cd d i * (dl i j - dl i (j + 1)) - cd d (i + 1) * (dl (i + 1) j - dl (i + 1) (j + 1))) fun i => mn d i f) ≤ ∑ i ∈ range (nN d), (ck - th d i) * ∫ (t : ℝ) in XX d i..XX d (i + 1), deriv f t ^ 2
  have L := mul_le_mul_of_nonneg_left (cells_le (XX_lt hd) h.s.der.c h.s.der.sq) (show 0 ≤ ck by linarith [F_far.1])
  --> L : ck * ∑ i ∈ range (nN d), ∫ (t : ℝ) in XX d i..XX d (i + 1), deriv f t ^ 2 ≤ ck * ∫ (t : ℝ), deriv f t ^ 2
  simp only [sub_mul, add_mul, sum_sub_distrib, sum_add_distrib, ← mul_sum] at P V
  --> P : 72 * ∑ i ∈ range (nN d), vv d i f + ∑ x ∈ range (nN d), (1.01 ^ 2 * ∑ s ∈ range nS, be d s x) * vv d x f ≤ …
  --> V : … ≤ (ck * ∑ i ∈ range (nN d), …) - ∑ x ∈ range (nN d), th d x * ∫ (t : ℝ) in XX d x..XX d (x + 1), deriv f t ^ 2
  linarith
end
section
variable {ι : Type} [Fintype ι] {f : ι → ℝ → ℝ}
lemma lc_mn (h : ∀ i, Continuous (f i)) (d k x) : ∑ i, x i * mn d k (f i) = mn d k (lc f x) := lc_avg h _ _ x
lemma lc_co (h : ∀ i, Continuous (f i)) (d k x) : ∑ i, x i * co d k (f i) = co d k (lc f x) := by unfold co; rw [sw]; /-> ⊢ ∑ k_1 ∈ range (nN d), hh d k_1 * EE d k k_1 * ∑ i, x i * mn d k_1 (f i) = ∑ i ∈ range (nN d), hh d i * EE d k i * mn d i (lc f x) -/ simp only [lc_mn h]
lemma lc_zo (h : ∀ i, Continuous (f i)) (d k x) : ∑ i, x i * zo d k (f i) = zo d k (lc f x) := by unfold zo; rw [sw]; /-> ⊢ ∑ k_1 ∈ range (nE d), Zr d k k_1 * ∑ i, x i * co d k_1 (f i) = ∑ a ∈ range (nE d), Zr d k a * co d a (lc f x) -/ simp only [lc_co h]
def PF (d : ℕ) (f : ι → ℝ → ℝ) := RF (nE d) (fun _ => 1) fun a i => co d a (f i)
lemma PF_ps (d) (f : ι → ℝ → ℝ) : Ps (PF d f) := Ps.rf _ fun _ _ => zero_le_one
lemma PF_le {d} (hd : d < 3) (h : ∀ i, Continuous (f i)) (I : ∀ i j, Integrable fun t => f i t * f j t) : Ps fun i j => SF f i j - PF d f i j :=
  ((Rp.sf I).sub (.rf _ _ (lc_co h d))).ps fun x => sub_nonneg.2 (by simp only [one_mul]; /-> ⊢ ∑ x_1 ∈ range (nE d), co d x_1 (lc f x) ^ 2 ≤ ∫ (t : ℝ), lc f x t ^ 2 -/ exact (bes1 hd _).trans (bes0 hd (lc_c h x) (sf_hi I x).i))
end
def cT (m : J3 → ℝ) (I : J3) := ∑ n ∈ bx nN, k3 (fun d a i => hh d i * EE d a i) I n * m n
def zT (c : J3 → ℝ) (r : J3) := ∑ I ∈ bx nE, k3 Zr r I * c I
def LI (I : J3) := kp 0 I.1 + kp 1 I.2.1 + kp 2 I.2.2
def aT (s : ℕ) (m : J3 → ℝ) := if s < nW then ∑ n ∈ bx nN, p3 hh n * p3 (fun d => wv d s) n * m n^2 else
  ∑ r ∈ bx (fun d => mz d s), zT (cT m) (ro 0 s + r.1, ro 1 s + r.2.1, ro 2 s + r.2.2)^2
def uT (A : ℕ) (c : J3 → ℝ) := ∑ k ∈ range 3, uc (3*A+k) * zT c (3*A+k, 3*A+k, 3*A+k)
section
variable {ι : Type} [Fintype ι] (f : ℕ → ι → ℝ → ℝ) (x : ι → ℝ)
def mT := tn x fun d n i => mn d n (f d i)
lemma cT_eq : cT (mT f x) = tn x fun d a i => co d a (f d i) := funext fun _ => tn_push _ _ _ _ _
lemma zT_eq : zT (cT (mT f x)) = tn x fun d a i => zo d a (f d i) := by rw [cT_eq]; /-> ⊢ zT (tn x fun d a i => co d a (f d i)) = tn x fun d a i => zo d a (f d i) -/ exact funext fun _ => tn_push _ _ _ _ _
def S3 := T3 fun d => SF (f d)
def K3 := T1 (fun d => SF fun i => deriv (f d i)) fun d => SF (f d)
def G3 (s : ℕ) := T3 fun d => GF (gs (ex s d) (ce s d)) (f d)
def U3 (A : ℕ) (i : ι) := ∑ k ∈ range 3, uc (3*A+k) * ∏ d ∈ range 3, ∫ t, gs (ub (3*A+k)) (RN A d) t * f d i t
lemma P3_eq : Qf univ (T3 fun d => PF d (f d)) x = ∑ I ∈ bx nE, cT (mT f x) I ^2 := (rf3 x nE _ _ _ fun d a i => co d a (f d i)).trans (by simp [cT_eq])
variable {f} (h : ∀ d < 3, ∀ i, Good d (f d i))
include h
lemma m_le : ∑ n ∈ bx nN, p3 hh n * mT f x n^2 ≤ Qf univ (S3 f) x := by
  have := (Ps.t3 (S := fun d => SF (f d)) (P := fun d => RF (nN d) (hh d) fun n i => mn d n (f d i)) (fun d hd => .rf _ fun _ k => (hh_pos hd k).le) fun d hd =>
    ((Rp.ss fun i => (h d hd i).s).sub (.rf _ _ (lc_mn (fun i => (h d hd i).s.c) d))).ps fun x => sub_nonneg.2 (bes0 hd (Good.lc (h d hd) x).s.c (Good.lc (h d hd) x).s.sq)).n x
  --> this : 0 ≤ Qf univ (fun i j => T3 (fun d => SF (f d)) i j - T3 (fun d => RF (nN d) (hh d) fun n i => mn d n (f d i)) i j) x
  rw [Qf_sub, sub_nonneg] at this; /-> this : Qf univ (T3 fun d => RF (nN d) (hh d) fun n i => mn d n (f d i)) x ≤ Qf univ (T3 fun d => SF (f d)) x -/ exact (rf3 x nN _ _ _ fun d a i => mn d a (f d i)).ge.trans this
lemma stage1 : ∑ I ∈ bx nE, LI I * cT (mT f x) I ^2 + 72 * (Qf univ (S3 f) x - ∑ I ∈ bx nE, cT (mT f x) I ^2) - ∑ s ∈ range nS, am s * aT s (mT f x)
    ≤ ck * Qf univ (K3 f) x - ∑ s ∈ range nS, am s * Qf univ (G3 f s) x := by
  have sm (d hd i) := (h d hd i).s; have c (d hd i) := (sm d hd i).c; have gd (d hd) := Good.lc (h d hd)
  --> sm : ∀ d < 3, ∀ (i : ι), Sm (f d i);  c : ∀ d < 3, ∀ (i : ι), Continuous (f d i)
  --> gd : ∀ d < 3, ∀ (x : ι → ℝ), Good d (lc (f d) x)
  let W (s d) := RF (nN d) (fun i => hh d i * wv d s i) fun n i => mn d n (f d i)
  let A (s d) := if s < nW then W s d else RF (mz d s) (fun _ => 1) fun r i => zo d (ro d s + r) (f d i)
  let B (s d i j) := am s * (W s d i j - A s d i j) + ∑ n ∈ range (nN d), be d s n * VF (XX d n) (XX d (n+1)) (f d) i j
  have rW (s d) (hd : d < 3) : Rp (W s d) fun x => wq1 d s (lc (f d) x) := .rf _ _ (lc_mn (c d hd) d)
  have rA (s d) (hd : d < 3) : Rp (A s d) fun x => aq d s (lc (f d) x) := by
    simp only [A, aq]; split_ifs; /-> h✝ : s < nW  ⊢ Rp (W s d) fun x => wq1 d s (lc (f d) x) -/ exacts [rW s d hd, .rf _ _ fun _ => lc_zo (c d hd) d _]
  have rB (s d) (hd : d < 3) : Rp (B s d) fun x => bq d s (lc (f d) x) := (((rW s d hd).sub (rA s d hd)).mul _).add (.sum _ fun n => (Rp.vf (c d hd) _ _).mul _)
  have rS (d hd) := Rp.ss (sm d hd)
  --> rS : ∀ d < 3, Rp (SF (f d)) fun x => ∫ (t : ℝ), lc (f d) x t ^ 2
  have rG (s d hd) := Rp.gf (sm d hd) (gs_c (ex s d) (ce s d))
  --> rG : ∀ (s d : ℕ), d < 3 → Rp (GF (gs (ex s d) (ce s d)) (f d)) fun x => ∫ (t : ℝ), gs (ex s d) (ce s d) t * lc (f d) x t ^ 2
  have P := sum_nonneg fun s (hs : s ∈ range nS) => (Ps.pot (S := fun d => SF (f d)) (g := fun d => GF (gs (ex s d) (ce s d)) (f d)) (A := A s) (B := B s) (am s) 1.01
    (fun d hd => (rG s d hd).ps fun x => integral_nonneg fun t => mul_nonneg (gs_pos _ _ _).le (sq_nonneg _))
    (fun d hd => (((rS d hd).mul _).sub (rG s d hd)).ps fun x => by
      --> s : ℕ;  hs : s ∈ range nS;  d : ℕ;  hd : d < 3
      --> ⊢ 0 ≤ (1.01 * ∫ (t : ℝ), lc (f d) x t ^ 2) - ∫ (t : ℝ), gs (ex s d) (ce s d) t * lc (f d) x t ^ 2
      have := (gd d hd x).s.c
      --> this : Continuous (lc (f d) x)
      exact (((hi (gd d hd x).s.sq).mul _).sub (hi (gd d hd x).s.ig)).nn fun t => by nlinarith [gs_le ((F_am s (mr hs)).2.2.2 d hd).le (ce s d) t, sq_nonneg (lc (f d) x t)])
    (fun d hd => (rA s d hd).ps fun x => (aq_bd hd (mr hs) _).1)
    (fun d hd => (((rS d hd).mul _).sub (rA s d hd)).ps fun x => by
      --> s : ℕ;  hs : s ∈ range nS;  d : ℕ;  hd : d < 3
      --> ⊢ 0 ≤ (1.01 * ∫ (t : ℝ), lc (f d) x t ^ 2) - aq d s (lc (f d) x)
      refine sub_nonneg.2 ((aq_bd hd (mr hs) _).2.trans (le_trans ?_ (mul_le_mul_of_nonneg_left (bes0 hd (gd d hd x).s.c (gd d hd x).s.sq) (by norm_num))))
      --> ⊢ wq1 d s (lc (f d) x) ≤ 1.01 * ∑ i ∈ range (nN d), hh d i * mn d i (lc (f d) x) ^ 2
      rw [mul_sum]; sl i hi; /-> i : ℕ;  hi : i ∈ range (nN d)  ⊢ hh d i * wv d s i * mn d i (lc (f d) x) ^ 2 ≤ 1.01 * (hh d i * mn d i (lc (f d) x) ^ 2) -/ nlinarith [(F_wv d hd s (mr hs) i (mr hi)).2, mul_nonneg (hh_pos hd (mr hi)).le (sq_nonneg (mn d i (lc (f d) x)))])
    (fun d hd => (rB s d hd).ps fun x => bq_nn hd (mr hs) (gd d hd x).s.c)
    (fun d hd => ((rB s d hd).sub (((rG s d hd).sub (rA s d hd)).mul _)).ps fun x => sub_nonneg.2 (g_bd hd (mr hs) (gd d hd x)))).n x
  --> P : 0 ≤ ∑ i ∈ range nS, Qf univ (fun i_1 j => 1.01 ^ 2 * T1 (B i) (fun d => SF (f d)) i_1 j - am i * (T3 (fun d => GF (gs (ex i d) (ce i d)) (f d)) i_1 j - T3 (A i) i_1 j)) x
  have K := (Ps.kin (S := fun d => SF (f d)) (P := fun d => PF d (f d)) (K := fun d i j => ck * SF (fun i => deriv (f d i)) i j - 1.01^2 * ∑ s ∈ range nS, B s d i j)
    (R := fun d => RF (nE d) (kp d) fun a i => co d a (f d i)) 72 (by norm_num) (fun d _ => PF_ps _ _) (fun d hd => PF_le hd (c d hd) fun i j => ((sm d hd i).mul (sm d hd j)).h.i)
    (fun d hd => .rf _ (F_kp d hd)) fun d hd => (((((Rp.kf (sm d hd)).mul _).sub ((Rp.sum _ fun s => rB s d hd).mul _)).sub (.rf _ _ (lc_co (c d hd) d))).sub
      (((rS d hd).sub (.rf _ _ (lc_co (c d hd) d))).mul _)).ps fun x => kin1 hd (gd d hd x)).n x
  --> K : 0 ≤ Qf univ (fun i j => T1 (fun d i j => ck * SF (fun i => deriv (f d i)) i j - 1.01 ^ 2 * ∑ s ∈ range nS, B s d i j) (fun d => SF (f d)) i j - T1 (fun d => RF (nE d) (kp d) fun a i => co d a (f d i)) (fun d => PF d (f d)) i j - 72 * (T3 (fun d => SF (f d)) i j - T3 (fun d => PF d (f d)) i j)) x
  have eA (s) : Qf univ (T3 (A s)) x = aT s (mT f x) := by
    simp only [A, aT]; split_ifs
    --> h✝ : s < nW
    --> ⊢ Qf univ (T3 fun d => W s d) x = ∑ n ∈ bx nN, p3 hh n * p3 (fun d => wv d s) n * mT f x n ^ 2
    · exact (rf3 x nN _ _ _ fun d a i => mn d a (f d i)).trans (by unfold p3 mT; /-> ⊢ ∑ I ∈ bx nN, hh 0 I.1 * wv 0 s I.1 * (hh 1 I.2.1 * wv 1 s I.2.1) * (hh 2 I.2.2 * wv 2 s I.2.2) * tn x (fun d a i => mn d a (f d i)) I ^ 2 = ∑ n ∈ bx nN, hh 0 n.1 * hh 1 n.2.1 * hh 2 n.2.2 * ((fun d => wv d s) 0 n.1 * (fun d => wv d s) 1 n.2.1 * (fun d => wv d s) 2 n.2.2) * tn x (fun d n i => mn d n (f d i)) n ^ 2 -/ sr)
    --> h✝ : ¬s < nW
    --> ⊢ Qf univ (T3 fun d => RF (mz d s) (fun x => 1) fun r i => zo d (ro d s + r) (f d i)) x = ∑ r ∈ bx fun d => mz d s, zT (cT (mT f x)) (ro 0 s + r.1, ro 1 s + r.2.1, ro 2 s + r.2.2) ^ 2
    · exact (rf3 x (fun d => mz d s) _ _ _ fun d r i => zo d (ro d s + r) (f d i)).trans (by simp [zT_eq, tn])
  have eR : Qf univ (T1 (fun d => RF (nE d) (kp d) fun a i => co d a (f d i)) fun d => PF d (f d)) x = ∑ I ∈ bx nE, LI I * cT (mT f x) I ^2 := by
    unfold T1 PF LI; simp only [Qf_add, fun a b c => rf3 x nE a b c fun d a i => co d a (f d i), ← sum_add_distrib, cT_eq]; /-> ⊢ ∑ x_1 ∈ bx nE, (kp 0 x_1.1 * 1 * 1 * tn x (fun d a i => co d a (f d i)) x_1 ^ 2 + 1 * kp 1 x_1.2.1 * 1 * tn x (fun d a i => co d a (f d i)) x_1 ^ 2 + 1 * 1 * kp 2 x_1.2.2 * tn x (fun d a i => co d a (f d i)) x_1 ^ 2) = ∑ x_1 ∈ bx nE, (kp 0 x_1.1 + kp 1 x_1.2.1 + kp 2 x_1.2.2) * tn x (fun d a i => co d a (f d i)) x_1 ^ 2 -/ sr
  have eK : Qf univ (T1 (fun d i j => ck * SF (fun i => deriv (f d i)) i j - 1.01^2 * ∑ s ∈ range nS, B s d i j) fun d => SF (f d)) x =
      ck * Qf univ (K3 f) x - 1.01^2 * ∑ s ∈ range nS, Qf univ (T1 (B s) fun d => SF (f d)) x := by
    simp only [← Qf_sum, ← Qf_mul, ← Qf_sub]; refine Qf_cg fun i _ j _ => ?_
    --> i : ι;  x✝¹ : i ∈ univ;  j : ι;  x✝ : j ∈ univ
    --> ⊢ T1 … (fun d => SF (f d)) i j = ck * K3 f i j - 1.01 ^ 2 * ∑ k ∈ range nS, T1 (B k) (fun d => SF (f d)) i j
    simp only [K3, T1, sum_add_distrib, ← sum_mul, ← mul_sum]; ring
  simp only [Qf_sub, Qf_mul, eA, eR, eK, P3_eq, mul_sub, sum_sub_distrib, ← mul_sum] at P K
  --> P : 0 ≤ 1.01 ^ 2 * ∑ i ∈ range nS, Qf univ (T1 (B i) fun d => SF (f d)) x - (∑ x_1 ∈ range nS, am x_1 * Qf univ (T3 fun d => GF (gs (ex x_1 d) (ce x_1 d)) (f d)) x - ∑ x_1 ∈ range nS, am x_1 * aT x_1 (mT f x))
  --> K : 0 ≤ ck * Qf univ (K3 f) x - 1.01 ^ 2 * ∑ s ∈ range nS, Qf univ (T1 (B s) fun d => SF (f d)) x - ∑ I ∈ bx nE, LI I * cT (mT f x) I ^ 2 - (72 * Qf univ (T3 fun d => SF (f d)) x - 72 * ∑ I ∈ bx nE, cT (mT f x) I ^ 2)
  unfold S3 G3; /-> ⊢ … + 72 * (Qf univ (T3 fun d => SF (f d)) x - ∑ I ∈ bx nE, cT (mT f x) I ^ 2) - … ≤ ck * Qf univ (K3 f) x - ∑ s ∈ range nS, am s * Qf univ (T3 fun d => GF (gs (ex s d) (ce s d)) (f d)) x -/ linarith
omit h [Fa] in
lemma prod3 (g : ℕ → ℝ) : ∏ d ∈ range 3, g d = g 0 * g 1 * g 2 := by simp [prod_range_succ]
lemma u_bes {A} (hA : A < 2) (τ : ℝ) : 0 ≤ (Qf univ (S3 f) x - ∑ I ∈ bx nE, cT (mT f x) I ^2) + 2 * τ * (∑ i, x i * U3 f A i - uT A (cT (mT f x))) + τ^2 * (un2 A - uh2 A) := by
  let u (d) (k : Fin 3) := gs (ub (3*A+k)) (RN A d)
  have p (k : Fin 3) := (F_ub (3*A+k) (by omega)).1
  --> p : ∀ (k : Fin 3), 0 < ub (3 * A + ↑k)
  have uu (d k l) := gs_ov (add_pos (p k) (p l)) (RN A d) (RN A d)
  --> uu : ∀ (d : ℕ) (k l : Fin 3), HI (fun x => gs (ub (3 * A + ↑k)) (RN A d) x * gs (ub (3 * A + ↑l)) (RN A d) x) (ov (ub (3 * A + ↑k)) (RN A d) (ub (3 * A + ↑l)) (RN A d))
  have Z (d) (hd : d < 3) (a k) : co d a (u d k) = Zr d (3*A+k) a := by
    rw [Zr, if_pos (by omega), show (3*A+k.val)/3 = A by omega]; sc i hi
    --> i : ℕ;  hi : i ∈ range (nN d)
    --> ⊢ hh d i * EE d a i * mn d i (u d k) = EE d a i * gI (ub (3 * A + ↑k)) (RN A d) (XX d i) (XX d (i + 1))
    have := hh_pos hd (mr hi); simp only [mn, avg, u, gs_int (p k)]; unfold hh at *; /-> this : 0 < XX d (i + 1) - XX d i  ⊢ (XX d (i + 1) - XX d i) * EE d a i * (… / (XX d (i + 1) - XX d i)) = EE d a i * gI (ub (3 * A + ↑k)) (RN A d) (XX d i) (XX d (i + 1)) -/ field_simp
  have P := Ps.t3 (S := fun d => SF (Sum.elim (f d) (u d))) (P := fun d => PF d (Sum.elim (f d) (u d))) (fun _ _ => PF_ps _ _) fun d hd => PF_le hd
    (by rintro (i|k); exacts [(h d hd i).s.c, gs_c _ _]) (by
      --> d : ℕ;  hd : d < 3
      --> ⊢ ∀ (i j : ι ⊕ Fin 3), Integrable (fun t => Sum.elim (f d) (u d) i t * Sum.elim (f d) (u d) j t) volume
      rintro (i|k) (j|l)
      --> i j : ι
      --> ⊢ Integrable (fun t => Sum.elim (f d) (u d) (Sum.inl i) t * Sum.elim (f d) (u d) (Sum.inl j) t) volume
      exacts [((h d hd i).s.mul (h d hd j).s).h.i, (((h d hd i).s.hw (gs_c _ _)).cf fun _ => mul_comm _ _).i, ((h d hd j).s.hw (gs_c _ _)).i, (uu d k l).i])
  --> P : Ps fun i j => T3 (fun d => SF (Sum.elim (f d) (u d))) i j - T3 (fun d => PF d (Sum.elim (f d) (u d))) i j
  obtain ⟨Z0, Z1, Z2⟩ := all3 Z
  --> Z0 : ∀ (a : ℕ) (k : Fin 3), co 0 a (u 0 k) = Zr 0 (3 * A + ↑k) a
  --> Z1 : ∀ (a : ℕ) (k : Fin 3), co 1 a (u 1 k) = Zr 1 (3 * A + ↑k) a
  --> Z2 : ∀ (a : ℕ) (k : Fin 3), co 2 a (u 2 k) = Zr 2 (3 * A + ↑k) a
  have G {M : ι ⊕ Fin 3 → ι ⊕ Fin 3 → ℝ} (P : Ps M) (y : Fin 3 → ℝ) : 0 ≤ Qf univ (fun i j => M (.inl i) (.inl j)) x + 2 * τ * (∑ k, y k * ∑ i, x i * M (.inr k) (.inl i)) + τ^2 * ∑ k, ∑ l, y k * y l * M (.inr k) (.inr l) := by
    refine (P.n (Sum.elim x fun k => τ * y k)).trans_eq ?_
    --> ⊢ Qf univ M (Sum.elim x fun k => τ * y k) = …
    simp only [Qf, Fintype.sum_sum_type, sum_add_distrib, Sum.elim_inl, Sum.elim_inr, two_mul, add_mul, mul_sum, add_assoc]
    refine congrArg₂ _ rfl (congrArg₂ _ ?_ (congrArg₂ _ ?_ ?_)) <;> first | sr | (rw [sum_comm]; sc k _; sc i _; rw [P.s]; ring)
  refine (G P fun k => uc (3*A+k)).trans_eq ?_
  congr 1; congr 1
  --> ⊢ Qf univ (fun i j => T3 (fun d => SF (Sum.elim (f d) (u d))) (Sum.inl i) (Sum.inl j) - T3 (fun d => PF d (Sum.elim (f d) (u d))) (Sum.inl i) (Sum.inl j)) x = …
  · rw [Qf_sub, ← P3_eq]; /-> ⊢ Qf univ (fun i j => …) x - Qf univ (fun i j => …) x = Qf univ (S3 f) x - Qf univ (T3 fun d => PF d (f d)) x -/ rfl
  --> ⊢ 2 * τ * ∑ k, uc (3 * A + ↑k) * ∑ i, x i * (T3 (fun d => SF (Sum.elim (f d) (u d))) (Sum.inr k) (Sum.inl i) - T3 (fun d => PF d (Sum.elim (f d) (u d))) (Sum.inr k) (Sum.inl i)) = …
  · congr 1; unfold U3 uT; rw [sw univ x, ← sum_sub_distrib, sum_range]; sc k _
    --> k : Fin 3;  x✝ : k ∈ univ
    --> ⊢ … = (uc (3 * A + ↑k) * ∑ i, x i * ∏ d ∈ range 3, ∫ (t : ℝ), gs (ub (3 * A + ↑k)) (RN A d) t * f d i t) - uc (3 * A + ↑k) * zT (cT (mT f x)) (3 * A + ↑k, 3 * A + ↑k, 3 * A + ↑k)
    rw [← mul_sub, zT_eq, tn, ← sum_sub_distrib]; congr 1; sc i _
    --> i : ι;  x✝ : i ∈ univ
    --> ⊢ … = (x i * …) - x i * (zo 0 ….1 (f 0 i) * zo 1 (3 * A + ↑k, 3 * A + ↑k, 3 * A + ↑k).2.1 (f 1 i) * zo 2 (3 * A + ↑k, 3 * A + ↑k, 3 * A + ↑k).2.2 (f 2 i))
    simp only [prod3, T3, SF, PF, RF, Sum.elim_inl, Sum.elim_inr, Z0, Z1, Z2, one_mul, mul_sub]; rfl
  --> ⊢ τ ^ 2 * ∑ k, ∑ l, uc (3 * A + ↑k) * uc (3 * A + ↑l) * (T3 (fun d => SF (Sum.elim (f d) (u d))) (Sum.inr k) (Sum.inr l) - T3 (fun d => PF d (Sum.elim (f d) (u d))) (Sum.inr k) (Sum.inr l)) = τ ^ 2 * (un2 A - uh2 A)
  · congr 1; rw [un2, uh2, ← sum_sub_distrib, sum_range]; sc k _; rw [← sum_sub_distrib, sum_range]; sc l _
    --> k : Fin 3;  x✝¹ : k ∈ univ;  l : Fin 3;  x✝ : l ∈ univ
    --> ⊢ … = uc (3 * A + ↑k) * uc (3 * A + ↑l) * ∏ d ∈ range 3, ov (ub (3 * A + ↑k)) (RN A d) (ub (3 * A + ↑l)) (RN A d) - uc (3 * A + ↑k) * uc (3 * A + ↑l) * ∏ d ∈ range 3, GA d (3 * A + ↑k) (3 * A + ↑l) nT
    simp only [prod3, T3, SF, PF, RF, Sum.elim_inr, Z0, Z1, Z2, one_mul, mul_sub, GA, he, lt_irrefl, if_false]; simp only [u, (uu _ _ _).e]
lemma crude (n : ℕ) (hn : 0 < n) : Cnt (S3 f) (fun i j => ck * K3 f i j - ∑ s ∈ range nS, am s * G3 f s i j) (0.03 * n^2 - 4000000) (n^3) := by
  let X (i : ℕ) : ℝ := -6 + 12/n * i
  have w (i) : X (i+1) - X i = 12/n := by simp [X]; /-> ⊢ 12 / ↑n * (↑i + 1) - 12 / ↑n * ↑i = 12 / ↑n -/ ring
  have n0 : (0:ℝ) < n := by positivity
  have l (i) : X i < X (i+1) := sub_pos.1 (by rw [w]; /-> i : ℕ  ⊢ 0 < 12 / ↑n -/ positivity)
  let z (d k i) := avg (X k) (X (k+1)) (f d i)
  have sm (d hd i) := (h d hd i).s; have gd (d hd) := Good.lc (h d hd)
  --> sm : ∀ d < 3, ∀ (i : ι), Sm (f d i);  gd : ∀ d < 3, ∀ (x : ι → ℝ), Good d (lc (f d) x)
  have rP (d hd) := (Rp.ss (sm d hd)).sub (Rp.rf n (fun _ => 12/n) fun k => lc_avg (fun i => (sm d hd i).c) (X k) (X (k+1)))
  --> rP : ∀ d < 3, Rp (fun i j => SF (f d) i j - RF n (fun x => 12 / ↑n) (fun k i => avg (X k) (X (k + 1)) (f d i)) i j) fun x => (∫ (t : ℝ), lc (f d) x t ^ 2) - ∑ k ∈ range n, 12 / ↑n * avg (X k) (X (k + 1)) (lc (f d) x) ^ 2
  have V {d g} (h : Good d g) : (∫ t, g t^2) - ∑ k ∈ range n, 12/n * avg (X k) (X (k+1)) g^2 = ∑ k ∈ range n, vr (X k) (X (k+1)) g := by
    have := h.s.c
    --> this : Continuous g
    rw [cells_eq X n (by fun_prop) fun t ht => by simp [h.out (a := X 0) (b := X n) (by simp [X]; linarith [LL_le d]) (by simp only [X, div_mul_cancel₀ _ n0.ne']; linarith [LL_le d]) t ht]]
    --> ⊢ (∑ i ∈ range n, ∫ (t : ℝ) in X i..X (i + 1), g t ^ 2) - … = …
    simp only [vr, w, sum_sub_distrib]
  refine ⟨J3, bx fun _ => n, fun I i => z 0 I.1 i * z 1 I.2.1 i * z 2 I.2.2 i, by simp [bx, pow_succ, mul_assoc], fun x hx => ?_⟩
  --> x : ι → ℝ
  --> hx : ∀ j ∈ bx fun x => n, ∑ a, x a * (fun I i => z 0 I.1 i * z 1 I.2.1 i * z 2 I.2.2 i) j a = 0
  --> ⊢ (3e-2 * ↑n ^ 2 - 4000000) * Qf univ (S3 f) x ≤ Qf univ … x
  have K := (Ps.kin (S := fun d => SF (f d)) (P := fun d => RF n (fun _ => 12/n) (z d)) (K := fun d => SF fun i => deriv (f d i)) (R := fun _ _ _ => 0) (n^2/16) (by positivity)
    (fun _ _ => .rf _ fun _ _ => by positivity) (fun d hd => (rP d hd).ps fun x => by rw [V (gd d hd x)]; /-> hx : ∀ j ∈ bx fun x => n, ∑ a, x✝ a * (fun I i => z 0 I.1 i * z 1 I.2.1 i * z 2 I.2.2 i) j a = 0;  d : ℕ;  hd : d < 3  ⊢ 0 ≤ ∑ k ∈ range n, vr (X k) (X (k + 1)) (lc (f d) x) -/ exact sum_nonneg fun k _ => vr_nn (l k) (gd d hd x).s.c)
    (fun _ _ => ⟨by simp, by simp [Qf]⟩) fun d hd => (((Rp.kf (sm d hd)).sub ((rP d hd).mul (n^2/16))).ps fun x => by
      --> hx : ∀ j ∈ bx fun x => n, ∑ a, x✝ a * (fun I i => z 0 I.1 i * z 1 I.2.1 i * z 2 I.2.2 i) j a = 0
      --> d : ℕ;  hd : d < 3
      --> ⊢ 0 ≤ (∫ (t : ℝ), deriv (lc (f d) x) t ^ 2) - ↑n ^ 2 / 16 * ((∫ (t : ℝ), lc (f d) x t ^ 2) - ∑ k ∈ range n, 12 / ↑n * avg (X k) (X (k + 1)) (lc (f d) x) ^ 2)
      have g := gd d hd x
      --> g : Good d (lc (f d) x)
      rw [V g, sub_nonneg, mul_sum]; refine le_trans ?_ (cells_le (x := X) (N := n) (fun i _ => l i) g.s.der.c g.s.der.sq)
      --> ⊢ ∑ i ∈ range n, ↑n ^ 2 / 16 * vr (X i) (X (i + 1)) (lc (f d) x) ≤ ∑ i ∈ range n, ∫ (t : ℝ) in X i..X (i + 1), deriv (lc (f d) x) t ^ 2
      sl k _; refine (mul_le_mul_of_nonneg_left (poinc (l k) g.s) (by positivity)).trans_eq ?_; rw [w]; field_simp; ring).cg (by simp [z])).n x
  --> K : 0 ≤ Qf univ (fun i j => T1 (fun d => SF fun i => deriv (f d i)) (fun d => SF (f d)) i j - T1 (fun x x_1 x_2 => 0) (fun d => RF n (fun x => 12 / ↑n) (z d)) i j - ↑n ^ 2 / 16 * (T3 (fun d => SF (f d)) i j - T3 (fun d => RF n (fun x => 12 / ↑n) (z d)) i j)) x
  have e : Qf univ (T3 fun d => RF n (fun _ => 12/n) (z d)) x = 0 := (rf3 x (fun _ => n) _ _ _ z).trans (sum_eq_zero fun I hI => by rw [tn, hx I hI]; /-> I : J3;  hI : I ∈ bx fun x => n  ⊢ 12 / ↑n * (12 / ↑n) * (12 / ↑n) * 0 ^ 2 = 0 -/ simp)
  --> e : Qf univ (T3 fun d => RF n (fun x => 12 / ↑n) (z d)) x = 0
  have e' (P : ℕ → ι → ι → ℝ) : Qf univ (T1 (fun _ _ _ => 0) P) x = 0 := by simp [Qf, T1]
  --> e' : ∀ (P : ℕ → ι → ι → ℝ), Qf univ (T1 (fun x x_1 x_2 => 0) P) x = 0
  simp only [Qf_sub, Qf_mul, Qf_sum, e, e'] at K ⊢
  --> K : 0 ≤ Qf univ (T1 … fun d => SF (f d)) x - 0 - ↑n ^ 2 / 16 * (Qf univ (T3 fun d => SF (f d)) x - 0)
  --> ⊢ … ≤ ck * Qf univ (K3 f) x - ∑ x_1 ∈ range nS, am x_1 * Qf univ (G3 f x_1) x
  have t {P : ℕ → ι → ι → ℝ} (p : ∀ d < 3, Ps (P d)) : 0 ≤ Qf univ (T3 P) x := (((all3 p).1.mul (all3 p).2.1).mul (all3 p).2.2).n x
  have S0 : 0 ≤ Qf univ (S3 f) x := t fun d hd => (Rp.ss (sm d hd)).ps fun _ => by positivity
  have G : ∑ s ∈ range nS, am s * Qf univ (G3 f s) x ≤ (∑ s ∈ range nS, |am s|) * Qf univ (S3 f) x := by
    rw [sum_mul]; sl s hs
    --> s : ℕ;  hs : s ∈ range nS  ⊢ am s * Qf univ (G3 f s) x ≤ |am s| * Qf univ (S3 f) x
    have rG (d hd) := Rp.gf (sm d hd) (gs_c (ex s d) (ce s d))
    --> rG : ∀ d < 3, Rp (GF (gs (ex s d) (ce s d)) (f d)) fun x => ∫ (t : ℝ), gs (ex s d) (ce s d) t * lc (f d) x t ^ 2
    have p (d hd) := (rG d hd).ps fun x => integral_nonneg fun t => mul_nonneg (gs_pos _ _ _).le (sq_nonneg _)
    --> p : ∀ d < 3, Ps (GF (gs (ex s d) (ce s d)) (f d))
    have := (Ps.t3 p (S := fun d => SF (f d)) fun d hd => ((Rp.ss (sm d hd)).sub (rG d hd)).ps fun x => by
      --> hx : ∀ j ∈ bx fun x => n, ∑ a, x✝ a * (fun I i => z 0 I.1 i * z 1 I.2.1 i * z 2 I.2.2 i) j a = 0
      --> e : Qf univ (T3 fun d => RF n (fun x => 12 / ↑n) (z d)) x✝ = 0
      --> e' : ∀ (P : ℕ → ι → ι → ℝ), Qf univ (T1 (fun x x_1 x_2 => 0) P) x✝ = 0
      --> K : 0 ≤ Qf univ … x✝ - 0 - ↑n ^ 2 / 16 * (Qf univ (T3 fun d => SF (f d)) x✝ - 0)
      --> t : ∀ {P : ℕ → ι → ι → ℝ}, (∀ d < 3, Ps (P d)) → 0 ≤ Qf univ (T3 P) x✝;  S0 : 0 ≤ Qf univ (S3 f) x✝
      --> d : ℕ;  hd : d < 3
      --> ⊢ 0 ≤ (∫ (t : ℝ), lc (f d) x t ^ 2) - ∫ (t : ℝ), gs (ex s d) (ce s d) t * lc (f d) x t ^ 2
      have := (gd d hd x).s.c
      --> this : Continuous (lc (f d) x)
      exact ((hi (gd d hd x).s.sq).sub (hi (gd d hd x).s.ig)).nn fun t => by nlinarith [gs_le ((F_am s (mr hs)).2.2.2 d hd).le (ce s d) t, sq_nonneg (lc (f d) x t)]).n x
    --> this : 0 ≤ Qf univ (fun i j => T3 (fun d => SF (f d)) i j - T3 (fun d => GF (gs (ex s d) (ce s d)) (f d)) i j) x
    rw [Qf_sub, sub_nonneg] at this; /-> this : Qf univ (T3 fun d => GF (gs (ex s d) (ce s d)) (f d)) x ≤ Qf univ (T3 fun d => SF (f d)) x -/ exact mul_le_mul (le_abs_self _) this (t p) (abs_nonneg _)
  have K : n^2/16 * Qf univ (S3 f) x ≤ Qf univ (K3 f) x := by unfold S3 K3; /-> ⊢ ↑n ^ 2 / 16 * Qf univ (T3 fun d => SF (f d)) x ≤ Qf univ (T1 (fun d => SF fun i => deriv (f d i)) fun d => SF (f d)) x -/ linarith
  have := mul_le_mul F_far.1 K (by positivity) (by linarith [F_far.1])
  --> this : 0.499 * (↑n ^ 2 / 16 * Qf univ (S3 f) x) ≤ ck * Qf univ (K3 f) x
  linarith [mul_le_mul_of_nonneg_right F_far.2.1 S0, mul_nonneg (sq_nonneg (n:ℝ)) S0]
end

end

end
section
open MeasureTheory Finset Filter Topology Numerics
noncomputable section
/-! The finite-dimensional part of the lower bound. -/
def pI (p : ℕ) : J3 := (p0 p, p1 p, p2 p)
def QS := bx nE \ bx nC
lemma sum_P (f : J3 → ℝ) : ∑ p ∈ range nP, f (pI p) = ∑ I ∈ bx nC, f I := by
  rw [sum_bx, nP, sum_dm, sum_dm]; sc i _; sc j hj; sc k hk; /-> i : ℕ;  x✝ : i ∈ range (nC 0);  j : ℕ;  hj : j ∈ range (nC 1);  k : ℕ;  hk : k ∈ range (nC 2)  ⊢ f (pI ((i * nC 1 + j) * nC 2 + k)) = f (i, j, k) -/ simp only [pI, p0, p1, p2, dm1 (mr hk), dm2 (mr hk), dm1 (mr hj), dm2 (mr hj)]
def Bes {α β} (s : Finset α) (t : Finset β) (h : α → ℝ) (E : β → α → ℝ) := ∀ y : α → ℝ, ∑ a ∈ t, (∑ n ∈ s, E a n * y n)^2 ≤ ∑ n ∈ s, h n * y n^2
lemma Bes.pr {α β γ δ} {s : Finset α} {t : Finset β} {u : Finset γ} {v : Finset δ} {h E k F} (a : Bes s t h E) (b : Bes u v k F) (h0 : ∀ n ∈ s, 0 ≤ h n) :
    Bes (s ×ˢ u) (t ×ˢ v) (fun n => h n.1 * k n.2) fun a n => E a.1 n.1 * F a.2 n.2 := by
  intro y; simp only [sum_product, mul_assoc, ← mul_sum]; rw [sum_comm]
  --> y : α × γ → ℝ
  --> ⊢ ∑ y_1 ∈ v, ∑ x ∈ t, (∑ x_1 ∈ s, E x x_1 * ∑ x ∈ u, F y_1 x * y (x_1, x)) ^ 2 ≤ ∑ x ∈ s, h x * ∑ i ∈ u, k i * y (x, i) ^ 2
  refine (sum_le_sum fun _ _ => a _).trans ?_
  --> ⊢ ∑ i ∈ v, ∑ n ∈ s, h n * (∑ x ∈ u, F i x * y (n, x)) ^ 2 ≤ ∑ x ∈ s, h x * ∑ i ∈ u, k i * y (x, i) ^ 2
  rw [sum_comm]; sl n hn; rw [← mul_sum]; /-> n : α;  hn : n ∈ s  ⊢ h n * ∑ i ∈ v, (∑ x ∈ u, F i x * y (n, x)) ^ 2 ≤ h n * ∑ i ∈ u, k i * y (n, i) ^ 2 -/ exact mul_le_mul_of_nonneg_left (b _) (h0 n hn)
lemma Qf_tri (s : Finset ℕ) (A : ℕ → ℕ → ℝ) (h : ∀ i j, A i j = A j i) (x) : Qf s (fun i j => if i < j then 0 else tri i j * A i j) x = Qf s A x := by
  have t (B : ℕ → ℕ → ℝ) : Qf s (fun i j => B j i) x = Qf s B x := by unfold Qf; rw [sum_comm]; /-> ⊢ ∑ y ∈ s, ∑ x_1 ∈ s, x x_1 * (fun i j => B j i) x_1 y * x y = ∑ i ∈ s, ∑ j ∈ s, x i * B i j * x j -/ sr
  apply mul_left_cancel₀ (two_ne_zero' ℝ); rw [two_mul]; nth_rw 1 [← t]; rw [← Qf_add, ← Qf_mul]
  --> ⊢ Qf s (fun i j => (if j < i then 0 else tri j i * A j i) + …) x = Qf s (fun i j => 2 * A i j) x
  refine Qf_cg fun i _ j _ => ?_; rw [h j i]; unfold tri; /-> i : ℕ;  x✝¹ : i ∈ s;  j : ℕ;  x✝ : j ∈ s  ⊢ ((if j < i then 0 else ↑(if j = i then 1 else 2) * A i j) + if i < j then 0 else ↑(if i = j then 1 else 2) * A i j) = 2 * A i j -/ split_ifs <;> first | omega | ring
lemma ctr_eq (n) (u v : ℕ → ℕ) : ctr (∑ j ∈ range n, u j * v j) (∑ j ∈ range n, u j) (∑ j ∈ range n, v j) n = ∑ j ∈ range n, ((u j - 33554432)/524288 * ((v j - 33554432)/524288) : ℝ) := by
  induction n with
  --> ⊢ ctr (∑ j ∈ range 0, u j * v j) (∑ j ∈ range 0, u j) (∑ j ∈ range 0, v j) 0 = ∑ j ∈ range 0, …
  | zero => simp [ctr]
  --> ih : ctr (∑ j ∈ range n, u j * v j) (∑ j ∈ range n, u j) (∑ j ∈ range n, v j) n = ∑ j ∈ range n, (↑(u j) - 33554432) / 524288 * ((↑(v j) - 33554432) / 524288)
  --> ⊢ ctr (∑ j ∈ range (n + 1), u j * v j) (∑ j ∈ range (n + 1), u j) (∑ j ∈ range (n + 1), v j) (n + 1) = ∑ j ∈ range (n + 1), …
  | succ n ih => simp only [sum_range_succ, ← ih, ctr]; push_cast; /-> ⊢ (∑ x ∈ range n, ↑(u x) * ↑(v x) + ↑(u n) * ↑(v n) + (↑n + 1) * 33554432 * 33554432 - 33554432 * (∑ x ∈ range n, ↑(u x) + ↑(u n) + (∑ x ∈ range n, ↑(v x) + ↑(v n)))) / 274877906944 = (∑ x ∈ range n, ↑(u x) * ↑(v x) + ↑n * 33554432 * 33554432 - 33554432 * (∑ x ∈ range n, ↑(u x) + ∑ x ∈ range n, ↑(v x))) / 274877906944 + (↑(u n) - 33554432) / 524288 * ((↑(v n) - 33554432) / 524288) -/ ring
lemma Qf_ite (s : Finset ℕ) (p q : ℕ → Prop) [DecidablePred p] [DecidablePred q] (A : ℕ → ℕ → ℝ) (x) :
    Qf s (fun i j => if p i ∧ q j then A i j else 0) x = ∑ i ∈ s.filter p, ∑ j ∈ s.filter q, x i * A i j * x j := by
  simp only [sum_filter]; sc i _; /-> i : ℕ;  x✝ : i ∈ s  ⊢ ∑ j ∈ s, x i * … i j * x j = if p i then ∑ a ∈ s, if q a then x i * A i a * x a else 0 else 0 -/ by_cases h : p i <;> simp [h]
lemma flt {a n : ℕ} (h : a ≤ n) : (range n).filter (· < a) = range a := by ext; simp; /-> ⊢ a✝ < a → a✝ < n -/ omega
lemma fge (a b : ℕ) (f : ℕ → ℝ) : ∑ i ∈ (range (a+b)).filter (a ≤ ·), f i = ∑ i ∈ range b, f (a+i) := by
  rw [sum_filter, sum_range_add, sum_eq_zero fun i hi => if_neg (mr hi).not_ge]; /-> ⊢ (0 + ∑ x ∈ range b, if a ≤ a + x then f (a + x) else 0) = ∑ i ∈ range b, f (a + i) -/ simp
def ZQ (f : ℕ) (I : J3) := fa f * k3 Zr (fr f 0, fr f 1, fr f 2) I
def gw (e : ℕ) (I : J3) := if e = 0 then ∑ t ∈ range nT, gc t * (he 0 t I.1 * he 1 t I.2.1 * he 2 t I.2.2) else 1
def BZ (b : ℕ) (I : J3) := ∑ f ∈ range nF, BB b f * ZQ f I
def zf (c : J3 → ℝ) (f : ℕ) := ∑ I ∈ bx nE, ZQ f I * c I
def yb (c : J3 → ℝ) (b : ℕ) := ∑ I ∈ QS, BZ b I * c I
def UV (j : ℕ) : ℕ ⊕ J3 → ℝ := Sum.elim (Ur j) fun I => ∑ b ∈ range nY, Ur j (nP+b) * BZ b I
def uj (c : J3 → ℝ) (j : ℕ) := ∑ n ∈ (range nP).disjSum QS, UV j n * c (Sum.elim pI id n)
lemma zf_eq (c f) : zf c f = fa f * zT c (fr f 0, fr f 1, fr f 2) := by simp only [zf, zT, ZQ, mul_sum, mul_assoc]
variable [Fa]
lemma CE : bx nC ⊆ bx nE := by
  obtain ⟨a, b, c⟩ := all3 fun d hd => (F_mesh d hd).2.2.2.1
  --> a : nC 0 ≤ nE 0;  b : nC 1 ≤ nE 1;  c : nC 2 ≤ nE 2
  intro I; simp only [mem_bx]; /-> I : J3  ⊢ I.1 < nC 0 ∧ I.2.1 < nC 1 ∧ I.2.2 < nC 2 → I.1 < nE 0 ∧ I.2.1 < nE 1 ∧ I.2.2 < nE 2 -/ omega
lemma sum_PQ (f : J3 → ℝ) : ∑ I ∈ bx nE, f I = ∑ p ∈ range nP, f (pI p) + ∑ I ∈ QS, f I := by rw [sum_P, add_comm, QS, sum_sdiff CE]
lemma h3_nn {n} (h : n ∈ bx nN) : 0 ≤ p3 hh n := by
  obtain ⟨a, b, c⟩ := mem_bx.1 h
  --> a : n.1 < nN 0;  b : n.2.1 < nN 1;  c : n.2.2 < nN 2
  exact (mul_pos (mul_pos (hh_pos (by omega) a) (hh_pos (by omega) b)) (hh_pos (by omega) c)).le
lemma bes3 (m) : ∑ I ∈ bx nE, cT m I ^2 ≤ ∑ n ∈ bx nN, p3 hh n * m n^2 := by
  have b (d) (hd : d < 3) : Bes (range (nN d)) (range (nE d)) (hh d) fun a i => hh d i * EE d a i := bes1 hd
  obtain ⟨b0, b1, b2⟩ := all3 b
  --> b0 : Bes (range (nN 0)) (range (nE 0)) (hh 0) fun a i => hh 0 i * EE 0 a i
  --> b1 : Bes (range (nN 1)) (range (nE 1)) (hh 1) fun a i => hh 1 i * EE 1 a i
  --> b2 : Bes (range (nN 2)) (range (nE 2)) (hh 2) fun a i => hh 2 i * EE 2 a i
  have := b0.pr (b1.pr b2 fun _ h => (hh_pos (by omega) (mr h)).le) (fun _ h => (hh_pos (by omega) (mr h)).le) m
  --> this : ∑ a ∈ range (nE 0) ×ˢ range (nE 1) ×ˢ range (nE 2), (∑ n ∈ range (nN 0) ×ˢ range (nN 1) ×ˢ range (nN 2), (fun a n => hh 0 n.1 * EE 0 a.1 n.1 * (hh 1 n.2.1 * EE 1 a.2.1 n.2.1 * (hh 2 n.2.2 * EE 2 a.2.2 n.2.2))) a n * m n) ^ 2 ≤ ∑ n ∈ range (nN 0) ×ˢ range (nN 1) ×ˢ range (nN 2), (fun n => hh 0 n.1 * (hh 1 n.2.1 * hh 2 n.2.2)) n * m n ^ 2
  simpa only [cT, k3, p3, bx, mul_assoc] using this
lemma wide_pt {n} (h : n ∈ bx nN) : 0 ≤ ∑ s ∈ range (nW+1), wa s * p3 (fun d => wu d s) n := by
  obtain ⟨a, b, c⟩ := mem_bx.1 h
  --> a : n.1 < nN 0;  b : n.2.1 < nN 1;  c : n.2.2 < nN 2
  obtain ⟨w0, w1, w2⟩ := all3 F_wb
  --> w0 : nN 0 % 10 = 0 ∧ ∀ s < nW, ∀ i < nN 0, 0 ≤ wb 0 s (i / 10) ∧ am s * wv 0 s i ≤ am s * wb 0 s (i / 10)
  --> w1 : nN 1 % 10 = 0 ∧ ∀ s < nW, ∀ i < nN 1, 0 ≤ wb 1 s (i / 10) ∧ am s * wv 1 s i ≤ am s * wb 1 s (i / 10)
  --> w2 : nN 2 % 10 = 0 ∧ ∀ s < nW, ∀ i < nN 2, 0 ≤ wb 2 s (i / 10) ∧ am s * wv 2 s i ≤ am s * wb 2 s (i / 10)
  have V := F_vm.2 (n.1/10) (by have := w0.1; omega) (n.2.1/10) (by have := w1.1; omega) (n.2.2/10) (by have := w2.1; /-> this : nN 2 % 10 = 0  ⊢ n.2.2 / 10 < nN 2 / 10 -/ omega)
  --> V : ∑ s ∈ range nW, am s * (wb 0 s (n.1 / 10) * wb 1 s (n.2.1 / 10) * wb 2 s (n.2.2 / 10)) ≤ Vm
  rw [sum_range_succ, ← neg_le_iff_add_nonneg', ← sum_neg_distrib]
  --> ⊢ ∑ x ∈ range nW, -(wa x * p3 (fun d => wu d x) n) ≤ wa nW * p3 (fun d => wu d nW) n
  refine le_trans ?_ (V.trans (by simp [wa, wu, p3])); sl s hs
  --> s : ℕ;  hs : s ∈ range nW
  --> ⊢ -(wa s * p3 (fun d => wu d s) n) ≤ am s * (wb 0 s (n.1 / 10) * wb 1 s (n.2.1 / 10) * wb 2 s (n.2.2 / 10))
  have S := (mr hs).trans_le F_sz.2.1
  --> S : s < nS
  have x0 := w0.2 s (mr hs) _ a; have x1 := w1.2 s (mr hs) _ b; have x2 := w2.2 s (mr hs) _ c
  --> x0 : 0 ≤ wb 0 s (n.1 / 10) ∧ am s * wv 0 s n.1 ≤ am s * wb 0 s (n.1 / 10)
  --> x1 : 0 ≤ wb 1 s (n.2.1 / 10) ∧ am s * wv 1 s n.2.1 ≤ am s * wb 1 s (n.2.1 / 10)
  --> x2 : 0 ≤ wb 2 s (n.2.2 / 10) ∧ am s * wv 2 s n.2.2 ≤ am s * wb 2 s (n.2.2 / 10)
  have y1 := (F_wv 1 (by omega) s S _ b).1.le; have y2 := (F_wv 2 (by omega) s S _ c).1.le
  --> y1 : 0 ≤ wv 1 s n.2.1;  y2 : 0 ≤ wv 2 s n.2.2
  simp only [wa, wu, p3, mr hs, if_true]
  --> ⊢ -(-am s * (wv 0 s n.1 * wv 1 s n.2.1 * wv 2 s n.2.2)) ≤ …
  linarith [mul_le_mul_of_nonneg_right x0.2 (mul_nonneg y1 y2), mul_le_mul_of_nonneg_right x1.2 (mul_nonneg x0.1 y2), mul_le_mul_of_nonneg_right x2.2 (mul_nonneg x0.1 x1.1)]
def WM (s : ℕ) (m : J3 → ℝ) := ∑ n ∈ bx nN, p3 hh n * p3 (fun d => wu d s) n * m n^2
lemma WM_nn (m) : 0 ≤ ∑ s ∈ range (nW+1), wa s * WM s m := by
  refine (sum_nonneg fun n hn => mul_nonneg (mul_nonneg (h3_nn hn) (sq_nonneg (m n))) (wide_pt hn)).trans_eq ?_
  --> ⊢ ∑ i ∈ bx nN, p3 hh i * m i ^ 2 * ∑ s ∈ range (nW + 1), wa s * p3 (fun d => wu d s) i = ∑ s ∈ range (nW + 1), wa s * WM s m
  rw [sw]; sc s _; congr 1; unfold WM; /-> s : ℕ;  x✝ : s ∈ range (nW + 1)  ⊢ ∑ i ∈ bx nN, p3 hh i * m i ^ 2 * p3 (fun d => wu d s) i = ∑ n ∈ bx nN, p3 hh n * p3 (fun d => wu d s) n * m n ^ 2 -/ sr
lemma W_sym (d s a b) : W1 d s a b = W1 d s b a ∧ W2 d s a b = W2 d s b a ∧ W3 d s a b = W3 d s b a := ⟨by unfold W1; sr, by unfold W2; sr, by unfold W3; /-> ⊢ ∑ c ∈ range (nC d), W1 d s c a * W1 d s c b = ∑ c ∈ range (nC d), W1 d s c b * W1 d s c a -/ sr⟩
lemma HP_sym (p q) : HP p q = HP q p := by
  have this (d s) (g : ℕ → ℕ) := W_sym d s (g p) (g q)
  --> this : ∀ (d s : ℕ) (g : ℕ → ℕ), W1 d s (g p) (g q) = W1 d s (g q) (g p) ∧ W2 d s (g p) (g q) = W2 d s (g q) (g p) ∧ W3 d s (g p) (g q) = W3 d s (g q) (g p)
  by_cases e : p = q; /-> e : p = q -/ rw [e]
  --> e : ¬p = q
  simp only [HP, dl, e, Ne.symm e, if_false, this _ _ p0, this _ _ p1, this _ _ p2]; ring
lemma wide (m) : Qf (range nP) HP (fun p => cT m (pI p)) ≤ ∑ p ∈ range nP, cT m (pI p)^2 * (LI (pI p) - Vm - rho) + ∑ s ∈ range (nW+1), wa s * WM s m +
    (∑ s ∈ range (nW+1), eta s) * (∑ n ∈ bx nN, p3 hh n * m n^2 - ∑ p ∈ range nP, cT m (pI p)^2) := by
  set c := fun p => cT m (pI p) with hc
  --> ⊢ Qf (range nP) HP c ≤ …
  let u (p) := fl p * c p
  let g (n) := ∑ p ∈ range nP, u p * k3 EE (pI p) n
  let W (V : ℕ → ℕ → ℕ → ℕ → ℝ) (s p q) := k3 (fun d => V d s) (pI p) (pI q)
  have key (s) (hs : s ∈ range (nW+1)) : wa s * (2 * Bf (range nP) (W W1 s) c u - Qf (range nP) (W W1 s) u) - we s * (Qf (range nP) (W W2 s) u - Qf (range nP) (W W3 s) u) ≤
      wa s * WM s m - wa s * WM s (fun n => m n - g n) + eta s * (∑ n ∈ bx nN, p3 hh n * m n^2 - ∑ p ∈ range nP, c p^2) := by
    let w := p3 fun d => wu d s
    have e0 := F_eta s (mr hs)
    --> e0 : 0 < eta s
    have a1 (p q) : W W1 s p q = ∑ n ∈ bx nN, p3 hh n * w n * (k3 EE (pI p) n * k3 EE (pI q) n) := by simp only [W, k3, W1, s3, w, p3]; sr
    have a2 (p q) : W W2 s p q = ∑ n ∈ bx nN, p3 hh n * w n^2 * (k3 EE (pI p) n * k3 EE (pI q) n) := by simp only [W, k3, W2, s3, w, p3]; sr
    have a3 (p q) : W W3 s p q = ∑ n ∈ range nP, 1 * (W W1 s n p * W W1 s n q) := by simp only [W, k3, W3, s3, ← sum_P]; /-> ⊢ ∑ p_1 ∈ range nP, W1 0 s (pI p_1).1 (pI p).1 * W1 0 s (pI p_1).1 (pI q).1 * (W1 1 s (pI p_1).2.1 (pI p).2.1 * W1 1 s (pI p_1).2.1 (pI q).2.1) * (W1 2 s (pI p_1).2.2 (pI p).2.2 * W1 2 s (pI p_1).2.2 (pI q).2.2) = ∑ n ∈ range nP, 1 * (W1 0 s (pI n).1 (pI p).1 * W1 1 s (pI n).2.1 (pI p).2.1 * W1 2 s (pI n).2.2 (pI p).2.2 * (W1 0 s (pI n).1 (pI q).1 * W1 1 s (pI n).2.1 (pI q).2.1 * W1 2 s (pI n).2.2 (pI q).2.2)) -/ sr
    let y (n) := m n + wa s / eta s * (w n * g n)
    have cy (p) : cT y (pI p) = c p + wa s / eta s * ∑ q ∈ range nP, u q * W W1 s p q := by
      simp only [cT, y, hc, mul_add, sum_add_distrib]; congr 1; simp only [a1, g, mul_sum]; rw [sum_comm]; simp only [k3, p3]; sr
    have B := bes3 y; rw [sum_PQ] at B
    --> B : ∑ p ∈ range nP, cT y (pI p) ^ 2 + ∑ I ∈ QS, cT y I ^ 2 ≤ ∑ n ∈ bx nN, p3 hh n * y n ^ 2
    have B := (le_add_of_nonneg_right (sum_nonneg fun _ _ => sq_nonneg _)).trans B
    --> B : ∑ p ∈ range nP, cT y (pI p) ^ 2 ≤ ∑ n ∈ bx nN, p3 hh n * y n ^ 2
    have l : eta s * ∑ p ∈ range nP, cT y (pI p)^2 = eta s * (∑ p ∈ range nP, c p^2) + 2 * wa s * Bf (range nP) (W W1 s) c u + we s * Qf (range nP) (W W3 s) u := by
      rw [funext₂ a3, Qf_rf, Bf, mul_sum, mul_sum, mul_sum, mul_sum, ← sum_add_distrib, ← sum_add_distrib]; sc p _
      --> p : ℕ;  x✝ : p ∈ range nP
      --> ⊢ eta s * cT y (pI p) ^ 2 = eta s * c p ^ 2 + 2 * wa s * ∑ j ∈ range nP, c p * W W1 s p j * u j + we s * (1 * (∑ i ∈ range nP, u i * W W1 s p i) ^ 2)
      rw [cy, we, show ∑ j ∈ range nP, c p * W W1 s p j * u j = c p * ∑ q ∈ range nP, u q * W W1 s p q by rw [mul_sum]; /-> ⊢ ∑ j ∈ range nP, c p * W W1 s p j * u j = ∑ i ∈ range nP, c p * (u i * W W1 s p i) -/ sr]
      --> ⊢ eta s * (c p + wa s / eta s * ∑ q ∈ range nP, u q * W W1 s p q) ^ 2 = eta s * c p ^ 2 + 2 * wa s * (c p * ∑ q ∈ range nP, u q * W W1 s p q) + wa s ^ 2 / eta s * …
      generalize (∑ q ∈ range nP, u q * W W1 s p q) = t; field_simp; /-> t : ℝ  ⊢ (eta s * c p + wa s * t) ^ 2 = eta s * c p * (eta s * c p + wa s * t * 2) + wa s ^ 2 * t ^ 2 -/ ring
    have r : eta s * ∑ n ∈ bx nN, p3 hh n * y n^2 = eta s * (∑ n ∈ bx nN, p3 hh n * m n^2) + wa s * (WM s m - WM s (fun n => m n - g n) + Qf (range nP) (W W1 s) u) + we s * Qf (range nP) (W W2 s) u := by
      rw [show Qf (range nP) (W W1 s) u = ∑ n ∈ bx nN, p3 hh n * w n * g n^2 by rw [funext₂ a1, Qf_rf], show Qf (range nP) (W W2 s) u = ∑ n ∈ bx nN, p3 hh n * w n^2 * g n^2 by rw [funext₂ a2, Qf_rf]]
      --> ⊢ … = … + wa s * ((WM s m - WM s fun n => m n - g n) + ∑ n ∈ bx nN, p3 hh n * w n * g n ^ 2) + we s * ∑ n ∈ bx nN, p3 hh n * w n ^ 2 * g n ^ 2
      simp only [WM, mul_sum, ← sum_add_distrib, ← sum_sub_distrib]; sc n _; simp only [y, we, w]; field_simp; /-> n : J3;  x✝ : n ∈ bx nN  ⊢ p3 hh n * (eta s * m n + wa s * p3 (fun d => wu d s) n * g n) ^ 2 = p3 hh n * (eta s * (eta s * m n ^ 2 + wa s * p3 (fun d => wu d s) n * (m n ^ 2 - (m n - g n) ^ 2 + g n ^ 2)) + wa s ^ 2 * p3 (fun d => wu d s) n ^ 2 * g n ^ 2) -/ ring
    linarith [mul_le_mul_of_nonneg_left B e0.le]
  have E : Qf (range nP) HP c = ∑ p ∈ range nP, c p^2 * (LI (pI p) - Vm - rho) + ∑ s ∈ range (nW+1), (wa s * (2 * Bf (range nP) (W W1 s) c u - Qf (range nP) (W W1 s) u) - we s * (Qf (range nP) (W W2 s) u - Qf (range nP) (W W3 s) u)) := by
    have q (A) : Qf (range nP) A u = Qf (range nP) (fun p q => fl p * fl q * A p q) c := by simp only [Qf, u]; /-> ⊢ ∑ x ∈ range nP, ∑ x_1 ∈ range nP, fl x * c x * A x x_1 * (fl x_1 * c x_1) = ∑ x ∈ range nP, ∑ x_1 ∈ range nP, c x * (fl x * fl x_1 * A x x_1) * c x_1 -/ sr
    have b (s) : 2 * Bf (range nP) (W W1 s) c u = Qf (range nP) (fun p q => fl p * W W1 s p q + fl q * W W1 s p q) c := by
      rw [two_mul, Qf_add]; simp only [Qf, Bf, u]; congr 1
      --> ⊢ ∑ x ∈ range nP, ∑ x_1 ∈ range nP, c x * W W1 s x x_1 * (fl x_1 * c x_1) = ∑ x ∈ range nP, ∑ x_1 ∈ range nP, c x * (fl x * W W1 s x x_1) * c x_1
      · rw [sum_comm]; sc p _; sc q _; rw [show W W1 s q p = W W1 s p q by simp only [W, k3]; congr 1; congr 1; all_goals exact (W_sym _ _ _ _).1]; /-> p : ℕ;  x✝¹ : p ∈ range nP;  q : ℕ;  x✝ : q ∈ range nP  ⊢ c q * W W1 s p q * (fl p * c p) = c p * (fl p * W W1 s p q) * c q -/ ring
      --> ⊢ ∑ x ∈ range nP, ∑ x_1 ∈ range nP, c x * W W1 s x x_1 * (fl x_1 * c x_1) = ∑ x ∈ range nP, ∑ x_1 ∈ range nP, c x * (fl x_1 * W W1 s x x_1) * c x_1
      · sr
    simp only [q, b, ← Qf_sub, ← Qf_mul, ← Qf_sum, ← Qf_dl, ← Qf_add]; refine Qf_cg fun p _ q _ => ?_
    --> p : ℕ;  x✝¹ : p ∈ range nP;  q : ℕ;  x✝ : q ∈ range nP
    --> ⊢ HP p q = dl p q * (LI (pI p) - Vm - rho) + ∑ k ∈ range (nW + 1), (wa k * (fl p * W W1 k p q + fl q * W W1 k p q - fl p * fl q * W W1 k p q) - we k * (fl p * fl q * W W2 k p q - fl p * fl q * W W3 k p q))
    rw [HP, add_sub_assoc]; congr 1; simp only [mul_sum, ← sum_sub_distrib, W, k3, pI]; sr
  have K := sum_le_sum key
  --> K : ∑ i ∈ range (nW + 1), (wa i * (2 * Bf (range nP) (W W1 i) c u - Qf (range nP) (W W1 i) u) - we i * (Qf (range nP) (W W2 i) u - Qf (range nP) (W W3 i) u)) ≤ ∑ i ∈ range (nW + 1), ((wa i * WM i m - wa i * WM i fun n => m n - g n) + eta i * (∑ n ∈ bx nN, p3 hh n * m n ^ 2 - ∑ p ∈ range nP, c p ^ 2))
  conv_rhs at K => rw [sum_add_distrib, sum_sub_distrib, ← sum_mul]
  --> K : … ≤ (∑ x ∈ range (nW + 1), wa x * WM x m - ∑ x ∈ range (nW + 1), wa x * WM x fun n => m n - g n) + (∑ i ∈ range (nW + 1), eta i) * …
  rw [E]; /-> ⊢ ∑ p ∈ range nP, c p ^ 2 * (LI (pI p) - Vm - rho) + ∑ s ∈ range (nW + 1), (wa s * (2 * Bf (range nP) (W W1 s) c u - Qf (range nP) (W W1 s) u) - we s * (Qf (range nP) (W W2 s) u - Qf (range nP) (W W3 s) u)) ≤ … -/ linarith [WM_nn fun n => m n - g n]
lemma narrow (m) : ∑ s ∈ range nS, am s * aT s m ≤ ∑ f ∈ range nF, zf (cT m) f^2 + Vm * (∑ n ∈ bx nN, p3 hh n * m n^2) - ∑ s ∈ range (nW+1), wa s * WM s m := by
  rw [← sum_range_add_sum_Ico _ F_sz.2.1, sum_range_succ]
  --> ⊢ ∑ k ∈ range nW, am k * aT k m + ∑ k ∈ Ico nW nS, am k * aT k m ≤ … - (∑ x ∈ range nW, wa x * WM x m + wa nW * WM nW m)
  have a : ∑ s ∈ range nW, am s * aT s m = -∑ s ∈ range nW, wa s * WM s m := by
    rw [← sum_neg_distrib]; sc s hs; /-> s : ℕ;  hs : s ∈ range nW  ⊢ am s * aT s m = -(wa s * WM s m) -/ simp [aT, WM, wa, wu, p3, mr hs]
  have b : wa nW * WM nW m = Vm * (∑ n ∈ bx nN, p3 hh n * m n^2) := by simp [wa, WM, wu, p3]
  suffices ∑ s ∈ Ico nW nS, am s * aT s m ≤ ∑ f ∈ range nF, zf (cT m) f^2 by linarith
  rw [sum_congr rfl fun s hs => by rw [aT, if_neg (mem_Ico.1 hs).1.not_gt, mul_sum], sum_sigma']
  --> ⊢ ∑ x ∈ (Ico nW nS).sigma fun s => bx fun d => mz d s, am x.fst * zT (cT m) (ro 0 x.fst + x.snd.1, ro 1 x.fst + x.snd.2.1, ro 2 x.fst + x.snd.2.2) ^ 2 ≤ ∑ f ∈ range nF, zf (cT m) f ^ 2
  let en (p : Σ _ : ℕ, J3) := fo p.1 + (p.2.1 * mz 1 p.1 + p.2.2.1) * mz 2 p.1 + p.2.2.2
  have H (p : Σ _ : ℕ, J3) (h : p ∈ (Ico nW nS).sigma fun s => bx fun d => mz d s) : en p < nF ∧ fs (en p) = p.1 ∧ fr (en p) 0 = ro 0 p.1 + p.2.1 ∧ fr (en p) 1 = ro 1 p.1 + p.2.2.1 ∧ fr (en p) 2 = ro 2 p.1 + p.2.2.2 ∧ am p.1 ≤ fa (en p)^2 := by
    rw [mem_sigma, mem_Ico, mem_bx] at h
    --> h : (nW ≤ p.fst ∧ p.fst < nS) ∧ p.snd.1 < mz 0 p.fst ∧ p.snd.2.1 < mz 1 p.fst ∧ p.snd.2.2 < mz 2 p.fst
    exact (F_fs _ h.1.2).resolve_left h.1.1.not_gt _ h.2.1 _ h.2.2.1 _ h.2.2.2
  refine le_trans ?_ (sum_le_sum_of_subset_of_nonneg (image_subset_iff.2 fun p h => rm (H p h).1) fun _ _ _ => sq_nonneg _)
  --> ⊢ … ≤ ∑ i ∈ image en ((Ico nW nS).sigma fun s => bx fun d => mz d s), zf (cT m) i ^ 2
  rw [sum_image]
  --> ⊢ … ≤ ∑ x ∈ (Ico nW nS).sigma fun s => bx fun d => mz d s, zf (cT m) (en x) ^ 2
  · sl p h; obtain ⟨-, -, a, b, c, d⟩ := H p h; rw [zf_eq, a, b, c, mul_pow]; gcongr
  --> ⊢ Set.InjOn en ↑((Ico nW nS).sigma fun s => bx fun d => mz d s)
  · rintro ⟨s, i, j, k⟩ h ⟨s', i', j', k'⟩ h' e
    --> s i j k : ℕ;  h : ⟨s, (i, j, k)⟩ ∈ ↑((Ico nW nS).sigma fun s => bx fun d => mz d s);  s' i' j' k' : ℕ
    --> h' : ⟨s', (i', j', k')⟩ ∈ ↑((Ico nW nS).sigma fun s => bx fun d => mz d s)
    --> e : en ⟨s, (i, j, k)⟩ = en ⟨s', (i', j', k')⟩  ⊢ ⟨s, (i, j, k)⟩ = ⟨s', (i', j', k')⟩
    have a := H _ h; have b := H _ h'; rw [e] at a
    --> a : en ⟨s', (i', j', k')⟩ < nF ∧ fs (en ⟨s', (i', j', k')⟩) = ⟨s, (i, j, k)⟩.fst ∧ fr (en ⟨s', (i', j', k')⟩) 0 = ro 0 ⟨s, (i, j, k)⟩.fst + ⟨s, (i, j, k)⟩.snd.1 ∧ fr (en ⟨s', (i', j', k')⟩) 1 = ro 1 ⟨s, (i, j, k)⟩.fst + ⟨s, (i, j, k)⟩.snd.2.1 ∧ fr (en ⟨s', (i', j', k')⟩) 2 = ro 2 ⟨s, (i, j, k)⟩.fst + ⟨s, (i, j, k)⟩.snd.2.2 ∧ am ⟨s, (i, j, k)⟩.fst ≤ fa (en ⟨s', (i', j', k')⟩) ^ 2
    --> b : en ⟨s', (i', j', k')⟩ < nF ∧ fs (en ⟨s', (i', j', k')⟩) = ⟨s', (i', j', k')⟩.fst ∧ fr (en ⟨s', (i', j', k')⟩) 0 = ro 0 ⟨s', (i', j', k')⟩.fst + ⟨s', (i', j', k')⟩.snd.1 ∧ fr (en ⟨s', (i', j', k')⟩) 1 = ro 1 ⟨s', (i', j', k')⟩.fst + ⟨s', (i', j', k')⟩.snd.2.1 ∧ fr (en ⟨s', (i', j', k')⟩) 2 = ro 2 ⟨s', (i', j', k')⟩.fst + ⟨s', (i', j', k')⟩.snd.2.2 ∧ am ⟨s', (i', j', k')⟩.fst ≤ fa (en ⟨s', (i', j', k')⟩) ^ 2
    obtain rfl : s = s' := a.2.1.symm.trans b.2.1
    --> ⊢ ⟨s, (i, j, k)⟩ = ⟨s, (i', j', k')⟩
    dsimp only at a b; simp; omega
lemma GS_eq (e f g) : GS e f g = ∑ I ∈ QS, gw e I * (ZQ f I * ZQ g I) := by
  wlog h : g ≤ f
  --> this : ∀ [Fa] (e f g : ℕ), g ≤ f → GS e f g = ∑ I ∈ QS, gw e I * (ZQ f I * ZQ g I);  h : ¬g ≤ f
  · have := this e g f (by omega); rw [GS, if_neg (by omega)] at this; rw [GS, if_pos (by omega), this]; /-> this : GQ e g f = ∑ I ∈ QS, gw e I * (ZQ g I * ZQ f I)  ⊢ ∑ I ∈ QS, gw e I * (ZQ g I * ZQ f I) = ∑ I ∈ QS, gw e I * (ZQ f I * ZQ g I) -/ sr
  --> h : g ≤ f
  have T (t) : fa f * fa g * GT f g t = ∑ I ∈ QS, he 0 t I.1 * he 1 t I.2.1 * he 2 t I.2.2 * (ZQ f I * ZQ g I) := by
    simp only [GT, GA, GP, s3]; rw [← sum_sdiff_eq_sub CE, mul_sum]; simp only [QS, ZQ, k3]; /-> ⊢ ∑ i ∈ bx nE \ bx nC, fa f * fa g * (he 0 t i.1 * Zr 0 (fr f 0) i.1 * Zr 0 (fr g 0) i.1 * (he 1 t i.2.1 * Zr 1 (fr f 1) i.2.1 * Zr 1 (fr g 1) i.2.1) * (he 2 t i.2.2 * Zr 2 (fr f 2) i.2.2 * Zr 2 (fr g 2) i.2.2)) = ∑ I ∈ bx nE \ bx nC, … * (fa f * (Zr 0 (fr f 0) I.1 * Zr 1 (fr f 1) I.2.1 * Zr 2 (fr f 2) I.2.2) * (fa g * (Zr 0 (fr g 0) I.1 * Zr 1 (fr g 1) I.2.1 * Zr 2 (fr g 2) I.2.2))) -/ sr
  simp only [GS, GQ, h.not_gt, if_false, gw]; split_ifs
  --> h✝ : e = 0
  --> ⊢ fa f * fa g * ∑ t ∈ range nT, gc t * GT f g t = ∑ x ∈ QS, (∑ t ∈ range nT, gc t * (he 0 t x.1 * he 1 t x.2.1 * he 2 t x.2.2)) * (ZQ f x * ZQ g x)
  · rw [sw', mul_sum]; sc t _; rw [← T]; /-> t : ℕ;  x✝ : t ∈ range nT  ⊢ fa f * fa g * (gc t * GT f g t) = gc t * (fa f * fa g * GT f g t) -/ ring
  --> h✝ : ¬e = 0  ⊢ fa f * fa g * GT f g nT = ∑ x ∈ QS, 1 * (ZQ f x * ZQ g x)
  · rw [T]; /-> ⊢ ∑ I ∈ QS, he 0 nT I.1 * he 1 nT I.2.1 * he 2 nT I.2.2 * (ZQ f I * ZQ g I) = ∑ x ∈ QS, 1 * (ZQ f x * ZQ g x) -/ simp [he]
lemma gram_l {α : Type} (s : Finset α) (t : Finset ℕ) (x : ℕ → ℝ) (w v : α → ℝ) (Z : ℕ → α → ℝ) :
    ∑ f ∈ t, x f * ∑ I ∈ s, w I * (Z f I * v I) = ∑ I ∈ s, w I * ((∑ f ∈ t, x f * Z f I) * v I) := by rw [sw]; /-> ⊢ ∑ k ∈ s, w k * ∑ i ∈ t, x i * (Z i k * v k) = ∑ I ∈ s, w I * ((∑ f ∈ t, x f * Z f I) * v I) -/ simp only [sum_mul, mul_assoc]
lemma gram_r {α : Type} (s : Finset α) (t : Finset ℕ) (x : ℕ → ℝ) (w v : α → ℝ) (Z : ℕ → α → ℝ) :
    ∑ f ∈ t, x f * ∑ I ∈ s, w I * (v I * Z f I) = ∑ I ∈ s, w I * (v I * ∑ f ∈ t, x f * Z f I) := by simp only [mul_comm (v _), gram_l]
lemma BG_eq (e b g) : BG e b g = ∑ I ∈ QS, gw e I * (BZ b I * ZQ g I) := by
  unfold BZ; rw [← gram_l]; sc f _; rw [GS_eq]; /-> f : ℕ;  x✝ : f ∈ range nF  ⊢ (if BB b f = 0 then 0 else BB b f * ∑ I ∈ QS, gw e I * (ZQ f I * ZQ g I)) = BB b f * ∑ I ∈ QS, gw e I * (ZQ f I * ZQ g I) -/ split_ifs with h <;> simp [h]
lemma BS_eq (e a b) : BS e a b = ∑ I ∈ QS, gw e I * (BZ a I * BZ b I) := by simp only [BS, BG_eq, gram_r]; /-> ⊢ ∑ I ∈ QS, gw e I * (BZ a I * ∑ f ∈ range nF, BB b f * ZQ f I) = ∑ I ∈ QS, gw e I * (BZ a I * BZ b I) -/ rfl
lemma MM_nn (x) : 0 ≤ Qf (range nV) MM x := by
  obtain ⟨e, P⟩ := F_perm
  --> e : n0 + n1 = nV;  P : ∀ v < nV, pm v < nV ∧ pinv v < nV ∧ pm (pinv v) = v ∧ pinv (pm v) = v
  have S (f : ℕ → ℝ) : ∑ i ∈ range nV, f i = ∑ i ∈ range n0, f (pm i) + ∑ i ∈ range n1, f (pm (n0+i)) := by
    rw [← sum_range_add fun i => f (pm i), e]; symm
    --> ⊢ ∑ x ∈ range nV, f (pm x) = ∑ i ∈ range nV, f i
    exact sum_nbij' pm pinv (fun v h => rm (P v (mr h)).1) (fun v h => rm (P v (mr h)).2.1) (fun v h => (P v (mr h)).2.2.2) (fun v h => (P v (mr h)).2.2.1) fun _ _ => rfl
  have a := psdq F_b0 fun v => x (pm v); have b := psdq F_b1 fun v => x (pm (n0+v))
  --> a : 0 ≤ Qf (range n0) (fun v w => MM (pm v) (pm w) - dl v w * (1e-10 * ↑n1)) fun v => x (pm v)
  --> b : 0 ≤ Qf (range n1) (fun v w => MM (pm (n0 + v)) (pm (n0 + w)) - dl v w * (1e-10 * ↑n0)) fun v => x (pm (n0 + v))
  rw [Qf_sub, Qf_dl, ← sum_mul] at a b
  --> a : 0 ≤ (Qf (range n0) (fun v w => MM (pm v) (pm w)) fun v => x (pm v)) - (∑ i ∈ range n0, x (pm i) ^ 2) * (1e-10 * ↑n1)
  --> b : 0 ≤ (Qf (range n1) (fun v w => MM (pm (n0 + v)) (pm (n0 + w))) fun v => x (pm (n0 + v))) - (∑ i ∈ range n1, x (pm (n0 + i)) ^ 2) * (1e-10 * ↑n0)
  have c : 0 ≤ ∑ v ∈ range n0, ∑ w ∈ range n1, (x (pm v) * MM (pm v) (pm (n0+w)) * x (pm (n0+w)) + x (pm (n0+w)) * MM (pm (n0+w)) (pm v) * x (pm v) + 0.0000000001 * (x (pm v)^2 + x (pm (n0+w))^2)) :=
    sum_nonneg fun v hv => sum_nonneg fun w hw => by
      --> v : ℕ;  hv : v ∈ range n0;  w : ℕ;  hw : w ∈ range n1
      --> ⊢ 0 ≤ x (pm v) * MM (pm v) (pm (n0 + w)) * x (pm (n0 + w)) + x (pm (n0 + w)) * MM (pm (n0 + w)) (pm v) * x (pm v) + 1e-10 * (x (pm v) ^ 2 + x (pm (n0 + w)) ^ 2)
      have := abs_le.1 (F_cross v (mr hv) w (mr hw))
      --> this : -2e-10 ≤ MM (pm v) (pm (n0 + w)) + MM (pm (n0 + w)) (pm v) ∧ MM (pm v) (pm (n0 + w)) + MM (pm (n0 + w)) (pm v) ≤ 2e-10
      linarith [mul_le_mul_of_nonneg_right this.1 (sq_nonneg (x (pm v) + x (pm (n0+w)))), mul_le_mul_of_nonneg_right this.2 (sq_nonneg (x (pm v) - x (pm (n0+w))))]
  simp only [sum_add_distrib, ← mul_sum, sum_const, card_range, nsmul_eq_mul] at c
  --> c : 0 ≤ ∑ x_1 ∈ range n0, ∑ x_2 ∈ range n1, x (pm x_1) * MM (pm x_1) (pm (n0 + x_2)) * x (pm (n0 + x_2)) + ∑ x_1 ∈ range n0, ∑ x_2 ∈ range n1, x (pm (n0 + x_2)) * MM (pm (n0 + x_2)) (pm x_1) * x (pm x_1) + 1e-10 * (↑n1 * ∑ i ∈ range n0, x (pm i) ^ 2 + ↑n0 * ∑ x_1 ∈ range n1, x (pm (n0 + x_1)) ^ 2)
  simp only [Qf, S, sum_add_distrib] at a b ⊢; rw [sum_comm (s := range n1) (t := range n0)]; linarith
lemma MM_eq (x : ℕ → ℝ) : Qf (range nV) MM x = Qf (range nP) HP x + ∑ j ∈ range nJ, (∑ v ∈ range (nP+nY), x v * Ur j v)^2 + ∑ A ∈ range 2, kap A * 0.9995 * (∑ v ∈ range (nP+nY), x v * PJ v A)^2
    + ∑ b ∈ range nY, (∑ v ∈ range (nY+nF), x (nP+v) * NN v b)^2 + (∑ f ∈ range nF, x (nP+nY+f)^2 - Qf (range nF) (GS 0) fun f => x (nP+nY+f))
    + -2 * ∑ f ∈ range nF, x (nP+nY+f) * ∑ p ∈ range nP, EP f p * x p := by
  unfold MM; simp only [Qf_add, Qf_ite]; unfold nV
  congr 1; congr 1; congr 1
  --> ⊢ ∑ i ∈ range (nP + nY + nF) with i < nP + nY, ∑ j ∈ range (nP + nY + nF) with j < nP + nY, x i * M1 i j * x j = …
  · rw [flt (by omega)]; show Qf _ M1 x = _
    --> ⊢ Qf (range (nP + nY)) M1 x = …
    unfold M1; simp only [Uv, ctr_eq]
    --> ⊢ Qf (range (nP + nY)) (fun v w => if v < w then 0 else tri v w * ((if v < nP ∧ w < nP then HP v w else 0) + ∑ j ∈ range nJ, (↑(UU v j) - 33554432) / 524288 * ((↑(UU w j) - 33554432) / 524288) + ∑ A ∈ range 2, kap A * 0.9995 * (PJ v A * PJ w A))) x = …
    rw [Qf_tri, Qf_add, Qf_add, Qf_ite, flt (by omega), Qf_rf (w := fun A => kap A * 0.9995), Qf_sum]
    --> ⊢ ∑ i ∈ range nP, ∑ j ∈ range nP, x i * HP i j * x j + ∑ k ∈ range nJ, Qf (range (nP + nY)) (fun v w => (↑(UU v k) - 33554432) / 524288 * ((↑(UU w k) - 33554432) / 524288)) x + ∑ k ∈ range 2, kap k * 0.9995 * (∑ i ∈ range (nP + nY), x i * PJ i k) ^ 2 = …
    · simp only [Qf_sq]; /-> ⊢ … + ∑ x_1 ∈ range nJ, (∑ i ∈ range (nP + nY), x i * ((↑(UU i x_1) - 33554432) / 524288)) ^ 2 + … = … + ∑ k ∈ range 2, kap k * 0.9995 * (∑ i ∈ range (nP + nY), x i * PJ i k) ^ 2 -/ rfl
    --> ⊢ ∀ (i j : ℕ), (if i < nP ∧ j < nP then HP i j else 0) + ∑ j_1 ∈ range nJ, (↑(UU i j_1) - 33554432) / 524288 * ((↑(UU j j_1) - 33554432) / 524288) + ∑ A ∈ range 2, kap A * 0.9995 * (PJ i A * PJ j A) = (if j < nP ∧ i < nP then HP j i else 0) + ∑ j_1 ∈ range nJ, (↑(UU j j_1) - 33554432) / 524288 * ((↑(UU i j_1) - 33554432) / 524288) + ∑ A ∈ range 2, kap A * 0.9995 * (PJ j A * PJ i A)
    · intro i j; /-> i j : ℕ -/ simp only [HP_sym i j, and_comm, mul_comm]
  --> ⊢ ∑ i ∈ range (nP + nY + nF) with (LE.le nP) i, ∑ j ∈ range (nP + nY + nF) with (LE.le nP) j, x i * M2 (i - nP) (j - nP) * x j = …
  · rw [add_assoc]; simp only [fge, Nat.add_sub_cancel_left]; show Qf _ M2 (fun v => x (nP+v)) = _
    --> ⊢ (Qf (range (nY + nF)) M2 fun v => x (nP + v)) = …
    unfold M2; rw [Qf_tri _ _ (fun _ _ => by sr), Qf_sum]; /-> ⊢ (∑ k ∈ range nY, Qf (range (nY + nF)) (fun v w => NN v k * NN w k) fun v => x (nP + v)) = … -/ simp only [Qf_sq]
  --> ⊢ ∑ i ∈ range (nP + nY + nF) with (LE.le (nP + nY)) i, ∑ j ∈ range (nP + nY + nF) with (LE.le (nP + nY)) j, x i * (dl (i - (nP + nY)) (j - (nP + nY)) - GS 0 (i - (nP + nY)) (j - (nP + nY))) * x j = ∑ f ∈ range nF, x (nP + nY + f) ^ 2 - …
  · simp only [fge, Nat.add_sub_cancel_left]; rw [← Qf_dl1, ← Qf_sub]; /-> ⊢ ∑ x_1 ∈ range nF, ∑ x_2 ∈ range nF, x (nP + nY + x_1) * (dl x_1 x_2 - GS 0 x_1 x_2) * x (nP + nY + x_2) = Qf (range nF) (fun i j => dl i j - GS 0 i j) fun f => x (nP + nY + f) -/ rfl
  --> ⊢ ∑ i ∈ range (nP + nY + nF) with (LE.le (nP + nY)) i, ∑ j ∈ range (nP + nY + nF) with j < nP, x i * (-2 * EP (i - (nP + nY)) j) * x j = …
  · rw [fge, flt (by omega)]; simp only [Nat.add_sub_cancel_left, mul_sum]; /-> ⊢ ∑ x_1 ∈ range nF, ∑ x_2 ∈ range nP, x (nP + nY + x_1) * (-2 * EP x_1 x_2) * x x_2 = ∑ x_1 ∈ range nF, ∑ i ∈ range nP, -2 * (x (nP + nY + x_1) * (EP x_1 i * x i)) -/ sr
lemma bsch (c : J3 → ℝ) : ∑ f ∈ range nF, zf c f^2 ≤ Qf (range nP) HP (fun p => c (pI p)) + ∑ j ∈ range nJ, uj c j^2 + ∑ A ∈ range 2, kap A * 0.9995 * uT A c^2 + ∑ I ∈ QS, c I ^2 * (LI I - sh) := by
  let x (v) := if v < nP then c (pI v) else if v < nP+nY then yb c (v-nP) else zf c (v-(nP+nY))
  have x0 {p} (h : p ∈ range nP) : x p = c (pI p) := if_pos (mr h)
  have x1 {b} (h : b ∈ range nY) : x (nP+b) = yb c b := by simp [x, mr h]
  have x2 (f) : x (nP+nY+f) = zf c f := by simp only [x]; rw [if_neg (by omega), if_neg (by omega)]; /-> ⊢ zf c (nP + nY + f - (nP + nY)) = zf c f -/ simp
  have xs (g : ℕ → ℝ) : ∑ v ∈ range (nP+nY), x v * g v = ∑ p ∈ range nP, g p * c (pI p) + ∑ b ∈ range nY, g (nP+b) * yb c b := by
    rw [sum_range_add]; congr 1 <;> sc v h; rw [x0 h, mul_comm]; /-> v : ℕ;  h : v ∈ range nY  ⊢ x (nP + v) * g (nP + v) = g (nP + v) * yb c v -/ rw [x1 h, mul_comm]
  have zs (f) : zf c f = ∑ p ∈ range nP, EP f p * c (pI p) + ∑ I ∈ QS, ZQ f I * c I := sum_PQ _
  have a : Qf (range nP) HP x = Qf (range nP) HP fun p => c (pI p) := by sc p h; sc q k; /-> p : ℕ;  h : p ∈ range nP;  q : ℕ;  k : q ∈ range nP  ⊢ x p * HP p q * x q = (fun p => c (pI p)) p * HP p q * (fun p => c (pI p)) q -/ rw [x0 h, x0 k]
  have b (j) : ∑ v ∈ range (nP+nY), x v * Ur j v = uj c j := by rw [xs, uj, sum_disjSum]; congr 1; /-> ⊢ ∑ b ∈ range nY, Ur j (nP + b) * yb c b = ∑ x ∈ QS, UV j (Sum.inr x) * c (Sum.elim pI id (Sum.inr x)) -/ exact (sw' _ _ _ _ _).symm
  have d (A) (hA : A ∈ range 2) : ∑ v ∈ range (nP+nY), x v * PJ v A = uT A c := by
    unfold PJ; rw [sw]; sc k hk; congr 1
    --> k : ℕ;  hk : k ∈ range 3
    --> ⊢ (∑ i ∈ range (nP + nY), x i * if i < nP then 16 * EP (3 * A + k) i else dl (3 * A + k) (i - nP)) = zT c (3 * A + k, 3 * A + k, 3 * A + k)
    have l : 3*A+k < 6 := by have := mr hA; have := mr hk; /-> this✝ : A < 2;  this : k < 3 -/ omega
    generalize 3*A+k = f at l
    --> f : ℕ;  l : f < 6
    --> ⊢ (∑ i ∈ range (nP + nY), x i * if i < nP then 16 * EP f i else dl f (i - nP)) = zT c (f, f, f)
    obtain ⟨f1, f2⟩ := F_f6 f l; obtain ⟨r0, r1, r2⟩ := all3 f2
    --> f1 : fa f * 16 = 1;  f2 : ∀ d < 3, fr f d = f;  r0 : fr f 0 = f;  r1 : fr f 1 = f;  r2 : fr f 2 = f
    trans 16 * zf c f
    --> ⊢ (∑ i ∈ range (nP + nY), x i * if i < nP then 16 * EP f i else dl f (i - nP)) = 16 * zf c f
    · rw [xs, zs, mul_add, mul_sum, mul_sum]; congr 1
      --> ⊢ ∑ p ∈ range nP, (if p < nP then 16 * EP f p else dl f (p - nP)) * c (pI p) = ∑ i ∈ range nP, 16 * (EP f i * c (pI i))
      · sc p h; /-> p : ℕ;  h : p ∈ range nP  ⊢ (if p < nP then 16 * EP f p else dl f (p - nP)) * c (pI p) = 16 * (EP f p * c (pI p)) -/ rw [if_pos (mr h), mul_assoc]
      --> ⊢ ∑ b ∈ range nY, (if nP + b < nP then 16 * EP f (nP + b) else dl f (nP + b - nP)) * yb c b = ∑ i ∈ QS, 16 * (ZQ f i * c i)
      · trans yb c f
        --> ⊢ ∑ b ∈ range nY, (if nP + b < nP then 16 * EP f (nP + b) else dl f (nP + b - nP)) * yb c b = yb c f
        · simp [dl, l.trans_le F_sz.2.2.2]
        --> ⊢ yb c f = ∑ i ∈ QS, 16 * (ZQ f i * c i)
        · simp [dl, yb, BZ, BB, l, l.trans_le F_sz.2.2.1, mul_assoc]
    --> ⊢ 16 * zf c f = zT c (f, f, f)
    · rw [zf_eq, r0, r1, r2, ← mul_assoc, mul_comm 16, f1, one_mul]
  have g (I) (h : I ∈ QS) : 0 < gw 0 I ∧ 1 ≤ gw 0 I * (LI I - sh) := by
    simp only [QS, Finset.mem_sdiff, mem_bx] at h
    --> h : (I.1 < nE 0 ∧ I.2.1 < nE 1 ∧ I.2.2 < nE 2) ∧ ¬(I.1 < nC 0 ∧ I.2.1 < nC 1 ∧ I.2.2 < nC 2)
    have := F_gc _ h.1.1 _ h.1.2.1 _ h.1.2.2; rw [if_pos h.2] at this
    --> this : (∑ t ∈ range nT, gc t * (he 0 t I.1 * he 1 t I.2.1 * he 2 t I.2.2)) * (kp 0 I.1 + kp 1 I.2.1 + kp 2 I.2.2 - sh) ≥ 1 ∧ sh < kp 0 I.1 + kp 1 I.2.1 + kp 2 I.2.2
    exact ⟨pos_of_mul_pos_left (one_pos.trans_le this.1) (sub_pos.2 this.2).le, this.1⟩
  let ζ (I) := ∑ f ∈ range nF, zf c f * ZQ f I
  let V (b I) := ∑ a ∈ range nY, Rm b a * BZ a I
  have B := bessel QS (gw 0) V (fun I h => (g I h).1.le) F_rm (fun i j => by simp only [mul_assoc, ← mul_sum, BS_eq, gram_r]; rw [gram_l]) fun I => ζ I - c I / gw 0 I
  --> B : ∑ a ∈ range nY, (∑ n ∈ QS, gw 0 n * V a n * (ζ n - c n / gw 0 n)) ^ 2 ≤ ∑ n ∈ QS, gw 0 n * (ζ n - c n / gw 0 n) ^ 2
  have n (b) : ∑ v ∈ range (nY+nF), x (nP+v) * NN v b = ∑ I ∈ QS, gw 0 I * V b I * (ζ I - c I / gw 0 I) := by
    trans -(∑ I ∈ QS, V b I * c I) + ∑ I ∈ QS, gw 0 I * (V b I * ζ I)
    --> ⊢ ∑ v ∈ range (nY + nF), x (nP + v) * NN v b = -∑ I ∈ QS, V b I * c I + ∑ I ∈ QS, gw 0 I * (V b I * ζ I)
    · rw [sum_range_add]; congr 1
      --> ⊢ ∑ x_1 ∈ range nY, x (nP + x_1) * NN x_1 b = -∑ I ∈ QS, V b I * c I
      · simp only [V]; rw [sw', ← sum_neg_distrib]; sc a h; rw [x1 h, NN, if_pos (mr h), yb]; /-> a : ℕ;  h : a ∈ range nY  ⊢ (∑ I ∈ QS, BZ a I * c I) * -Rm b a = -(Rm b a * ∑ i ∈ QS, BZ a i * c i) -/ ring
      --> ⊢ ∑ x_1 ∈ range nF, x (nP + (nY + x_1)) * NN (nY + x_1) b = ∑ I ∈ QS, gw 0 I * (V b I * ζ I)
      · simp only [ζ]; rw [← gram_r]; sc f _; rw [← add_assoc, x2, NN, if_neg (by omega)]; /-> f : ℕ;  x✝ : f ∈ range nF  ⊢ zf c f * ∑ a ∈ range nY, Rm b a * BG 0 a (nY + f - nY) = zf c f * ∑ I ∈ QS, gw 0 I * (V b I * ZQ f I) -/ simp only [Nat.add_sub_cancel_left, BG_eq, gram_l, V]
    --> ⊢ -∑ I ∈ QS, V b I * c I + ∑ I ∈ QS, gw 0 I * (V b I * ζ I) = ∑ I ∈ QS, gw 0 I * V b I * (ζ I - c I / gw 0 I)
    · rw [neg_add_eq_sub, ← sum_sub_distrib]; sc I h; have := (g I h).1; /-> I : J3;  h : I ∈ QS;  this : 0 < gw 0 I  ⊢ gw 0 I * (V b I * ζ I) - V b I * c I = gw 0 I * V b I * (ζ I - c I / gw 0 I) -/ field_simp
  have G : Qf (range nF) (GS 0) (zf c) = ∑ I ∈ QS, gw 0 I * ζ I ^2 := by rw [funext₂ (GS_eq 0), Qf_rf]
  have e : ∑ f ∈ range nF, zf c f * ∑ p ∈ range nP, EP f p * x p = ∑ f ∈ range nF, zf c f^2 - ∑ I ∈ QS, ζ I * c I := by
    simp only [ζ]; rw [sw', ← sum_sub_distrib]; sc f _; rw [sq, ← mul_sub]; congr 1; rw [zs, add_sub_cancel_right]; sc p h; /-> f : ℕ;  x✝ : f ∈ range nF;  p : ℕ;  h : p ∈ range nP  ⊢ EP f p * x p = EP f p * c (pI p) -/ rw [x0 h]
  have T : ∑ I ∈ QS, gw 0 I * (ζ I - c I / gw 0 I)^2 ≤ ∑ I ∈ QS, gw 0 I * ζ I ^2 - 2 * ∑ I ∈ QS, ζ I * c I + ∑ I ∈ QS, c I ^2 * (LI I - sh) := by
    rw [mul_sum, ← sum_sub_distrib, ← sum_add_distrib]; sl I h; obtain ⟨g0, g1⟩ := g I h
    --> I : J3;  h : I ∈ QS;  g0 : 0 < gw 0 I;  g1 : 1 ≤ gw 0 I * (LI I - sh)
    --> ⊢ gw 0 I * (ζ I - c I / gw 0 I) ^ 2 ≤ gw 0 I * ζ I ^ 2 - 2 * (ζ I * c I) + c I ^ 2 * (LI I - sh)
    field_simp; /-> ⊢ (gw 0 I * ζ I - c I) ^ 2 ≤ gw 0 I * (ζ I * (gw 0 I * ζ I - c I * 2) + c I ^ 2 * (LI I - sh)) -/ linarith [mul_le_mul_of_nonneg_left g1 (sq_nonneg (c I))]
  have M := MM_nn x
  --> M : 0 ≤ Qf (range nV) MM x
  rw [MM_eq, sum_congr rfl fun A hA => congrArg (fun t => kap A * 0.9995 * t^2) (d A hA)] at M
  --> M : 0 ≤ Qf (range nP) HP x + ∑ j ∈ range nJ, (∑ v ∈ range (nP + nY), x v * Ur j v) ^ 2 + ∑ A ∈ range 2, kap A * 0.9995 * uT A c ^ 2 + ∑ b ∈ range nY, (∑ v ∈ range (nY + nF), x (nP + v) * NN v b) ^ 2 + (∑ f ∈ range nF, x (nP + nY + f) ^ 2 - Qf (range nF) (GS 0) fun f => x (nP + nY + f)) + -2 * ∑ f ∈ range nF, x (nP + nY + f) * ∑ p ∈ range nP, EP f p * x p
  simp only [a, b, n, x2, G, e] at M; /-> M : 0 ≤ (Qf (range nP) HP fun p => c (pI p)) + ∑ x ∈ range nJ, uj c x ^ 2 + … + ∑ x ∈ range nY, (∑ I ∈ QS, gw 0 I * V x I * (ζ I - c I / gw 0 I)) ^ 2 + (∑ x ∈ range nF, zf c x ^ 2 - ∑ I ∈ QS, gw 0 I * ζ I ^ 2) + -2 * (∑ x ∈ range nF, zf c x ^ 2 - ∑ I ∈ QS, ζ I * c I) -/ linarith
lemma u_gram (c) : ∑ j ∈ range nJ, uj c j^2 / dd j ≤ ∑ I ∈ bx nE, c I ^2 := by
  have := bessel' ((range nP).disjSum QS) (range nJ) (fun _ => 1) UV dd (by simp) (fun x => by
    --> x : ℕ → ℝ
    --> ⊢ Qf (range nJ) (fun a b => ∑ n ∈ (range nP).disjSum QS, 1 * (UV a n * UV b n)) x ≤ ∑ a ∈ range nJ, x a ^ 2 * dd a
    have := psdq F_gram x
    --> this : 0 ≤ Qf (range nJ) (fun i j => (dl i j * dd i - if i < j then 0 else tri i j * ctr (∑ v ∈ range nP, UT i v * UT j v) (Uj i) (Uj j) nP) - ∑ a ∈ range nY, Ur i (nP + a) * UY j a) x
    simp only [Uj, UT, ctr_eq, Qf_sub, Qf_dl] at this; rw [Qf_tri _ _ (fun _ _ => by sr), sub_sub, sub_nonneg, ← Qf_add] at this
    --> this : Qf (range nJ) (fun i j => ∑ j_1 ∈ range nP, (↑(UU j_1 i) - 33554432) / 524288 * ((↑(UU j_1 j) - 33554432) / 524288) + …) x ≤ ∑ i ∈ range nJ, x i ^ 2 * dd i
    refine le_trans (le_of_eq (Qf_cg fun i _ j _ => ?_)) this
    --> i : ℕ;  x✝¹ : i ∈ range nJ;  j : ℕ;  x✝ : j ∈ range nJ
    --> ⊢ ∑ n ∈ (range nP).disjSum QS, 1 * (UV i n * UV j n) = ∑ j_1 ∈ range nP, (↑(UU j_1 i) - 33554432) / 524288 * ((↑(UU j_1 j) - 33554432) / 524288) + ∑ a ∈ range nY, Ur i (nP + a) * UY j a
    rw [sum_disjSum]; congr 1
    --> ⊢ ∑ x ∈ range nP, 1 * (UV i (Sum.inl x) * UV j (Sum.inl x)) = …
    · simp [UV, Ur]
    --> ⊢ ∑ x ∈ QS, 1 * (UV i (Sum.inr x) * UV j (Sum.inr x)) = ∑ a ∈ range nY, Ur i (nP + a) * UY j a
    · simp only [UY, BS_eq, gram_r]; rw [gram_l]; rfl) fun n => c (Sum.elim pI id n)
  --> this : ∑ a ∈ range nJ, (∑ n ∈ (range nP).disjSum QS, 1 * UV a n * c (Sum.elim pI id n)) ^ 2 / dd a ≤ ∑ n ∈ (range nP).disjSum QS, 1 * c (Sum.elim pI id n) ^ 2
  simp only [one_mul] at this; /-> this : ∑ x ∈ range nJ, (∑ x_1 ∈ (range nP).disjSum QS, UV x x_1 * c (Sum.elim pI id x_1)) ^ 2 / dd x ≤ ∑ x ∈ (range nP).disjSum QS, c (Sum.elim pI id x) ^ 2 -/ exact this.trans_eq (by rw [sum_disjSum, sum_PQ]; /-> ⊢ ∑ x ∈ range nP, c (Sum.elim pI id (Sum.inl x)) ^ 2 + ∑ x ∈ QS, c (Sum.elim pI id (Sum.inr x)) ^ 2 = ∑ p ∈ range nP, c (pI p) ^ 2 + ∑ I ∈ QS, c I ^ 2 -/ rfl)
section
variable {ι : Type} [Fintype ι] {f : ℕ → ι → ℝ → ℝ} (h : ∀ d < 3, ∀ i, Good d (f d i))
def H3 (f : ℕ → ι → ℝ → ℝ) (i j : ι) := ck * K3 f i j - ∑ s ∈ range nS, am s * G3 f s i j + ∑ A ∈ range 2, kap A * (U3 f A i * U3 f A j)
lemma H3_eq (x) : Qf univ (H3 f) x = ck * Qf univ (K3 f) x - ∑ s ∈ range nS, am s * Qf univ (G3 f s) x + ∑ A ∈ range 2, kap A * (∑ i, x i * U3 f A i)^2 := by
  unfold H3; /-> ⊢ Qf univ (fun i j => ck * K3 f i j - ∑ s ∈ range nS, am s * G3 f s i j + ∑ A ∈ range 2, kap A * (U3 f A i * U3 f A j)) x = … -/ simp only [Qf_add, Qf_sub, Qf_mul, Qf_sum, Qf_sq]
lemma kap_nn (g : ℕ → ℝ) : 0 ≤ ∑ A ∈ range 2, kap A * g A^2 := sum_nonneg fun A h => mul_nonneg (F_kap A (mr h)).1 (sq_nonneg _)
def cl (f : ℕ → ι → ℝ → ℝ) (I : J3) (i : ι) := co 0 I.1 (f 0 i) * co 1 I.2.1 (f 1 i) * co 2 I.2.2 (f 2 i)
lemma cT_cl (x I) : cT (mT f x) I = ∑ i, x i * cl f I i := by rw [cT_eq]; /-> ⊢ tn x (fun d a i => co d a (f d i)) I = ∑ i, x i * cl f I i -/ rfl
include h
lemma cnt3 (n : ℕ) (hn : 0 < n) : Cnt (S3 f) (H3 f) (0.03 * n^2 - 4000000) (n^3) := by
  obtain ⟨J, s, l, a, b⟩ := crude h n hn
  --> J : Type;  s : Finset J;  l : J → ι → ℝ;  a : #s ≤ n ^ 3
  --> b : ∀ (x : ι → ℝ), (∀ j ∈ s, ∑ a, x a * l j a = 0) → (3e-2 * ↑n ^ 2 - 4000000) * Qf univ (S3 f) x ≤ Qf univ (fun i j => ck * K3 f i j - ∑ s ∈ range nS, am s * G3 f s i j) x
  refine ⟨J, s, l, a, fun x hx => (b x hx).trans ?_⟩
  --> x : ι → ℝ;  hx : ∀ j ∈ s, ∑ a, x a * l j a = 0
  --> ⊢ Qf univ (fun i j => ck * K3 f i j - ∑ s ∈ range nS, am s * G3 f s i j) x ≤ Qf univ (H3 f) x
  simp only [H3_eq, Qf_sub, Qf_mul, Qf_sum]; /-> ⊢ ck * Qf univ (K3 f) x - ∑ x_1 ∈ range nS, am x_1 * Qf univ (G3 f x_1) x ≤ ck * Qf univ (K3 f) x - ∑ x_1 ∈ range nS, am x_1 * Qf univ (G3 f x_1) x + ∑ A ∈ range 2, kap A * (∑ i, x i * U3 f A i) ^ 2 -/ exact le_add_of_nonneg_right (kap_nn _)
lemma cnt2 (b) (hb : Eb b ≤ 72 - Vm) : Cnt (S3 f) (H3 f) (Eb b) (Nb b) := by
  refine ⟨ℕ ⊕ J3, (range nF).disjSum ((bx nE).filter fun I => LI I - Vm < Eb b), Sum.elim (fun g i => ∑ I ∈ bx nE, ZQ g I * cl f I i) (cl f), ?_, fun x hx => ?_⟩
  --> ⊢ #((range nF).disjSum ({I ∈ bx nE | LI I - Vm < Eb b})) ≤ Nb b
  · rw [card_disjSum, card_range, card_filter]; simp only [bx, sum_product, Nb, LI]; /-> ⊢ (nF + ∑ x ∈ range (nE 0), ∑ x_1 ∈ range (nE 1), ∑ x_2 ∈ range (nE 2), if kp 0 x + kp 1 x_1 + kp 2 x_2 - Vm < Eb b then 1 else 0) ≤ nF + ∑ i ∈ range (nE 0), ∑ j ∈ range (nE 1), ∑ k ∈ range (nE 2), if kp 0 i + kp 1 j + kp 2 k - Vm < Eb b then 1 else 0 -/ exact le_of_eq (by congr)
  --> x : ι → ℝ
  --> hx : ∀ j ∈ (range nF).disjSum ({I ∈ bx nE | LI I - Vm < Eb b}), ∑ a, x a * Sum.elim (fun g i => ∑ I ∈ bx nE, ZQ g I * cl f I i) (cl f) j a = 0
  --> ⊢ Eb b * Qf univ (S3 f) x ≤ Qf univ (H3 f) x
  have z : ∑ g ∈ range nF, zf (cT (mT f x)) g^2 = 0 := sum_eq_zero fun g hg => by
    --> g : ℕ;  hg : g ∈ range nF  ⊢ zf (cT (mT f x)) g ^ 2 = 0
    have := hx (.inl g) (inl_mem_disjSum.2 hg); simp only [Sum.elim_inl] at this; rw [sw] at this; /-> this : ∑ k ∈ bx nE, ZQ g k * ∑ i, x i * cl f k i = 0 -/ simp [zf, cT_cl, this]
  have L : (Eb b + Vm) * ∑ I ∈ bx nE, cT (mT f x) I ^2 ≤ ∑ I ∈ bx nE, LI I * cT (mT f x) I ^2 := by
    rw [mul_sum]; sl I hI; by_cases c : LI I - Vm < Eb b
    --> I : J3;  hI : I ∈ bx nE;  c : LI I - Vm < Eb b
    --> ⊢ (Eb b + Vm) * cT (mT f x) I ^ 2 ≤ LI I * cT (mT f x) I ^ 2
    · rw [(cT_cl x I).trans (hx (.inr I) (by simp [hI, c]))]; /-> ⊢ (Eb b + Vm) * 0 ^ 2 ≤ LI I * 0 ^ 2 -/ simp
    --> I : J3;  hI : I ∈ bx nE;  c : ¬LI I - Vm < Eb b
    --> ⊢ (Eb b + Vm) * cT (mT f x) I ^ 2 ≤ LI I * cT (mT f x) I ^ 2
    · gcongr; /-> ⊢ Eb b + Vm ≤ LI I -/ linarith
  rw [H3_eq]
  --> ⊢ Eb b * Qf univ (S3 f) x ≤ ck * Qf univ (K3 f) x - ∑ s ∈ range nS, am s * Qf univ (G3 f s) x + ∑ A ∈ range 2, kap A * (∑ i, x i * U3 f A i) ^ 2
  linarith [stage1 x h, narrow (mT f x), WM_nn (mT f x), mul_le_mul_of_nonneg_left (m_le x h) F_vm.1, kap_nn fun A => ∑ i, x i * U3 f A i,
    mul_le_mul_of_nonneg_left ((bes3 _).trans (m_le x h)) (sub_nonneg.2 hb)]
lemma main1 (x) : rho * Qf univ (S3 f) x - ∑ j ∈ range nJ, uj (cT (mT f x)) j^2 ≤ Qf univ (H3 f) x := by
  have D := sub_nonneg.2 ((bes3 _).trans (m_le x h))
  --> D : 0 ≤ Qf univ (S3 f) x - ∑ I ∈ bx nE, cT (mT f x) I ^ 2
  have U (A) (hA : A < 2) : kap A * (0.9995 * uT A (cT (mT f x))^2 - 2000 * (un2 A - uh2 A) * (Qf univ (S3 f) x - ∑ I ∈ bx nE, cT (mT f x) I ^2)) ≤ kap A * (∑ i, x i * U3 f A i)^2 := by
    refine mul_le_mul_of_nonneg_left ?_ (F_kap A hA).1
    --> ⊢ 0.9995 * uT A (cT (mT f x)) ^ 2 - … ≤ (∑ i, x i * U3 f A i) ^ 2
    have q := u_bes x h hA
    --> q : ∀ (τ : ℝ), 0 ≤ Qf univ (S3 f) x - ∑ I ∈ bx nE, cT (mT f x) I ^ 2 + 2 * τ * (∑ i, x i * U3 f A i - uT A (cT (mT f x))) + τ ^ 2 * (un2 A - uh2 A)
    generalize (Qf univ (S3 f) x - _) = a at q ⊢; generalize un2 A - uh2 A = b at q ⊢; generalize uT A _ = u at q ⊢; generalize (∑ i, x i * U3 f A i) = v at q ⊢
    --> a b u v : ℝ;  q : ∀ (τ : ℝ), 0 ≤ a + 2 * τ * (v - u) + τ ^ 2 * b
    --> ⊢ 0.9995 * u ^ 2 - 2000 * b * a ≤ v ^ 2
    have := discrim_le_zero (a := b) (b := 2*(v-u)) (c := a) fun t => by linarith [q t]
    --> this : discrim b (2 * (v - u)) a ≤ 0
    unfold discrim at this; /-> this : (2 * (v - u)) ^ 2 - 4 * b * a ≤ 0 -/ linarith [sq_nonneg (u + 2000*(v-u)), sq_nonneg (v-u)]
  have e := sum_nonneg fun s hs => (F_eta s (mr hs)).le
  --> e : 0 ≤ ∑ i ∈ range (nW + 1), eta i
  have a := stage1 x h; have b := narrow (mT f x); have c := wide (mT f x); have d := bsch (cT (mT f x))
  --> a : ∑ I ∈ bx nE, LI I * cT (mT f x) I ^ 2 + 72 * (Qf univ (S3 f) x - ∑ I ∈ bx nE, cT (mT f x) I ^ 2) - ∑ s ∈ range nS, am s * aT s (mT f x) ≤ ck * Qf univ (K3 f) x - ∑ s ∈ range nS, am s * Qf univ (G3 f s) x
  --> b : ∑ s ∈ range nS, am s * aT s (mT f x) ≤ ∑ f_1 ∈ range nF, zf (cT (mT f x)) f_1 ^ 2 + Vm * ∑ n ∈ bx nN, p3 hh n * mT f x n ^ 2 - ∑ s ∈ range (nW + 1), wa s * WM s (mT f x)
  --> c : (Qf (range nP) HP fun p => cT (mT f x) (pI p)) ≤ ∑ p ∈ range nP, cT (mT f x) (pI p) ^ 2 * (LI (pI p) - Vm - rho) + ∑ s ∈ range (nW + 1), wa s * WM s (mT f x) + (∑ s ∈ range (nW + 1), eta s) * (∑ n ∈ bx nN, p3 hh n * mT f x n ^ 2 - ∑ p ∈ range nP, cT (mT f x) (pI p) ^ 2)
  --> d : ∑ f_1 ∈ range nF, zf (cT (mT f x)) f_1 ^ 2 ≤ (Qf (range nP) HP fun p => cT (mT f x) (pI p)) + ∑ j ∈ range nJ, uj (cT (mT f x)) j ^ 2 + ∑ A ∈ range 2, kap A * 0.9995 * uT A (cT (mT f x)) ^ 2 + ∑ I ∈ QS, cT (mT f x) I ^ 2 * (LI I - sh)
  have m := mul_le_mul_of_nonneg_left (m_le x h) (add_nonneg F_vm.1 e)
  --> m : (Vm + ∑ i ∈ range (nW + 1), eta i) * ∑ n ∈ bx nN, p3 hh n * mT f x n ^ 2 ≤ (Vm + ∑ i ∈ range (nW + 1), eta i) * Qf univ (S3 f) x
  have k := mul_le_mul_of_nonneg_right F_cap.1 D
  --> k : (sh + ∑ A ∈ range 2, kap A * 2000 * (un2 A - uh2 A)) * (Qf univ (S3 f) x - ∑ I ∈ bx nE, cT (mT f x) I ^ 2) ≤ 72 * (Qf univ (S3 f) x - ∑ I ∈ bx nE, cT (mT f x) I ^ 2)
  have u0 := U 0 (by omega); have u1 := U 1 (by omega)
  --> u0 : kap 0 * (0.9995 * uT 0 (cT (mT f x)) ^ 2 - 2000 * (un2 0 - uh2 0) * (Qf univ (S3 f) x - ∑ I ∈ bx nE, cT (mT f x) I ^ 2)) ≤ kap 0 * (∑ i, x i * U3 f 0 i) ^ 2
  --> u1 : kap 1 * (0.9995 * uT 1 (cT (mT f x)) ^ 2 - 2000 * (un2 1 - uh2 1) * (Qf univ (S3 f) x - ∑ I ∈ bx nE, cT (mT f x) I ^ 2)) ≤ kap 1 * (∑ i, x i * U3 f 1 i) ^ 2
  have two (g : ℕ → ℝ) : ∑ A ∈ range 2, g A = g 0 + g 1 := by simp [sum_range_succ]
  rw [H3_eq]; simp only [two, sum_PQ, mul_comm (LI _), mul_sub, sum_sub_distrib, ← sum_mul, sh] at a c d k u0 u1 ⊢
  --> a : ∑ p ∈ range nP, cT (mT f x) (pI p) ^ 2 * LI (pI p) + ∑ I ∈ QS, cT (mT f x) I ^ 2 * LI I + (72 * Qf univ (S3 f) x - 72 * (∑ p ∈ range nP, cT (mT f x) (pI p) ^ 2 + ∑ I ∈ QS, cT (mT f x) I ^ 2)) - … ≤ …
  --> c : … ≤ ∑ x_1 ∈ range nP, cT (mT f x) (pI x_1) ^ 2 * LI (pI x_1) - (∑ i ∈ range nP, cT (mT f x) (pI i) ^ 2) * Vm - (∑ i ∈ range nP, cT (mT f x) (pI i) ^ 2) * rho + … + ((∑ s ∈ range (nW + 1), eta s) * ∑ n ∈ bx nN, p3 hh n * mT f x n ^ 2 - (∑ s ∈ range (nW + 1), eta s) * ∑ i ∈ range nP, cT (mT f x) (pI i) ^ 2)
  --> d : … ≤ … + (kap 0 * 0.9995 * uT 0 (cT (mT f x)) ^ 2 + kap 1 * 0.9995 * uT 1 (cT (mT f x)) ^ 2) + (∑ x_1 ∈ QS, cT (mT f x) x_1 ^ 2 * LI x_1 - (∑ i ∈ QS, cT (mT f x) i ^ 2) * (Vm + rho + ∑ s ∈ range (nW + 1), eta s))
  --> u0 : kap 0 * (0.9995 * uT 0 (cT (mT f x)) ^ 2) - (kap 0 * ((2000 * un2 0 - 2000 * uh2 0) * Qf univ (S3 f) x) - kap 0 * ((2000 * un2 0 - 2000 * uh2 0) * (∑ p ∈ range nP, cT (mT f x) (pI p) ^ 2 + ∑ I ∈ QS, cT (mT f x) I ^ 2))) ≤ kap 0 * (∑ i, x i * U3 f 0 i) ^ 2
  --> u1 : kap 1 * (0.9995 * uT 1 (cT (mT f x)) ^ 2) - (kap 1 * ((2000 * un2 1 - 2000 * uh2 1) * Qf univ (S3 f) x) - kap 1 * ((2000 * un2 1 - 2000 * uh2 1) * (∑ p ∈ range nP, cT (mT f x) (pI p) ^ 2 + ∑ I ∈ QS, cT (mT f x) I ^ 2))) ≤ kap 1 * (∑ i, x i * U3 f 1 i) ^ 2
  --> ⊢ … ≤ ck * Qf univ (K3 f) x - ∑ s ∈ range nS, am s * Qf univ (G3 f s) x + (kap 0 * (∑ i, x i * U3 f 0 i) ^ 2 + kap 1 * (∑ i, x i * U3 f 1 i) ^ 2)
  linarith
lemma cnt1 (j) : Cnt (S3 f) (H3 f) (rho - if j < nJ then dd j else 0) j := by
  refine ⟨ℕ, range j, fun j i => ∑ n ∈ (range nP).disjSum QS, UV j n * cl f (Sum.elim pI id n) i, by simp, fun x hx => le_trans ?_ (main1 h x)⟩
  --> x : ι → ℝ
  --> hx : ∀ j_1 ∈ range j, ∑ a, x a * (fun j i => ∑ n ∈ (range nP).disjSum QS, UV j n * cl f (Sum.elim pI id n) i) j_1 a = 0
  --> ⊢ (rho - if j < nJ then dd j else 0) * Qf univ (S3 f) x ≤ rho * Qf univ (S3 f) x - ∑ j ∈ range nJ, uj (cT (mT f x)) j ^ 2
  have p : 0 ≤ if j < nJ then dd j else 0 := by split_ifs with c; /-> c : j < nJ  ⊢ 0 ≤ dd j -/ exacts [(F_dd j c).1.le, le_rfl]
  rw [sub_mul]; refine sub_le_sub_left (le_trans ?_ (mul_le_mul_of_nonneg_left ((u_gram _).trans ((bes3 _).trans (m_le x h))) p)) _
  --> ⊢ … ≤ (if j < nJ then dd j else 0) * ∑ j ∈ range nJ, uj (cT (mT f x)) j ^ 2 / dd j
  rw [mul_sum]; sl i hi; by_cases c : i < j
  --> i : ℕ;  hi : i ∈ range nJ;  c : i < j
  --> ⊢ uj (cT (mT f x)) i ^ 2 ≤ (if j < nJ then dd j else 0) * (uj (cT (mT f x)) i ^ 2 / dd i)
  · have := hx i (rm c); rw [sw] at this; simp only [uj, cT_cl, this]; /-> this : ∑ k ∈ (range nP).disjSum QS, UV i k * ∑ i, x i * cl f (Sum.elim pI id k) i = 0  ⊢ 0 ^ 2 ≤ (if j < nJ then dd j else 0) * (0 ^ 2 / dd i) -/ simp
  --> i : ℕ;  hi : i ∈ range nJ;  c : ¬i < j
  --> ⊢ uj (cT (mT f x)) i ^ 2 ≤ (if j < nJ then dd j else 0) * (uj (cT (mT f x)) i ^ 2 / dd i)
  · have l : j < nJ := by have := mr hi; /-> this : i < nJ -/ omega
    rw [if_pos l, ← mul_div_assoc, le_div_iff₀ (F_dd i (mr hi)).1, mul_comm]
    --> ⊢ dd i * uj (cT (mT f x)) i ^ 2 ≤ dd j * uj (cT (mT f x)) i ^ 2
    exact mul_le_mul_of_nonneg_right (((F_dd j l).2 i (mr hi)).resolve_left c) (sq_nonneg _)
end

end

end
section
open MeasureTheory Finset Filter Topology Numerics
noncomputable section
/-! Radial inequalities and Gaussian kernels. -/
lemma find_cell (x : ℕ → ℝ) {N} (hN : 0 < N) {r} (a : x 0 ≤ r) (b : r ≤ x N) : ∃ i < N, x i ≤ r ∧ r ≤ x (i+1) := by
  induction N with
  | zero => omega
  | succ N ih =>
    rcases le_or_gt (x N) r with c | c
    · exact ⟨N, by omega, c, b⟩
    obtain ⟨i, h, k⟩ := ih (Nat.pos_of_ne_zero (by rintro rfl; linarith)) c.le; exact ⟨i, by omega, k⟩
lemma rg0 (i) : 0 ≤ rg i := mul_nonneg (by norm_num) (sub_nonneg.2 (Real.one_le_exp (by positivity)))
lemma rcell [Fa] {r : ℝ} (a : 0 ≤ r) (b : r ≤ 16.8) : ∃ i < nG, rg i ≤ r ∧ r ≤ rg (i+1) :=
  find_cell rg (Nat.pos_of_ne_zero fun h => by have := F_rg; norm_num [h, rg] at this) (by simpa [rg]) (b.trans F_rg)
lemma btw {a b x : ℝ} (h : a ≤ x ∧ x ≤ b) (c : ℝ) : min (c*a) (c*b) ≤ c*x ∧ c*x ≤ max (c*a) (c*b) := …  -- left out, as it's much like another proof
section
variable {i : ℕ} {r : ℝ} (h : rg i ≤ r ∧ r ≤ rg (i+1))
include h
lemma btp (n : ℕ) : rg i^n ≤ r^n ∧ r^n ≤ rg (i+1)^n := ⟨pow_le_pow_left₀ (rg0 i) h.1 n, pow_le_pow_left₀ ((rg0 i).trans h.1) h.2 n⟩
lemma tl_le (c a l) : tl c a l i ≤ c * Real.exp (-a*r^2 + -l*r^4) :=
  (btw ⟨Real.exp_le_exp.2 (add_le_add (btw (btp h 2) _).1 (btw (btp h 4) _).1), Real.exp_le_exp.2 (add_le_add (btw (btp h 2) _).2 (btw (btp h 4) _).2)⟩ c).1
lemma tl_le0 (c a) : tl c a 0 i ≤ c * Real.exp (-a*r^2) := by simpa using tl_le h c a 0
lemma rc_le {a e c C} (p : 0 < r) (k : 0 ≤ rc a e c i) (l : c ≤ C) : 0 ≤ a/r + e/r^2 + C := by
  have : 0 ≤ a*r + e + C*r^2 := by unfold rc at k; /-> k : 0 ≤ min (a * rg i) (a * rg (i + 1)) + e + min (c * rg i ^ 2) (c * rg (i + 1) ^ 2) -/ nlinarith [(btw h a).1, (btw (btp h 2) c).1, sq_nonneg r]
  exact (div_nonneg this (sq_nonneg r)).trans_eq (by field_simp)
end
lemma diam {y z : Space} (h : y ∈ region) (k : z ∈ region) : ‖y - z‖ ≤ 16.8 := by
  have s {a b c : ℝ} (h : |a| < c) (k : |b| < c) : (a-b)^2 ≤ 4*c^2 := by rw [abs_lt] at h k; /-> h : -c < a ∧ a < c;  k : -c < b ∧ b < c -/ nlinarith
  refine le_of_sq_le_sq ?_ (by norm_num); simp only [nsq, Fin.sum_univ_three, PiLp.sub_apply]; /-> ⊢ (y.ofLp 0 - z.ofLp 0) ^ 2 + (y.ofLp 1 - z.ofLp 1) ^ 2 + (y.ofLp 2 - z.ofLp 2) ^ 2 ≤ 16.8 ^ 2 -/ linarith [s h.1 k.1, s h.2.1 k.2.1, s h.2.2 k.2.2]
lemma RR_RN (A) (d : Fin 3) : RN A d = RR A d := by unfold RR RN; /-> ⊢ (if ↑d = 2 then 0 else if A = 0 then if ↑d = 0 then 0.213 else 2.708 else if A = 1 then if ↑d = 0 then -11e-3 else -2.745 else if ↑d = 0 then -1.607 else 3.036) = (if A = 0 then !₂[0.213, 2.708, 0] else if A = 1 then !₂[-11e-3, -2.745, 0] else !₂[-1.607, 3.036, 0]).ofLp d -/ fin_cases d <;> split_ifs <;> simp_all
lemma RR_reg (A) : RR A ∈ region := by unfold RR; /-> ⊢ (if A = 0 then !₂[0.213, 2.708, 0] else if A = 1 then !₂[-11e-3, -2.745, 0] else !₂[-1.607, 3.036, 0]) ∈ region -/ split_ifs <;> simp [region] <;> norm_num [abs_lt]
lemma dN_eq (A B) : dN A B = ‖RR A - RR B‖ := by simp [dN, sum_range, RR_RN, EuclideanSpace.norm_eq]
lemma Enn_eq : nuclearRepulsion nuclei = Enn := by
  simp only [Enn, dN_eq, nuclei, nuclearRepulsion, List.map, List.sum_cons, List.sum_nil, RR]; norm_num
def gk (a : ℝ) (y z : Space) := Real.exp (-a * ‖y-z‖^2)
lemma gk_eq (a y z) : gk a y z = ∏ d : Fin 3, gs a (z d) (y d) := by simp only [gk, gs, nsq, mul_sum, Real.exp_sum]; rfl
lemma gk_sym (a y z) : gk a y z = gk a z y := by rw [gk, norm_sub_rev]; rfl
lemma gk_c (a) : C2 (gk a) := by unfold C2 gk; /-> ⊢ Continuous fun p => Real.exp (-a * ‖p.1 - p.2‖ ^ 2) -/ fun_prop
@[fun_prop] lemma gk_c1 (a z) : Continuous fun y => gk a y z := by unfold gk; /-> ⊢ Continuous fun y => Real.exp (-a * ‖y - z‖ ^ 2) -/ fun_prop
lemma gg3 {a b : Fin 3 → ℝ} (h : ∀ d, 0 < a d + b d) (c e : Fin 3 → ℝ) :
    HI (fun y : Space => (∏ d, gs (a d) (c d) (y d)) * ∏ d, gs (b d) (e d) (y d)) (∏ d, ov (a d) (c d) (b d) (e d)) :=
  (HI.sp fun d => gs_ov (h d) (c d) (e d)).cf fun _ => prod_mul_distrib.symm
lemma ov_gs (a c b e) : ov a c b e = √(Real.pi/(a+b)) * gs (a*b/(a+b)) e c := rfl
lemma gs_sym (a c x) : gs a c x = gs a x c := by unfold gs; congr 1; ring
lemma gk_feat {a} (h : 0 < a) (y z : Space) : HI (fun t => gk (2*a) t y * gk (2*a) t z) (√(Real.pi/(2*a+2*a))^3 * gk a y z) := by
  simp only [gk_eq]; refine (gg3 (fun _ => by positivity) y z).cg (fun _ => rfl) ?_
  --> ⊢ √(Real.pi / (2 * a + 2 * a)) ^ 3 * ∏ x, gs a (z.ofLp x) (y.ofLp x) = ∏ d, ov (2 * a) (y.ofLp d) (2 * a) (z.ofLp d)
  simp only [ov_gs, prod_mul_distrib, show 2*a*(2*a)/(2*a+2*a) = a by field_simp; ring]; /-> ⊢ … = (∏ x, √(Real.pi / (2 * a + 2 * a))) * ∏ x, gs a (z.ofLp x) (y.ofLp x) -/ simp
lemma HI.ss {X α β : Type} [MeasureSpace X] (s : Finset α) (t : Finset β) (c : α → ℝ) (e : β → ℝ) {f : α → X → ℝ} {g : β → X → ℝ} {A : α → β → ℝ}
    (h : ∀ i ∈ s, ∀ j ∈ t, HI (fun x => f i x * g j x) (A i j)) : HI (fun x => (∑ i ∈ s, c i * f i x) * ∑ j ∈ t, e j * g j x) (∑ i ∈ s, ∑ j ∈ t, c i * e j * A i j) :=
  (HI.sum s fun i hi => HI.sum t fun j hj => (h i hi j hj).mul (c i * e j)).cf fun x => by rw [_root_.ss]; /-> ⊢ ∑ i ∈ s, ∑ j ∈ t, c i * f i x * (e j * g j x) = ∑ i ∈ s, ∑ i_1 ∈ t, c i * e i_1 * (f i x * g i_1 x) -/ sr
lemma Pot_le {v v' : Space → ℝ} {w w' : Space → Space → ℝ} {x : Cfg} (h : ∀ i, v (x i) ≤ v' (x i)) (k : ∀ i j, j < i → w (x i) (x j) ≤ w' (x i) (x j)) : Pot v w x ≤ Pot v' w' x :=
  sum_le_sum fun i _ => add_le_add (h i) (sum_le_sum fun j hj => k i j (mem_Iio.1 hj))
lemma Pot_add (v v' w w' x) : Pot v w x + Pot v' w' x = Pot (fun y => v y + v' y) (fun y z => w y z + w' y z) x := by simp only [Pot, sum_add_distrib]; /-> ⊢ ∑ x_1, v (x x_1) + ∑ x_1, ∑ j < x_1, w (x x_1) (x j) + (∑ x_1, v' (x x_1) + ∑ x_1, ∑ j < x_1, w' (x x_1) (x j)) = ∑ x_1, v (x x_1) + ∑ x_1, v' (x x_1) + (∑ x_1, ∑ j < x_1, w (x x_1) (x j) + ∑ x_1, ∑ j < x_1, w' (x x_1) (x j)) -/ ring
lemma d21 (a : ℝ) : a / 2.1 = a * (10/21) := by norm_num; /-> ⊢ a / (21 / 10) = a * (10 / 21) -/ ring
lemma ZZ_eq (A) : ZN A = ZZ A := by unfold ZN ZZ; /-> ⊢ ↑(if A = 0 then 8 else if A = 1 then 9 else 1) = if A = 0 then 8 else if A = 1 then 9 else 1 -/ split_ifs <;> simp

end

end
section
open MeasureTheory Finset Filter Topology Numerics
noncomputable section
/-! The many-body part of the lower bound. -/
def chi (k : ℕ) (y : Space) := Real.exp (-lam k * ‖y - RR (cen k)‖^4)
def og (m : ℕ) (y : Space) := ∏ d : Fin 3, gs (oe m d) (oc m d) (y d)
def sg (s : ℕ) (y : Space) := ∏ d : Fin 3, gs (ex s d) (ce s d) (y d)
def vL (y : Space) := -∑ s ∈ range nS, am s * sg s y
def Mf (y z : Space) := ∑ k ∈ range nM, mb k * gk (mg k) y z
def uf (A : ℕ) (y : Space) := ∑ k ∈ range 3, uc (3*A+k) * gk (ub (3*A+k)) y (RR A)
def wk (k : ℕ) (y z : Space) := cc k * (chi k y * chi k z) * gk (ca k) y z
lemma vL_c : Continuous vL := by unfold vL sg; /-> ⊢ Continuous fun y => -∑ s ∈ range nS, am s * ∏ d, gs (ex s ↑d) (ce s ↑d) (y.ofLp d) -/ fun_prop
lemma uf_c (A) : Continuous (uf A) := by unfold uf; /-> ⊢ Continuous fun y => ∑ k ∈ range 3, uc (3 * A + k) * gk (ub (3 * A + k)) y (RR A) -/ fun_prop
variable [Fa]
lemma onsager {k} (hk : k < 7) (x : Cfg) : ∑ i, (∑ m ∈ range 30, (if och m = k then oa m * chi k (x i) * og m (x i) else 0) - cc k / 2 * chi k (x i)^2) - okc k ≤ ∑ i, ∑ j ∈ Iio i, wk k (x i) (x j) := by
  obtain ⟨a0, w0, -⟩ := F_ch k hk
  --> a0 : 0 < ca k;  w0 : 0 ≤ cw k
  have b (m) (h : m ∈ range 30) (d : Fin 3) := (F_om m (mr h)).2.2.2 d d.2
  --> b : ∀ m ∈ range 30, ∀ (d : Fin 3), 0 < ob m ↑d
  have A := HI.ss univ univ (fun i => chi k (x i)) (fun i => chi k (x i)) fun i _ j _ => gk_feat a0 (x i) (x j)
  --> A : HI (fun x_1 => (∑ i, chi k (x i) * gk (2 * ca k) x_1 (x i)) * ∑ j, chi k (x j) * gk (2 * ca k) x_1 (x j)) (∑ i, ∑ j, chi k (x i) * chi k (x j) * (√(Real.pi / (2 * ca k + 2 * ca k)) ^ 3 * gk (ca k) (x i) (x j)))
  have B := HI.ss univ (range 30) (fun i => chi k (x i)) (okq k) fun i _ m h => gg3 (fun d => add_pos (mul_pos two_pos a0) (b m h d)) (x i) fun d => oc m d
  --> B : HI (fun x_1 => (∑ i, chi k (x i) * ∏ d, gs (2 * ca k) ((x i).ofLp d) (x_1.ofLp d)) * ∑ j ∈ range 30, okq k j * ∏ d, gs (ob j ↑d) (oc j ↑d) (x_1.ofLp d)) (∑ i, ∑ j ∈ range 30, chi k (x i) * okq k j * ∏ d, ov (2 * ca k) ((x i).ofLp d) (ob j ↑d) (oc j ↑d))
  have C := HI.ss (range 30) (range 30) (okq k) (okq k) fun m h n l => gg3 (fun d => add_pos (b m h d) (b n l d)) (fun d => oc m d) fun d => oc n d
  --> C : HI (fun x => (∑ i ∈ range 30, okq k i * ∏ d, gs (ob i ↑d) (oc i ↑d) (x.ofLp d)) * ∑ j ∈ range 30, okq k j * ∏ d, gs (ob j ↑d) (oc j ↑d) (x.ofLp d)) (∑ i ∈ range 30, ∑ j ∈ range 30, okq k i * okq k j * ∏ d, ov (ob i ↑d) (oc i ↑d) (ob j ↑d) (oc j ↑d))
  have := mul_nonneg w0 (((A.add C).sub (B.mul 2)).nn fun y => by simp only [gk_eq]; /-> y : Space  ⊢ (long) -/ exact (by intro a b; nlinarith [sq_nonneg (a-b)] : ∀ a b : ℝ, 0 ≤ a*a+b*b-2*(a*b)) _ _)
  --> this : 0 ≤ cw k * (∑ i, ∑ j, chi k (x i) * chi k (x j) * (√(Real.pi / (2 * ca k + 2 * ca k)) ^ 3 * gk (ca k) (x i) (x j)) + ∑ i ∈ range 30, ∑ j ∈ range 30, okq k i * okq k j * ∏ d, ov (ob i ↑d) (oc i ↑d) (ob j ↑d) (oc j ↑d) - 2 * ∑ i, ∑ j ∈ range 30, chi k (x i) * okq k j * ∏ d, ov (2 * ca k) ((x i).ofLp d) (ob j ↑d) (oc j ↑d))
  have P := pairs fun i j => wk k (x i) (x j)
  --> P : ∑ i, ∑ j < i, (wk k (x i) (x j) + wk k (x j) (x i)) + ∑ i, wk k (x i) (x i) = ∑ i, ∑ j, wk k (x i) (x j)
  have s (i j) : wk k (x i) (x j) + wk k (x j) (x i) = 2 * wk k (x i) (x j) := by simp only [wk, gk_sym _ (x j)]; /-> ⊢ cc k * (chi k (x i) * chi k (x j)) * gk (ca k) (x i) (x j) + cc k * (chi k (x j) * chi k (x i)) * gk (ca k) (x i) (x j) = 2 * (cc k * (chi k (x i) * chi k (x j)) * gk (ca k) (x i) (x j)) -/ ring
  have d (y) : wk k y y = cc k * chi k y^2 := by simp [wk, gk, sq]
  simp only [s, d, ← mul_sum] at P
  --> P : 2 * ∑ i, ∑ i_1 < i, wk k (x i) (x i_1) + cc k * ∑ i, chi k (x i) ^ 2 = ∑ i, ∑ j, wk k (x i) (x j)
  have T : 0 ≤ ∑ i, ∑ j, wk k (x i) (x j) + 2 * okc k - 2 * ∑ i, ∑ m ∈ range 30, (if och m = k then oa m * chi k (x i) * og m (x i) else 0) := by
    refine this.trans_eq ?_; rw [mul_sub, mul_add, mul_left_comm _ 2]; refine congrArg₂ _ (congrArg₂ _ ?_ ?_) (congrArg _ ?_)
    --> ⊢ cw k * ∑ i, ∑ j, chi k (x i) * chi k (x j) * (√(Real.pi / (2 * ca k + 2 * ca k)) ^ 3 * gk (ca k) (x i) (x j)) = ∑ i, ∑ j, wk k (x i) (x j)
    · simp only [mul_sum, wk, cc]; /-> ⊢ ∑ x_1, ∑ i, cw k * (chi k (x x_1) * chi k (x i) * (… * gk (ca k) (x x_1) (x i))) = ∑ i, ∑ j, cw k * √(Real.pi / (2 * ca k + 2 * ca k)) ^ 3 * (chi k (x i) * chi k (x j)) * gk (ca k) (x i) (x j) -/ sr
    --> ⊢ cw k * ∑ i ∈ range 30, ∑ j ∈ range 30, okq k i * okq k j * ∏ d, ov (ob i ↑d) (oc i ↑d) (ob j ↑d) (oc j ↑d) = 2 * okc k
    · simp only [okc, prod_range]; /-> ⊢ … = 2 * ((cw k * ∑ i ∈ range 30, ∑ j ∈ range 30, okq k i * okq k j * ∏ d, ov (ob i ↑d) (oc i ↑d) (ob j ↑d) (oc j ↑d)) / 2) -/ ring
    --> ⊢ cw k * ∑ i, ∑ j ∈ range 30, chi k (x i) * okq k j * ∏ d, ov (2 * ca k) ((x i).ofLp d) (ob j ↑d) (oc j ↑d) = …
    · simp only [mul_sum]; sc i _; sc m _; unfold okq; split_ifs with e
      --> i : Fin 18;  x✝¹ : i ∈ univ;  m : ℕ;  x✝ : m ∈ range 30;  e : och m = k
      --> ⊢ cw k * (chi k (x i) * oq m * ∏ x_1, ov (2 * ca k) ((x i).ofLp x_1) (ob m ↑x_1) (oc m ↑x_1)) = oa m * chi k (x i) * og m (x i)
      · simp only [oa, og, oe, e, ov_gs, prod_range, prod_mul_distrib]; /-> ⊢ cw k * (chi k (x i) * oq m * ((∏ x, √(Real.pi / (2 * ca k + ob m ↑x))) * ∏ x_1, gs (2 * ca k * ob m ↑x_1 / (2 * ca k + ob m ↑x_1)) (oc m ↑x_1) ((x i).ofLp x_1))) = (cw k * oq m * ∏ i, √(Real.pi / (2 * ca k + ob m ↑i))) * chi k (x i) * ∏ x_1, gs (2 * ca k * ob m ↑x_1 / (2 * ca k + ob m ↑x_1)) (oc m ↑x_1) ((x i).ofLp x_1) -/ ring
      --> i : Fin 18;  x✝¹ : i ∈ univ;  m : ℕ;  x✝ : m ∈ range 30;  e : ¬och m = k
      --> ⊢ cw k * (chi k (x i) * 0 * ∏ x_1, ov (2 * ca k) ((x i).ofLp x_1) (ob m ↑x_1) (oc m ↑x_1)) = 0
      · simp
  rw [sum_sub_distrib, ← mul_sum]; /-> ⊢ (∑ x_1, ∑ m ∈ range 30, if och m = k then oa m * chi k (x x_1) * og m (x x_1) else 0) - cc k / 2 * ∑ i, chi k (x i) ^ 2 - okc k ≤ ∑ i, ∑ j < i, wk k (x i) (x j) -/ linarith
lemma Mf_pos (y z) : 0 < Mf y z := by
  refine F_mm.2.trans_le (sum_le_sum fun k hk => ?_)
  --> k : ℕ;  hk : k ∈ range nM  ⊢ mb k ≤ mb k * gk (mg k) y z
  have := F_mm.1 k (mr hk); have q := sq_nonneg ‖y-z‖
  --> this : mb k * mg k ≤ 0;  q : 0 ≤ ‖y - z‖ ^ 2
  rcases mul_nonpos_iff.1 this with ⟨a, b⟩ | ⟨a, b⟩
  --> a : 0 ≤ mb k;  b : mg k ≤ 0
  · exact le_mul_of_one_le_right a (Real.one_le_exp (by nlinarith))
  --> a : mb k ≤ 0;  b : 0 ≤ mg k
  · have : gk (mg k) y z ≤ 1 := Real.exp_le_one_iff.2 (by nlinarith); nlinarith
lemma wL_c : C2 fun y z => 1 / Mf y z := continuous_const.div (by unfold Mf gk; fun_prop) fun _ => (Mf_pos _ _).ne'
lemma chi1 {k} (h : k < 3) (y) : chi k y = 1 := by simp [chi, F_ch2.1 k h]
lemma chi_sq (k y) : chi k y^2 = Real.exp (-2 * lam k * ‖y - RR (cen k)‖^4) := by rw [sq, chi, ← Real.exp_add]; congr 1; /-> ⊢ -lam k * ‖y - RR (cen k)‖ ^ 4 + -lam k * ‖y - RR (cen k)‖ ^ 4 = -2 * lam k * ‖y - RR (cen k)‖ ^ 4 -/ ring
lemma chi2 {k} (h : k < 2) (y) : chi (3+2*k) y^2 + chi (4+2*k) y^2 ≤ 1.00001 := by
  obtain ⟨c0, c1, -⟩ := F_ch2.2 k h
  --> c0 : cen (3 + 2 * k) = 0;  c1 : cen (4 + 2 * k) = 1
  have l0 := (F_ch (3+2*k) (by omega)).2.2.1; have l1 := (F_ch (4+2*k) (by omega)).2.2.1
  --> l0 : 0 ≤ lam (3 + 2 * k);  l1 : 0 ≤ lam (4 + 2 * k)
  have D : 5.45 ≤ ‖RR 0 - RR 1‖ := le_of_sq_le_sq (by simp [nsq, Fin.sum_univ_three, RR]; norm_num) (norm_nonneg _)
  have T := norm_sub_le_norm_sub_add_norm_sub (RR 0) y (RR 1); rw [norm_sub_rev _ y] at T
  --> T : ‖RR 0 - RR 1‖ ≤ ‖y - RR 0‖ + ‖y - RR 1‖
  obtain ⟨i, hi, a, b⟩ := find_cell (fun i => i/100) (N := 545) (by omega) (r := min ‖y - RR 0‖ 5.45) (by norm_num) (min_le_of_right_le (by norm_num))
  --> i : ℕ;  hi : i < 545;  a : ↑i / 100 ≤ min ‖y - RR 0‖ 5.45;  b : min ‖y - RR 0‖ 5.45 ≤ ↑(i + 1) / 100
  have : (i:ℝ) ≤ 544 := by norm_cast; /-> ⊢ i ≤ 544 -/ omega
  rw [chi_sq, chi_sq, c0, c1]; refine le_trans (add_le_add ?_ ?_) (F_chi k h i hi) <;>
    refine Real.exp_le_exp.2 (mul_le_mul_of_nonpos_left (pow_le_pow_left₀ (by first | positivity | linarith) ?_ 4) (by linarith))
  --> ⊢ ↑i / 100 ≤ ‖y - RR 0‖
  · exact a.trans (min_le_left _ _)
  --> ⊢ (544 - ↑i) / 100 ≤ ‖y - RR 1‖
  · push_cast at b; /-> b : min ‖y - RR 0‖ 5.45 ≤ (↑i + 1) / 100 -/ rcases min_le_iff.1 b with b | b <;> linarith [norm_nonneg (y - RR 1)]
lemma w_bd {y z} (hy : y ∈ region) (hz : z ∈ region) (n : y ≠ z) : 1 / Mf y z + ∑ k ∈ range 7, wk k y z ≤ 1/‖y-z‖ := by
  have p := norm_pos_iff.2 (sub_ne_zero.2 n)
  --> p : 0 < ‖y - z‖
  obtain ⟨i, hi, h⟩ := rcell p.le (diam hy hz)
  --> i : ℕ;  hi : i < nG;  h : rg i ≤ ‖y - z‖ ∧ ‖y - z‖ ≤ rg (i + 1)
  obtain ⟨m0, W⟩ := F_ww i hi
  --> m0 : 0 < Mlo i;  W : rg (i + 1) * (1 / Mlo i - (wl 0 i + wl 1 i + wl 2 i + wl 3 i + wl 5 i)) ≤ 1
  have a : 1 / Mf y z ≤ 1 / Mlo i := one_div_le_one_div_of_le m0 (sum_le_sum fun k _ => tl_le0 h _ _)
  have b := ((le_div_iff₀' (p.trans_le h.2)).2 W).trans (one_div_le_one_div_of_le p h.2)
  --> b : 1 / Mlo i - (wl 0 i + wl 1 i + wl 2 i + wl 3 i + wl 5 i) ≤ 1 / ‖y - z‖
  have c (k) : wl k i ≤ -1.00001 * cc k * gk (ca k) y z := tl_le0 h _ _
  have q (k) (hk : k < 7) : 0 ≤ cc k * gk (ca k) y z := by have := (F_ch k hk).2.1; unfold cc gk; /-> this : 0 ≤ cw k  ⊢ 0 ≤ cw k * √(Real.pi / (2 * ca k + 2 * ca k)) ^ 3 * Real.exp (-ca k * ‖y - z‖ ^ 2) -/ positivity
  have g (k) (hk : k < 3) : wk k y z ≤ -wl k i := by simp only [wk, chi1 hk]; /-> ⊢ cc k * (1 * 1) * gk (ca k) y z ≤ -wl k i -/ linarith [c k, q k (by omega)]
  have l (k) (hk : k < 2) : wk (3+2*k) y z + wk (4+2*k) y z ≤ -wl (3+2*k) i := by
    obtain ⟨-, -, e, f⟩ := F_ch2.2 k hk
    --> e : ca (4 + 2 * k) = ca (3 + 2 * k);  f : cw (4 + 2 * k) = cw (3 + 2 * k)
    rw [wk, wk, show cc (4+2*k) = cc (3+2*k) by simp only [cc, e, f], e]
    --> ⊢ cc (3 + 2 * k) * (chi (3 + 2 * k) y * chi (3 + 2 * k) z) * gk (ca (3 + 2 * k)) y z + cc (3 + 2 * k) * (chi (4 + 2 * k) y * chi (4 + 2 * k) z) * gk (ca (3 + 2 * k)) y z ≤ -wl (3 + 2 * k) i
    have : chi (3+2*k) y * chi (3+2*k) z + chi (4+2*k) y * chi (4+2*k) z ≤ 1.00001 := by
      linarith [chi2 hk y, chi2 hk z, sq_nonneg (chi (3+2*k) y - chi (3+2*k) z), sq_nonneg (chi (4+2*k) y - chi (4+2*k) z)]
    linarith [c (3+2*k), mul_le_mul_of_nonneg_left this (q (3+2*k) (by omega))]
  have l0 := l 0 (by omega); have l1 := l 1 (by omega); obtain ⟨g0, g1, g2⟩ := all3 g
  --> l0 : wk (3 + 2 * 0) y z + wk (4 + 2 * 0) y z ≤ -wl (3 + 2 * 0) i
  --> l1 : wk (3 + 2 * 1) y z + wk (4 + 2 * 1) y z ≤ -wl (3 + 2 * 1) i;  g0 : wk 0 y z ≤ -wl 0 i
  --> g1 : wk 1 y z ≤ -wl 1 i;  g2 : wk 2 y z ≤ -wl 2 i
  simp only [sum_range_succ, sum_range_zero, Nat.reduceMul, Nat.reduceAdd] at l0 l1 ⊢; /-> l0 : wk 3 y z + wk 4 y z ≤ -wl 3 i;  l1 : wk 5 y z + wk 6 y z ≤ -wl 5 i  ⊢ 1 / Mf y z + (0 + wk 0 y z + wk 1 y z + wk 2 y z + wk 3 y z + wk 4 y z + wk 5 y z + wk 6 y z) ≤ 1 / ‖y - z‖ -/ linarith
lemma v_bd {y} (hy : y ∈ region) (n : ∀ A, y ≠ RR A) : vL y - ∑ A ∈ range 3, con A ≤ ∑ A ∈ range 3, eps A/‖y - RR A‖^2 - ∑ A ∈ range 3, ZZ A/‖y - RR A‖ +
    ∑ k ∈ range 7, (∑ m ∈ range 30, (if och m = k then oa m * chi k y * og m y else 0) - cc k / 2 * chi k y^2) := by
  have R (A) (hA : A ∈ range 3) : 0 ≤ -ZZ A/‖y - RR A‖ + eps A/‖y - RR A‖^2 + (con A + ∑ s ∈ range nS, (if 6 ≤ s ∧ own s = A then am s * sg s y else 0) +
      ∑ m ∈ range 30, (if 6 ≤ m ∧ oo m = A then oa m * chi (och m) y * og m y else 0) + ∑ k ∈ range 7, if cen k = A then -(cc k / 2 * chi k y^2) else 0) := by
    have p := norm_pos_iff.2 (sub_ne_zero.2 (n A))
    --> p : 0 < ‖y - RR A‖
    obtain ⟨i, hi, h⟩ := rcell p.le (diam hy (RR_reg A))
    --> i : ℕ;  hi : i < nG;  h : rg i ≤ ‖y - RR A‖ ∧ ‖y - RR A‖ ≤ rg (i + 1)
    refine rc_le h p (ZZ_eq A ▸ (F_rad A (mr hA)).2 i hi) (add_le_add (add_le_add (add_le_add le_rfl ?_) ?_) ?_) <;> sl s hs <;> split_ifs with c <;> try rfl
    --> s : ℕ;  hs : s ∈ range nS;  c : 6 ≤ s ∧ own s = A  ⊢ tl (am s) (ex s 0) 0 i ≤ am s * sg s y
    · refine (tl_le0 h _ _).trans_eq ?_; simp only [sg, ex, ce, c.1.not_gt, if_false, c.2, RR_RN, ← gk_eq]; /-> ⊢ am s * Real.exp (-ex0 s * ‖y - RR A‖ ^ 2) = am s * gk (ex0 s) y (RR A) -/ rfl
    --> s : ℕ;  hs : s ∈ range 30;  c : 6 ≤ s ∧ oo s = A
    --> ⊢ tl (oa s) (oe s 0) (lam (och s)) i ≤ oa s * chi (och s) y * og s y
    · refine (tl_le h _ _ _).trans_eq ?_
      --> ⊢ oa s * Real.exp (-oe s 0 * ‖y - RR A‖ ^ 2 + -lam (och s) * ‖y - RR A‖ ^ 4) = oa s * chi (och s) y * og s y
      have : chi (och s) y = Real.exp (-lam (och s) * ‖y - RR A‖^4) := by
        rcases (F_om s (mr hs)).2.2.1 with e | e
        --> e : och s < 3
        · simp [chi, F_ch2.1 _ e]
        --> e : 6 ≤ s ∧ cen (och s) = oo s
        · rw [chi, e.2, c.2]
      simp only [this, og, oe, ob, oc, c.1.not_gt, if_false, c.2, RR_RN, ← gk_eq, Real.exp_add, gk]; /-> ⊢ oa s * (Real.exp (-(2 * ca (och s) * ob0 s 0 / (2 * ca (och s) + ob0 s 0)) * ‖y - RR A‖ ^ 2) * Real.exp (-lam (och s) * ‖y - RR A‖ ^ 4)) = oa s * Real.exp (-lam (och s) * ‖y - RR A‖ ^ 4) * Real.exp (-(2 * ca (och s) * ob0 s 0 / (2 * ca (och s) + ob0 s 0)) * ‖y - RR A‖ ^ 2) -/ ring
    --> s : ℕ;  hs : s ∈ range 7;  c : cen s = A
    --> ⊢ tl (-cc s / 2) 0 (2 * lam s) i ≤ -(cc s / 2 * chi s y ^ 2)
    · refine (tl_le h _ _ _).trans_eq ?_; rw [chi_sq, c]; /-> ⊢ -cc s / 2 * Real.exp (-0 * ‖y - RR A‖ ^ 2 + -(2 * lam s) * ‖y - RR A‖ ^ 4) = -(cc s / 2 * Real.exp (-2 * lam s * ‖y - RR A‖ ^ 4)) -/ ring_nf
  have R := sum_nonneg R
  --> R : 0 ≤ ∑ i ∈ range 3, (-ZZ i / ‖y - RR i‖ + eps i / ‖y - RR i‖ ^ 2 + (((con i + ∑ s ∈ range nS, if 6 ≤ s ∧ own s = i then am s * sg s y else 0) + ∑ m ∈ range 30, if 6 ≤ m ∧ oo m = i then oa m * chi (och m) y * og m y else 0) + ∑ k ∈ range 7, if cen k = i then -(cc k / 2 * chi k y ^ 2) else 0))
  have S (n) (h : 6 ≤ n) (o : ℕ → ℕ) (ho : ∀ s < n, o s < 3) (g : ℕ → ℝ) : ∑ A ∈ range 3, ∑ s ∈ range n, (if 6 ≤ s ∧ o s = A then g s else 0) = ∑ s ∈ range n, g s - ∑ s ∈ range 6, g s := by
    rw [sum_comm, ← flt h, sum_filter, ← sum_sub_distrib]; sc s hs; rcases lt_or_ge s 6 with c | c; simp [c, c.not_ge]; /-> s : ℕ;  hs : s ∈ range n;  c : 6 ≤ s  ⊢ (∑ x ∈ range 3, if 6 ≤ s ∧ o s = x then g s else 0) = g s - if s < 6 then g s else 0 -/ simp [c, c.not_gt, ho s (mr hs)]
  simp only [sum_add_distrib, neg_div, sum_neg_distrib] at R
  --> R : 0 ≤ -∑ x ∈ range 3, ZZ x / ‖y - RR x‖ + ∑ x ∈ range 3, eps x / ‖y - RR x‖ ^ 2 + (((∑ x ∈ range 3, con x + ∑ x ∈ range 3, ∑ s ∈ range nS, if 6 ≤ s ∧ own s = x then am s * sg s y else 0) + ∑ x ∈ range 3, ∑ m ∈ range 30, if 6 ≤ m ∧ oo m = x then oa m * chi (och m) y * og m y else 0) + ∑ x ∈ range 3, ∑ k ∈ range 7, if cen k = x then -(cc k / 2 * chi k y ^ 2) else 0)
  rw [S _ (F_sz.1.trans F_sz.2.1) _ fun s h => (F_am s h).2.1, S 30 (by omega) _ fun s h => (F_om s h).2.1, sum_comm,
    sum_congr rfl fun k (h : k ∈ range 7) => sum_ite_eq_of_mem _ _ _ (rm (F_ch k (mr h)).2.2.2), sum_neg_distrib] at R
  --> R : 0 ≤ … + (∑ x ∈ range 3, con x + (∑ s ∈ range nS, am s * sg s y - ∑ s ∈ range 6, am s * sg s y) + (∑ s ∈ range 30, oa s * chi (och s) y * og s y - ∑ s ∈ range 6, oa s * chi (och s) y * og s y) + -∑ x ∈ range 7, cc x / 2 * chi x y ^ 2)
  rw [sum_sub_distrib, sum_comm, sum_congr rfl fun m (h : m ∈ range 30) => sum_ite_eq_of_mem _ _ _ (rm (F_om m (mr h)).1), vL]
  --> ⊢ -∑ s ∈ range nS, am s * sg s y - ∑ A ∈ range 3, con A ≤ … + (∑ m ∈ range 30, oa m * chi (och m) y * og m y - ∑ x ∈ range 7, cc x / 2 * chi x y ^ 2)
  have : ∑ s ∈ range 6, am s * sg s y = -∑ m ∈ range 6, oa m * chi (och m) y * og m y := by
    rw [← sum_neg_distrib]; sc s h; have h := mr h
    --> s : ℕ;  h✝ : s ∈ range 6;  h : s < 6  ⊢ am s * sg s y = -(oa s * chi (och s) y * og s y)
    simp [am, sg, og, ex, ce, h, chi1 ((F_om s (by omega)).2.2.1.resolve_right (by omega))]
  linarith
lemma low_red {up ψ} (h : (Sys up).IsState ψ) : En ck (Pot vL fun y z => 1 / Mf y z) ψ + Clow + ∑ A ∈ range 2, kap A ≤ (Sys up).energy ψ := by
  have := reduce h (Pot_c vL_c wL_c) 1 (-18 * ∑ A ∈ range 3, con A - ∑ k ∈ range 7, okc k) eps 0 (fun A h => (F_rad A h).1) le_rfl fun x r n m => by
    --> x : Cfg;  r : ∀ (i : Fin 18), x i ∈ region;  n : ∀ (i : Fin 18) (A : ℕ), x i ≠ RR A
    --> m : ∀ (i j : Fin 18), j < i → x i ≠ x j
    --> ⊢ 1 * (Pot vL (fun y z => 1 / Mf y z) x + (-18 * ∑ A ∈ range 3, con A - ∑ k ∈ range 7, okc k) - Pot (fun y => -∑ A ∈ range 3, ZZ A / ‖y - RR A‖) (fun y z => 1 / ‖y - z‖) x) ≤ Pot (fun y => ∑ A ∈ range 3, eps A / ‖y - RR A‖ ^ 2) (fun y z => 0 / ‖y - z‖ ^ 2) x
    have a := sum_le_sum fun k (h : k ∈ range 7) => onsager (mr h) x
    --> a : ∑ i ∈ range 7, (∑ i_1, ((∑ m ∈ range 30, if och m = i then oa m * chi i (x i_1) * og m (x i_1) else 0) - cc i / 2 * chi i (x i_1) ^ 2) - okc i) ≤ ∑ i ∈ range 7, ∑ i_1, ∑ j < i_1, wk i (x i_1) (x j)
    have b := sum_le_sum (s := univ) fun i _ => v_bd (r i) (n i)
    --> b : ∑ i, (vL (x i) - ∑ A ∈ range 3, con A) ≤ ∑ i, (∑ A ∈ range 3, eps A / ‖x i - RR A‖ ^ 2 - ∑ A ∈ range 3, ZZ A / ‖x i - RR A‖ + ∑ k ∈ range 7, ((∑ m ∈ range 30, if och m = k then oa m * chi k (x i) * og m (x i) else 0) - cc k / 2 * chi k (x i) ^ 2))
    have c := sum_le_sum (s := univ) fun i _ => sum_le_sum fun j h => w_bd (r i) (r j) (m i j (mem_Iio.1 h))
    --> c : ∑ i, ∑ i_1 < i, (1 / Mf (x i) (x i_1) + ∑ k ∈ range 7, wk k (x i) (x i_1)) ≤ ∑ i, ∑ i_1 < i, 1 / ‖x i - x i_1‖
    rw [sum_sub_distrib] at a; simp only [sum_comm (s := range 7) (α := Fin 18)] at a
    --> a : ∑ y, ∑ x_1 ∈ range 7, ((∑ m ∈ range 30, if och m = x_1 then oa m * chi x_1 (x y) * og m (x y) else 0) - cc x_1 / 2 * chi x_1 (x y) ^ 2) - ∑ x ∈ range 7, okc x ≤ ∑ x_1, ∑ y < x_1, ∑ x_2 ∈ range 7, wk x_2 (x x_1) (x y)
    simp only [Pot, sum_add_distrib, sum_sub_distrib, sum_neg_distrib, zero_div, sum_const, card_univ, Fintype.card_fin, nsmul_eq_mul, mul_zero, Nat.cast_ofNat] at a b c ⊢
    --> a : (∑ x_1, ∑ x_2 ∈ range 7, ∑ m ∈ range 30, if och m = x_2 then oa m * chi x_2 (x x_1) * og m (x x_1) else 0) - ∑ x_1, ∑ x_2 ∈ range 7, cc x_2 / 2 * chi x_2 (x x_1) ^ 2 - ∑ x ∈ range 7, okc x ≤ …
    --> b : ∑ x_1, vL (x x_1) - 18 * ∑ A ∈ range 3, con A ≤ ∑ x_1, ∑ A ∈ range 3, eps A / ‖x x_1 - RR A‖ ^ 2 - ∑ x_1, ∑ A ∈ range 3, ZZ A / ‖x x_1 - RR A‖ + ((∑ x_1, ∑ x_2 ∈ range 7, ∑ m ∈ range 30, if och m = x_2 then oa m * chi x_2 (x x_1) * og m (x x_1) else 0) - ∑ x_1, ∑ x_2 ∈ range 7, cc x_2 / 2 * chi x_2 (x x_1) ^ 2)
    --> c : ∑ x_1, ∑ x_2 < x_1, 1 / Mf (x x_1) (x x_2) + ∑ x_1, ∑ x_2 < x_1, ∑ k ∈ range 7, wk k (x x_1) (x x_2) ≤ ∑ i, ∑ i_1 < i, 1 / ‖x i - x i_1‖
    --> ⊢ 1 * (∑ x_1, vL (x x_1) + ∑ x_1, ∑ x_2 < x_1, 1 / Mf (x x_1) (x x_2) + … - (-∑ x_1, ∑ A ∈ range 3, ZZ A / ‖x x_1 - RR A‖ + ∑ x_1, ∑ x_2 < x_1, 1 / ‖x x_1 - x x_2‖)) ≤ ∑ x_1, ∑ A ∈ range 3, eps A / ‖x x_1 - RR A‖ ^ 2 + 0
    linarith
  --> this : 1 * (En (1 / 2) (Pot vL fun y z => 1 / Mf y z) ψ + (-18 * ∑ A ∈ range 3, con A - ∑ k ∈ range 7, okc k) + nuclearRepulsion nuclei - (Sys up).energy ψ) ≤ (4 * ∑ A ∈ range 3, eps A + 36 * 0) * ∑ i, KE ψ i
  rw [Enn_eq] at this; simp only [En, ck, Clow] at this ⊢; /-> this : 1 * ((1 / 2 * ∑ i, KE ψ i + ∫ (x : Cfg), Pot vL (fun y z => 1 / Mf y z) x * ψ x ^ 2) + … + Enn - (Sys up).energy ψ) ≤ …  ⊢ ((0.5 - 4 * ∑ A ∈ range 3, eps A) * ∑ i, KE ψ i + ∫ (x : Cfg), Pot vL (fun y z => 1 / Mf y z) x * ψ x ^ 2) + (Enn - 18 * ∑ A ∈ range 3, con A - ∑ k ∈ range 7, okc k - ∑ A ∈ range 2, kap A) + ∑ A ∈ range 2, kap A ≤ (Sys up).energy ψ -/ linarith
omit [Fa] in
lemma dg3 {a b g : ℝ} (ha : 0 < a) (hb : 0 < b) (h : 0 < a + 2*g) (k : 0 < b + 2*g) (c e : Fin 3 → ℝ) :
    HI (fun p : Space × Space => (∏ d, gs a (c d) (p.1 d)) * ((∏ d, gs b (e d) (p.2 d)) * gk g p.1 p.2)) (∏ d, dg a (c d) b (e d) g) := by
  have bg : 0 < b + g := by linarith
  have I (y : Space) : HI (fun z : Space => (∏ d, gs b (e d) (z d)) * gk g y z) (∏ d, ov b (e d) g (y d)) := (gg3 (fun _ => bg) e y).cf fun z => by rw [gk_sym, gk_eq]
  have O : HI (fun y : Space => (∏ d, gs a (c d) (y d)) * ∏ d, ov b (e d) g (y d)) (∏ d, dg a (c d) b (e d) g) :=
    (HI.sp fun d => (gs_ov (a := a) (b := b*g/(b+g)) (by rw [add_div' _ _ _ bg.ne']; exact div_pos (by nlinarith) bg) (c d) (e d)).mul √(Real.pi/(b+g))).cf fun y => by
      --> y : Space
      --> ⊢ (∏ d, gs a (c d) (y.ofLp d)) * ∏ d, ov b (e d) g (y.ofLp d) = ∏ i, √(Real.pi / (b + g)) * (gs a (c i) (y.ofLp i) * gs (b * g / (b + g)) (e i) (y.ofLp i))
      rw [← prod_mul_distrib]; /-> ⊢ ∏ x, gs a (c x) (y.ofLp x) * ov b (e x) g (y.ofLp x) = … -/ exact prod_congr rfl fun d _ => by rw [ov_gs, gs_sym _ (y d)]; /-> d : Fin 3;  x✝ : d ∈ univ  ⊢ gs a (c d) (y.ofLp d) * (√(Real.pi / (b + g)) * gs (b * g / (b + g)) (e d) (y.ofLp d)) = √(Real.pi / (b + g)) * (gs a (c d) (y.ofLp d) * gs (b * g / (b + g)) (e d) (y.ofLp d)) -/ ring
  have J : Integrable (fun p : Space × Space => (∏ d, gs a (c d) (p.1 d)) * ((∏ d, gs b (e d) (p.2 d)) * gk g p.1 p.2)) :=
    (integrable_prod_iff (Continuous.aestronglyMeasurable (by unfold gk; fun_prop))).2 ⟨.of_forall fun y => ((I y).mul (∏ d, gs a (c d) (y d))).i,
      (O.cf fun y => (((I y).mul _).cf fun z => Real.norm_of_nonneg (by unfold gs gk; positivity)).e).i⟩
  exact ⟨J, (integral_prod _ J).trans (O.cf fun y => ((I y).mul _).e).e⟩
lemma QQ_hi {A B} (hA : A < 2) (hB : B < 2) : HI (fun p : Space × Space => Mf p.1 p.2 * ((uf A p.1 * uf A p.2) * (uf B p.1 * uf B p.2))) (QQ A B) := by
  have U {A k} (hA : A < 2) (hk : k ∈ range 3) := F_ub (3*A+k) (by have := mr hk; /-> hA✝ : A✝ < 2;  k : ℕ;  hk : k ∈ range 3;  this : k < 3  ⊢ 3 * A + k < 6 -/ omega)
  --> U : ∀ {A k : ℕ}, A < 2 → k ∈ range 3 → 0 < ub (3 * A + k) ∧ ∀ g < nM, 0 < ub (3 * A + k) + mg g
  have P {k l} (hk : k ∈ range 3) (hl : l ∈ range 3) (y) : gk (ub (3*A+k)) y (RR A) * gk (ub (3*B+l)) y (RR B) =
      (∏ d : Fin 3, pam (3*A+k) (3*B+l) d) * ∏ d : Fin 3, gs (pex (3*A+k) (3*B+l)) (pce (3*A+k) (3*B+l) d) (y d) := by
    simp only [gk_eq, ← prod_mul_distrib, gs_mul (add_pos (U hA hk).1 (U hB hl).1), pam, pce, pex, RR_RN, show (3*A+k)/3 = A by have := mr hk; omega, show (3*B+l)/3 = B by have := mr hl; /-> this : l < 3 -/ omega]
  refine (HI.sum _ fun g hg => HI.sum _ fun k hk => HI.sum _ fun l hl => HI.sum _ fun m hm => HI.sum _ fun n hn =>
    HI.mul (f := fun p : Space × Space => gk (mg g) p.1 p.2 * ((gk (ub (3*A+k)) p.1 (RR A) * gk (ub (3*B+l)) p.1 (RR B)) * (gk (ub (3*A+m)) p.2 (RR A) * gk (ub (3*B+n)) p.2 (RR B)))) ?_ _).cf fun p => ?_
  --> g : ℕ;  hg : g ∈ range nM;  k : ℕ;  hk : k ∈ range 3;  l : ℕ;  hl : l ∈ range 3;  m : ℕ
  --> hm : m ∈ range 3;  n : ℕ;  hn : n ∈ range 3
  --> ⊢ HI (fun p => gk (mg g) p.1 p.2 * (gk (ub (3 * A + k)) p.1 (RR A) * gk (ub (3 * B + l)) p.1 (RR B) * (gk (ub (3 * A + m)) p.2 (RR A) * gk (ub (3 * B + n)) p.2 (RR B)))) (q4 (3 * A + k) (3 * B + l) (3 * A + m) (3 * B + n) (mg g))
  · exact ((dg3 (a := pex (3*A+k) (3*B+l)) (b := pex (3*A+m) (3*B+n)) (g := mg g) (add_pos (U hA hk).1 (U hB hl).1) (add_pos (U hA hm).1 (U hB hn).1)
      (by unfold pex; linarith [(U hA hk).2 g (mr hg), (U hB hl).2 g (mr hg)]) (by unfold pex; /-> ⊢ 0 < ub (3 * A + m) + ub (3 * B + n) + 2 * mg g -/ linarith [(U hA hm).2 g (mr hg), (U hB hn).2 g (mr hg)])
      (fun d => pce (3*A+k) (3*B+l) d) fun d => pce (3*A+m) (3*B+n) d).mul ((∏ d : Fin 3, pam (3*A+k) (3*B+l) d) * ∏ d : Fin 3, pam (3*A+m) (3*B+n) d)).cg
      (fun p => by rw [P hk hl, P hm hn]; ring) (by simp only [q4, prod_range, prod_mul_distrib])
  --> p : Space × Space
  --> ⊢ … = ∑ i ∈ range nM, ∑ i_1 ∈ range 3, ∑ i_2 ∈ range 3, ∑ i_3 ∈ range 3, ∑ i_4 ∈ range 3, mb i * uc (3 * A + i_1) * uc (3 * B + i_2) * uc (3 * A + i_3) * uc (3 * B + i_4) * (gk (mg i) p.1 p.2 * (gk (ub (3 * A + i_1)) p.1 (RR A) * gk (ub (3 * B + i_2)) p.1 (RR B) * (gk (ub (3 * A + i_3)) p.2 (RR A) * gk (ub (3 * B + i_4)) p.2 (RR B))))
  · rw [Mf, sum_mul]; sc g _; rw [mul_mul_mul_comm (uf A _)]; simp only [uf]; rw [ss (range 3), ss (range 3) (range 3) _ fun n => uc (3*B+n) * gk _ p.2 _]
    --> g : ℕ;  x✝ : g ∈ range nM  ⊢ (long)
    rw [sum_mul, mul_sum]; sc k _; rw [sum_mul, mul_sum]; sc l _; simp only [mul_sum]; /-> k : ℕ;  x✝¹ : k ∈ range 3;  l : ℕ;  x✝ : l ∈ range 3  ⊢ (long) -/ sr
section
variable {m : ℕ} {φ : Fin m → Space → ℝ} (h : ON φ)
def uh1 (A : ℕ) (f : Space → ℝ) := ∫ y, uf A y * f y
def HH {ι : Type} (φ : ι → Space → ℝ) (a b : ι) := h1 ck vL (φ a) (φ b) + ∑ A ∈ range 2, kap A * (uh1 A (φ a) * uh1 A (φ b))
include h
lemma uh_le {A} (hA : A < 2) : ∑ a, uh1 A (φ a)^2 ≤ 1 := by
  have U {k} (hk : k ∈ range 3) := (F_ub (3*A+k) (by have := mr hk; omega)).1
  --> U : ∀ {k : ℕ}, k ∈ range 3 → 0 < ub (3 * A + k)
  have a : HI (fun y => uf A y * uf A y) (un2 A) := HI.ss _ _ _ _ fun k hk l hl => by
    --> k : ℕ;  hk : k ∈ range 3;  l : ℕ;  hl : l ∈ range 3
    --> ⊢ HI (fun x => gk (ub (3 * A + k)) x (RR A) * gk (ub (3 * A + l)) x (RR A)) (∏ d ∈ range 3, ov (ub (3 * A + k)) (RN A d) (ub (3 * A + l)) (RN A d))
    simp only [gk_eq, prod_range, RR_RN]; /-> ⊢ HI (fun x => (∏ x_1, gs (ub (3 * A + k)) ((RR A).ofLp x_1) (x.ofLp x_1)) * ∏ x_1, gs (ub (3 * A + l)) ((RR A).ofLp x_1) (x.ofLp x_1)) (∏ x, ov (ub (3 * A + k)) ((RR A).ofLp x) (ub (3 * A + l)) ((RR A).ofLp x)) -/ exact gg3 (fun _ => add_pos (U hk) (U hl)) _ _
  have s := Sm.sum univ (fun a => uh1 A (φ a)) h.s
  --> s : Sm fun x => ∑ i, uh1 A (φ i) * φ i x
  have := ((s.hw (uf_c A)).mul 2).le (a.add (s.mul s).h) fun y => by nlinarith [sq_nonneg (uf A y - ∑ i, uh1 A (φ i) * φ i y)]
  --> this : 2 * ∫ (x : Space), uf A x * ∑ i, uh1 A (φ i) * φ i x ≤ un2 A + ∫ (x : Space), (∑ i, uh1 A (φ i) * φ i x) * ∑ i, uh1 A (φ i) * φ i x
  rw [lin_sum _ h.s (uf_c A), ip_sum1 _ h.s] at this; simp only [h.o, Bf_self, Qf_id, uh1, sq] at this ⊢; /-> this : 2 * ∑ a, (∫ (y : Space), uf A y * φ a y) * ∫ (y : Space), uf A y * φ a y ≤ un2 A + ∑ x, (∫ (y : Space), uf A y * φ x y) * ∫ (y : Space), uf A y * φ x y  ⊢ ∑ a, (∫ (y : Space), uf A y * φ a y) * ∫ (y : Space), uf A y * φ a y ≤ 1 -/ linarith [(F_kap A hA).2]
lemma pair_bd (x) : 0 ≤ Qf univ (fun p q : Fin m × Fin m => W4 (fun y z => 1 / Mf y z) φ p.1 q.1 p.2 q.2 - ∑ A ∈ range 2, kap A * ((uh1 A (φ p.1) * uh1 A (φ q.1)) * (uh1 A (φ p.2) * uh1 A (φ q.2)))) x := by
  let s (A) := ∑ p, x p * (uh1 A (φ p.1) * uh1 A (φ p.2))
  let Φ (t : Space × Space) := ∑ p, x p * (φ p.1 t.1 * φ p.2 t.2)
  let U (t : Space × Space) := ∑ A ∈ range 2, (kap A * s A) * (uf A t.1 * uf A t.2)
  have a : HI (fun t : Space × Space => 1 / Mf t.1 t.2 * Φ t^2) (Qf univ (fun p q : Fin m × Fin m => W4 (fun y z => 1 / Mf y z) φ p.1 q.1 p.2 q.2) x) :=
    HI.qf univ x fun p q => (I2_hi wL_c ((h.s _).mul (h.s _)) ((h.s _).mul (h.s _))).cf fun t => by ring
  have b : HI (fun t => U t * Φ t) (∑ A ∈ range 2, kap A * s A^2) :=
    (HI.ss _ _ _ _ (A := fun A (p : Fin m × Fin m) => uh1 A (φ p.1) * uh1 A (φ p.2)) fun A _ p _ => (((h.s p.1).hw (uf_c A)).pr ((h.s p.2).hw (uf_c A))).cf (g := fun t => (uf A t.1 * uf A t.2) * (φ p.1 t.1 * φ p.2 t.2)) fun t => by ring).cg (fun _ => rfl)
      (by sc A _; simp only [mul_assoc, ← mul_sum, sq]; /-> A : ℕ;  x✝ : A ∈ range 2  ⊢ kap A * (s A * s A) = kap A * (s A * ∑ i, x i * (uh1 A (φ i.1) * uh1 A (φ i.2))) -/ rfl)
  have c : HI (fun t : Space × Space => Mf t.1 t.2 * (U t * U t)) (Qf (range 2) (fun A B => kap A * kap B * QQ A B) s) :=
    (HI.sum _ fun A hA => HI.sum _ fun B hB => (QQ_hi (mr hA) (mr hB)).mul (kap A * s A * (kap B * s B))).cg (fun t => by simp only [U]; rw [ss]; simp only [mul_sum]; sr) (by unfold Qf; /-> ⊢ ∑ i ∈ range 2, ∑ j ∈ range 2, s i * (fun A B => kap A * kap B * QQ A B) i j * s j = ∑ i ∈ range 2, ∑ i_1 ∈ range 2, kap i * s i * (kap i_1 * s i_1) * QQ i i_1 -/ sr)
  have := (b.mul 2).le (a.add c) fun t => by have := Mf_pos t.1 t.2; field_simp; /-> t : Space × Space;  this : 0 < Mf t.1 t.2  ⊢ 2 * U t * Φ t * Mf t.1 t.2 ≤ Φ t ^ 2 + U t ^ 2 * Mf t.1 t.2 ^ 2 -/ nlinarith [sq_nonneg (Φ t - Mf t.1 t.2 * U t)]
  --> this : 2 * ∑ A ∈ range 2, kap A * s A ^ 2 ≤ Qf univ (fun p q => W4 (fun y z => 1 / Mf y z) φ p.1 q.1 p.2 q.2) x + Qf (range 2) (fun A B => kap A * kap B * QQ A B) s
  have q := psdq F_qq s; rw [Qf_sub, Qf_dl] at q; simp only [mul_comm (s _^2)] at q
  --> q : 0 ≤ ∑ x ∈ range 2, kap x * s x ^ 2 - Qf (range 2) (fun A B => kap A * kap B * QQ A B) s
  rw [Qf_sub, Qf_cg (A := fun p q : Fin m × Fin m => ∑ A ∈ range 2, _) (B := fun p q => ∑ A ∈ range 2, kap A * ((uh1 A (φ p.1) * uh1 A (φ p.2)) * (uh1 A (φ q.1) * uh1 A (φ q.2)))) fun _ _ _ _ => by sr, Qf_rf]
  --> ⊢ 0 ≤ Qf univ (fun p q => …) x - ∑ k ∈ range 2, kap k * (∑ i, x i * (uh1 k (φ i.1) * uh1 k (φ i.2))) ^ 2
  show 0 ≤ _ - ∑ A ∈ range 2, kap A * s A^2; /-> ⊢ 0 ≤ Qf univ (fun p q => W4 (fun y z => 1 / Mf y z) φ p.1 q.1 p.2 q.2) x - ∑ A ∈ range 2, kap A * s A ^ 2 -/ linarith
lemma many {up C} (p : PC up C) : ∑ i, Qf univ (L1 i (HH φ)) C ≤ En ck (Pot vL fun y z => 1 / Mf y z) (St φ C) + (∑ A ∈ range 2, kap A) * ∑ I, C I ^2 := by
  rw [St_mod h C ck vL_c wL_c]
  --> ⊢ ∑ i, Qf univ (L1 i (HH φ)) C ≤ ∑ i, (Qf univ (L1 i fun a b => h1 ck vL (φ a) (φ b)) C + ∑ j < i, Qf univ (L2 i j (W4 (fun y z => 1 / Mf y z) φ)) C) + …
  have a (i) : Qf univ (L1 i (HH φ)) C = Qf univ (L1 i fun a b => h1 ck vL (φ a) (φ b)) C + ∑ A ∈ range 2, kap A * Qf univ (L1 i fun a b => uh1 A (φ a) * uh1 A (φ b)) C := by
    simp only [← Qf_mul, ← Qf_sum, ← Qf_add]; /-> ⊢ Qf univ (L1 i (HH φ)) C = Qf univ (fun i_1 j => L1 i (fun a b => h1 ck vL (φ a) (φ b)) i_1 j + ∑ k ∈ range 2, kap k * L1 i (fun a b => uh1 k (φ a) * uh1 k (φ b)) i_1 j) C -/ exact Qf_cg fun _ _ _ _ => by simp only [L1, HH, add_mul, sum_mul, mul_assoc]
  have b (i j) : ∑ A ∈ range 2, kap A * Qf univ (L2 i j fun a b c d => (uh1 A (φ a) * uh1 A (φ b)) * (uh1 A (φ c) * uh1 A (φ d))) C ≤ Qf univ (L2 i j (W4 (fun y z => 1 / Mf y z) φ)) C := by
    rw [← sub_nonneg]; simp only [← Qf_mul, ← Qf_sum, ← Qf_sub]
    --> ⊢ 0 ≤ Qf univ (fun i_1 j_1 => L2 i j (W4 (fun y z => 1 / Mf y z) φ) i_1 j_1 - ∑ k ∈ range 2, kap k * L2 i j (fun a b c d => uh1 k (φ a) * uh1 k (φ b) * (uh1 k (φ c) * uh1 k (φ d))) i_1 j_1) C
    exact (L2_nn i j (fun a b c d => W4 (fun y z => 1 / Mf y z) φ a b c d - ∑ A ∈ range 2, kap A * ((uh1 A (φ a) * uh1 A (φ b)) * (uh1 A (φ c) * uh1 A (φ d)))) (pair_bd h) C).trans_eq
      (Qf_cg fun _ _ _ _ => by simp only [L2, sub_mul, sum_mul, mul_assoc])
  have b := sum_le_sum (s := univ) fun i _ => sum_le_sum (s := Iio i) fun j _ => b i j
  --> b : ∑ i, ∑ i_1 < i, ∑ A ∈ range 2, kap A * Qf univ (L2 i i_1 …) C ≤ ∑ i, ∑ i_1 < i, Qf univ (L2 i i_1 (W4 (fun y z => 1 / Mf y z) φ)) C
  have c (A) (hA : A < 2) := mul_le_mul_of_nonneg_left (core p _ (uh_le h hA)) (F_kap A hA).1
  --> c : ∀ A < 2, kap A * (∑ i, Qf univ (L1 i fun a b => uh1 A (φ a) * uh1 A (φ b)) C - ∑ I, C I ^ 2) ≤ kap A * ∑ i, ∑ j < i, Qf univ (L2 i j fun a b c d => uh1 A (φ a) * uh1 A (φ b) * (uh1 A (φ c) * uh1 A (φ d))) C
  simp only [a, sum_range_succ, sum_range_zero, zero_add, sum_add_distrib, ← mul_sum] at b ⊢
  --> b : kap 0 * ∑ i, ∑ i_1 < i, Qf univ (L2 i i_1 fun a b c d => uh1 0 (φ a) * uh1 0 (φ b) * (uh1 0 (φ c) * uh1 0 (φ d))) C + kap 1 * ∑ i, ∑ i_1 < i, Qf univ (L2 i i_1 fun a b c d => uh1 1 (φ a) * uh1 1 (φ b) * (uh1 1 (φ c) * uh1 1 (φ d))) C ≤ …
  --> ⊢ ∑ x, Qf univ (L1 x fun a b => h1 ck vL (φ a) (φ b)) C + (kap 0 * ∑ i, Qf univ (L1 i fun a b => uh1 0 (φ a) * uh1 0 (φ b)) C + kap 1 * ∑ i, Qf univ (L1 i fun a b => uh1 1 (φ a) * uh1 1 (φ b)) C) ≤ ∑ x, Qf univ (L1 x fun a b => h1 ck vL (φ a) (φ b)) C + ∑ x, ∑ j < x, Qf univ (L2 x j (W4 (fun y z => 1 / Mf y z) φ)) C + (kap 0 + kap 1) * ∑ I, C I ^ 2
  linarith [c 0 (by omega), c 1 (by omega)]
end
section
variable {ι : Type} [Fintype ι]
lemma HH_sum {b : ι → Space → ℝ} (h : ∀ a, Sm (b a)) (x) : Qf univ (HH b) x = h1 ck vL (fun z => ∑ a, x a * b a z) (fun z => ∑ a, x a * b a z) + ∑ A ∈ range 2, kap A * uh1 A (fun z => ∑ a, x a * b a z)^2 := by
  unfold HH; rw [Qf_add, Qf_rf, h1_sum _ h _ vL_c]; /-> ⊢ Qf univ (fun a b_1 => h1 ck vL (b a) (b b_1)) x + ∑ k ∈ range 2, kap k * (∑ i, x i * uh1 k (b i)) ^ 2 = Qf univ (fun a b_1 => h1 ck vL (b a) (b b_1)) x + … -/ simp only [uh1, lin_sum _ h (uf_c _)]
lemma HH_sep {f : ℕ → ι → ℝ → ℝ} (h : ∀ d < 3, ∀ i, Good d (f d i)) : HH (fun a => sep fun d => f d a) = H3 f := by
  have s (a) (d : Fin 3) := (h d d.2 a).s
  --> s : ∀ (a : ι) (d : Fin 3), Sm (f (↑d) a)
  have u (A a) : uh1 A (sep fun d => f d a) = U3 f A a := by
    refine ((HI.sum (range 3) fun k _ => (HI.sp fun d => (s a d).hw (gs_c (ub (3*A+k)) (RN A d))).mul (uc (3*A+k))).cg (fun y => ?_) (by simp only [U3, prod_range])).e
    --> y : Space
    --> ⊢ uf A y * sep (fun d => f (↑d) a) y = ∑ i ∈ range 3, uc (3 * A + i) * ∏ i_1, gs (ub (3 * A + i)) (RN A ↑i_1) (y.ofLp i_1) * f (↑i_1) a (y.ofLp i_1)
    simp only [uf, sum_mul, gk_eq, sep, prod_mul_distrib, RR_RN, mul_assoc]
  ext a b; simp only [HH, H3, u, h1, sub_eq_add_neg]; congr 2
  --> a b : ι
  --> ⊢ ck * ∑ x, ∫ (y : Space), Dv (sep fun d => f (↑d) a) (e3 x) y * Dv (sep fun d => f (↑d) b) (e3 x) y = ck * K3 f a b
  · simp [sep_kin (s a) (s b), Fin.sum_univ_three, Fin.prod_univ_three, K3, T1, SF]
  --> a b : ι
  --> ⊢ ∫ (y : Space), vL y * (sep (fun d => f (↑d) a) y * sep (fun d => f (↑d) b) y) = -∑ s ∈ range nS, am s * G3 f s a b
  · refine (((HI.sum (range nS) fun k _ => (HI.sp fun d => ((s a d).mul (s b d)).hw (gs_c (ex k d) (ce k d))).mul (am k)).mul (-1)).cg (fun y => ?_) ?_).e
    --> y : Space
    --> ⊢ … = -1 * ∑ i ∈ range nS, am i * ∏ i_1, gs (ex i ↑i_1) (ce i ↑i_1) (y.ofLp i_1) * (f (↑i_1) a (y.ofLp i_1) * f (↑i_1) b (y.ofLp i_1))
    · simp only [vL, neg_mul, one_mul, sum_mul, sg, sep, prod_mul_distrib, mul_assoc]
    --> ⊢ -∑ s ∈ range nS, am s * G3 f s a b = -1 * ∑ i ∈ range nS, am i * ∏ i_1, ∫ (x : ℝ), gs (ex i ↑i_1) (ce i ↑i_1) x * (f (↑i_1) a x * f (↑i_1) b x)
    · simp [Fin.prod_univ_three, G3, T3, GF]
lemma cnt_tr {f : ℕ → ι → ℝ → ℝ} (h : ∀ d < 3, ∀ i, Good d (f d i)) {m} {φ : Fin m → Space → ℝ} (o : ON φ) {T : Fin m → ι → ℝ}
    (e : ∀ k x, φ k x = ∑ a, T k a * sep (fun d => f d a) x) {E n} (c : Cnt (S3 f) (H3 f) E n) : Cnt de (HH φ) E n := by
  classical
  have s (a) (d : Fin 3) := (h d d.2 a).s
  --> s : ∀ (a : ι) (d : Fin 3), Sm (f (↑d) a)
  have q (x : Fin m → ℝ) (z) : ∑ k, x k * φ k z = ∑ a, (∑ k, x k * T k a) * sep (fun d => f d a) z := by rw [sw']; /-> ⊢ ∑ k, x k * φ k z = ∑ k, x k * ∑ i, T k i * sep (fun d => f (↑d) i) z -/ simp only [e]
  refine c.push T (fun x => ?_) fun x => ?_
  --> x : Fin m → ℝ  ⊢ Qf univ de x = Qf univ (S3 f) fun j => ∑ i, x i * T i j
  · have := ip_sum1 univ o.s x x; simp only [q, o.o] at this; rw [ip_sum1 _ fun a => Sm.sep (s a)] at this
    --> this : (Bf univ (fun a b => ∫ (z : Space), sep (fun i => f (↑i) a) z * sep (fun i => f (↑i) b) z) (fun a => ∑ k, x k * T k a) fun a => ∑ k, x k * T k a) = Bf univ (fun a b => de a b) x x
    exact this.symm.trans (Qf_cg fun a _ b _ => by rw [sep_ip (s a) (s b), Fin.prod_univ_three]; /-> a : ι;  x✝¹ : a ∈ univ;  b : ι;  x✝ : b ∈ univ  ⊢ ((∫ (t : ℝ), f (↑0) a t * f (↑0) b t) * ∫ (t : ℝ), f (↑1) a t * f (↑1) b t) * ∫ (t : ℝ), f (↑2) a t * f (↑2) b t = S3 f a b -/ rfl)
  --> x : Fin m → ℝ  ⊢ Qf univ (HH φ) x = Qf univ (H3 f) fun j => ∑ i, x i * T i j
  · rw [← HH_sep h, HH_sum o.s, HH_sum fun a => Sm.sep (s a)]; /-> ⊢ (h1 ck vL (fun z => ∑ a, x a * φ a z) fun z => ∑ a, x a * φ a z) + ∑ A ∈ range 2, kap A * (uh1 A fun z => ∑ a, x a * φ a z) ^ 2 = (h1 ck vL (fun z => ∑ a, (∑ i, x i * T i a) * sep (fun i => f (↑i) a) z) fun z => ∑ a, (∑ i, x i * T i a) * sep (fun i => f (↑i) a) z) + ∑ A ∈ range 2, kap A * (uh1 A fun z => ∑ a, (∑ i, x i * T i a) * sep (fun i => f (↑i) a) z) ^ 2 -/ simp only [q]
end
lemma Eb_mono {a b} (h : a ≤ b) : Eb a ≤ Eb b := by have : 0 ≤ 72 - Vm - rho := by linarith [F_far.2.2]
                                                    unfold Eb; /-> ⊢ rho + (72 - Vm - rho) * ↑a / 200 ≤ rho + (72 - Vm - rho) * ↑b / 200 -/ gcongr
lemma layer_nn (b) : 0 ≤ Real.exp (-Eb b/2.1) - Real.exp (-Eb (b+1)/2.1) := sub_nonneg.2 (Real.exp_le_exp.2 (by simp only [d21]; /-> ⊢ -Eb (b + 1) * (10 / 21) ≤ -Eb b * (10 / 21) -/ linarith [Eb_mono (Nat.le_succ b)]))
def xt (j : ℕ) : ℝ := ∑ b ∈ range 200, (if j < Nb (b+1) then 1 else 0) * (Real.exp (-Eb b/2.1) - Real.exp (-Eb (b+1)/2.1)) + (if j < 15000^3 then 1 else 0) * Real.exp (-Eb 200/2.1) + 0.000001 * (1/(j+1) - 1/(j+1+1))
omit [Fa] in
lemma tel (j : ℕ) : (1/(j+1) - 1/(j+1+1) : ℝ) = 1/((j+1)*(j+2)) := by field_simp; /-> ⊢ (↑j + 1 + 1 - (↑j + 1)) * (↑j + 2) = ↑j + 1 + 1 -/ ring
lemma xt_nn (j) : 0 ≤ xt j := by
  rw [xt, tel]; /-> ⊢ 0 ≤ ∑ b ∈ range 200, (if j < Nb (b + 1) then 1 else 0) * (Real.exp (-Eb b / 2.1) - Real.exp (-Eb (b + 1) / 2.1)) + (if j < 15000 ^ 3 then 1 else 0) * Real.exp (-Eb 200 / 2.1) + 1e-6 * (1 / ((↑j + 1) * (↑j + 2))) -/ exact add_nonneg (add_nonneg (sum_nonneg fun b _ => mul_nonneg (by positivity) (layer_nn b)) (by positivity)) (by positivity)
lemma xt_sum (m) : ∑ j ∈ Ico nJ m, xt j ≤ tail := by
  have c (N) : ∑ j ∈ Ico nJ m, (if j < N then 1 else 0 : ℝ) ≤ (N - nJ : ℕ) := by rw [sum_boole]; norm_cast; simp; /-> ⊢ m ≤ N - nJ + nJ ∨ N ≤ N - nJ + nJ -/ omega
  simp only [xt, sum_add_distrib]; rw [sum_comm]; simp only [← sum_mul, ← mul_sum]
  --> ⊢ ∑ x ∈ range 200, (∑ i ∈ Ico nJ m, if i < Nb (x + 1) then 1 else 0) * (Real.exp (-Eb x / 2.1) - Real.exp (-Eb (x + 1) / 2.1)) + (∑ i ∈ Ico nJ m, if i < 15000 ^ 3 then 1 else 0) * Real.exp (-Eb 200 / 2.1) + 1e-6 * ∑ i ∈ Ico nJ m, (1 / (↑i + 1) - 1 / (↑i + 1 + 1)) ≤ tail
  refine add_le_add (add_le_add (sum_le_sum fun b _ => mul_le_mul_of_nonneg_right (c _) (layer_nn b)) (mul_le_mul_of_nonneg_right ((c _).trans (by norm_cast; omega)) (by positivity))) (mul_le_of_le_one_right (by norm_num) ?_)
  --> ⊢ ∑ i ∈ Ico nJ m, (1 / (↑i + 1) - 1 / (↑i + 1 + 1)) ≤ 1
  refine (sum_le_sum_of_subset_of_nonneg (t := range m) (fun j h => rm (mem_Ico.1 h).2) fun j _ _ => by rw [tel]; positivity).trans ?_
  --> ⊢ ∑ i ∈ range m, (1 / (↑i + 1) - 1 / (↑i + 1 + 1)) ≤ 1
  have := sum_range_sub' (fun j : ℕ => (1/(j+1) : ℝ)) m; push_cast at this; rw [this]; simp; /-> this : ∑ x ∈ range m, (1 / (↑x + 1) - 1 / (↑x + 1 + 1)) = 1 / (0 + 1) - 1 / (↑m + 1)  ⊢ 0 ≤ ↑m + 1 -/ positivity
lemma xt_bd (j : ℕ) (e : ℝ) (a : rho ≤ e) (b : ∀ b ≤ 200, Nb b ≤ j → Eb b ≤ e) (c : ∀ n : ℕ, 0 < n → n^3 ≤ j → 0.03 * n^2 - 4000000 ≤ e) : Real.exp (-e/2.1) ≤ xt j := by
  have L (B) : 0 ≤ ∑ b ∈ range B, (if j < Nb (b+1) then 1 else 0) * (Real.exp (-Eb b/2.1) - Real.exp (-Eb (b+1)/2.1)) := sum_nonneg fun b _ => mul_nonneg (by positivity) (layer_nn b)
  rw [xt, tel]; by_cases h : j < 15000^3
  --> h : j < 15000 ^ 3
  --> ⊢ Real.exp (-e / 2.1) ≤ ∑ b ∈ range 200, (if j < Nb (b + 1) then 1 else 0) * (Real.exp (-Eb b / 2.1) - Real.exp (-Eb (b + 1) / 2.1)) + (if j < 15000 ^ 3 then 1 else 0) * Real.exp (-Eb 200 / 2.1) + 1e-6 * (1 / ((↑j + 1) * (↑j + 2)))
  · rw [if_pos h, one_mul]; refine le_add_of_le_of_nonneg ?_ (by positivity)
    --> ⊢ Real.exp (-e / 2.1) ≤ … + Real.exp (-Eb 200 / 2.1)
    generalize 200 = B at b ⊢
    --> B : ℕ;  b : ∀ b ≤ B, Nb b ≤ j → Eb b ≤ e
    --> ⊢ Real.exp (-e / 2.1) ≤ ∑ b ∈ range B, … + Real.exp (-Eb B / 2.1)
    induction B with
    --> b : ∀ b ≤ 0, Nb b ≤ j → Eb b ≤ e  ⊢ Real.exp (-e / 2.1) ≤ ∑ b ∈ range 0, … + Real.exp (-Eb 0 / 2.1)
    | zero => simp [Eb, d21]; /-> ⊢ rho ≤ e -/ linarith
    | succ B ih =>
      --> ih : (∀ b ≤ B, Nb b ≤ j → Eb b ≤ e) → Real.exp (-e / 2.1) ≤ ∑ b ∈ range B, (if j < Nb (b + 1) then 1 else 0) * (Real.exp (-Eb b / 2.1) - Real.exp (-Eb (b + 1) / 2.1)) + Real.exp (-Eb B / 2.1)
      --> b : ∀ b ≤ B + 1, Nb b ≤ j → Eb b ≤ e
      --> ⊢ Real.exp (-e / 2.1) ≤ ∑ b ∈ range (B + 1), … + Real.exp (-Eb (B + 1) / 2.1)
      rcases lt_or_ge j (Nb (B+1)) with k | k
      --> k : j < Nb (B + 1)
      · rw [sum_range_succ, if_pos k]; /-> ⊢ Real.exp (-e / 2.1) ≤ ∑ x ∈ range B, (if j < Nb (x + 1) then 1 else 0) * (Real.exp (-Eb x / 2.1) - Real.exp (-Eb (x + 1) / 2.1)) + 1 * (Real.exp (-Eb B / 2.1) - Real.exp (-Eb (B + 1) / 2.1)) + Real.exp (-Eb (B + 1) / 2.1) -/ linarith [ih fun i hi => b i (by omega)]
      --> k : Nb (B + 1) ≤ j
      · exact le_add_of_nonneg_of_le (L _) (Real.exp_le_exp.2 (by simp only [d21]; /-> ⊢ -e * (10 / 21) ≤ -Eb (B + 1) * (10 / 21) -/ linarith [b _ le_rfl k]))
  --> h : ¬j < 15000 ^ 3
  --> ⊢ Real.exp (-e / 2.1) ≤ ∑ b ∈ range 200, (if j < Nb (b + 1) then 1 else 0) * (Real.exp (-Eb b / 2.1) - Real.exp (-Eb (b + 1) / 2.1)) + (if j < 15000 ^ 3 then 1 else 0) * Real.exp (-Eb 200 / 2.1) + 1e-6 * (1 / ((↑j + 1) * (↑j + 2)))
  refine le_add_of_nonneg_of_le (add_nonneg (L _) (by positivity)) ?_
  --> ⊢ Real.exp (-e / 2.1) ≤ 1e-6 * (1 / ((↑j + 1) * (↑j + 2)))
  clear L b
  obtain ⟨n, n1, n2⟩ : ∃ n : ℕ, n^3 ≤ j ∧ j < (n+1)^3 := ⟨Nat.nthRoot 3 j, Nat.pow_nthRoot_le (by simp), Nat.lt_pow_nthRoot_add_one (by simp) j⟩
  have n0 : 15000 < n+1 := lt_of_pow_lt_pow_left₀ 3 (by omega) (by omega)
  replace c := c n (by omega) n1
  --> c : 3e-2 * ↑n ^ 2 - 4000000 ≤ e
  clear h
  have N : (15000:ℝ) ≤ n := by norm_cast; /-> ⊢ 15000 ≤ n -/ omega
  have J : (j:ℝ)+1 ≤ Real.exp n^3 := le_trans (by exact_mod_cast n2) (pow_le_pow_left₀ (by positivity) (Real.add_one_le_exp n) 3)
  clear n0 n1 n2
  rw [neg_div, Real.exp_neg, inv_le_comm₀ (by positivity) (by positivity)]
  --> ⊢ (1e-6 * (1 / ((↑j + 1) * (↑j + 2))))⁻¹ ≤ Real.exp (e / 2.1)
  calc _ = 1000000 * (((j:ℝ)+1) * (j+2)) := by field_simp; /-> ⊢ 1 = 1e-6 * 1000000 -/ norm_num
    _ ≤ 1000000 * (Real.exp n^3 * (2 * Real.exp n^3)) := by gcongr; /-> ⊢ ↑j + 2 ≤ 2 * Real.exp ↑n ^ 3 -/ linarith [j.cast_nonneg (α := ℝ)]
    _ = 2000000 * Real.exp n^6 := by ring
    _ ≤ Real.exp n^2 * Real.exp n^6 := mul_le_mul_of_nonneg_right (by nlinarith [Real.add_one_le_exp n]) (by positivity)
    _ ≤ _ := by rw [← pow_add, ← Real.exp_nat_mul, Real.exp_le_exp, d21]; push_cast; /-> ⊢ 8 * ↑n ≤ e * (10 / 21) -/ nlinarith
lemma EL_eq (j k) : EL j k = es (range j) (fun j => Real.exp (-(rho - dd j)/2.1)) k := es_rec EL _ (fun j k => by rw [EL]) j k
lemma ET_nn (k) : 0 ≤ ET k := sum_nonneg fun i _ => mul_nonneg (by rw [EL_eq]; exact es_nn _ (fun _ _ => by positivity) _) (pow_nonneg (by simpa using xt_sum 0) _)
lemma Z_bd {m} (e : Fin m → ℝ) (h : ∀ j : Fin m, (rho - if j.val < nJ then dd j else 0) ≤ e j ∧ (nJ ≤ j → Real.exp (-e j/2.1) ≤ xt j)) (k) : es univ (fun i => Real.exp (-e i/2.1)) k ≤ ET k := by
  let x (j) := if j < nJ then Real.exp (-(rho - dd j)/2.1) else xt j
  have x0 (j) : 0 ≤ x j := by simp only [x]; split_ifs; positivity; /-> h✝ : ¬j < nJ  ⊢ 0 ≤ xt j -/ exact xt_nn j
  refine (es_mono _ (y := fun i : Fin m => x i) (fun _ => by positivity) (fun j _ => ?_) k).trans ?_
  --> j : Fin m;  x✝ : j ∈ univ  ⊢ Real.exp (-e j / 2.1) ≤ x ↑j
  · have := h j; simp only [x]; split_ifs at this ⊢ with c; /-> c : ↑j < nJ;  this : rho - dd ↑j ≤ e j ∧ (nJ ≤ ↑j → Real.exp (-e j / 2.1) ≤ xt ↑j)  ⊢ Real.exp (-e j / 2.1) ≤ Real.exp (-(rho - dd ↑j) / 2.1) -/ exacts [Real.exp_le_exp.2 (by simp only [d21]; linarith [this.1]), this.2 (by omega)]
  --> ⊢ es univ (fun i => x ↑i) k ≤ ET k
  rw [← es_img _ _ Fin.val_injective.injOn]
  --> ⊢ es (image Fin.val univ) x k ≤ ET k
  refine le_trans (b := es (range nJ ∪ Ico nJ m) x k) (sum_le_sum_of_subset_of_nonneg (powersetCard_mono (image_subset_iff.2 fun j _ => by simp; omega)) fun _ _ _ => prod_nonneg fun _ _ => x0 _) ?_
  --> ⊢ es (range nJ ∪ Ico nJ m) x k ≤ ET k
  rw [es_un _ _ (by simp +contextual [disjoint_left])]; sl i _; rw [EL_eq]
  --> i : ℕ;  x✝ : i ∈ range (k + 1)
  --> ⊢ es (range nJ) x i * es (Ico nJ m) x (k - i) ≤ es (range nJ) (fun j => Real.exp (-(rho - dd j) / 2.1)) i * tail ^ (k - i)
  exact mul_le_mul (es_mono _ x0 (fun j h => (if_pos (mr h)).le) _) ((es_mono _ (y := xt) x0 (fun j h => (if_neg (mem_Ico.1 h).1.not_gt).le) _).trans ((es_pow _ xt_nn _).trans
    (pow_le_pow_left₀ (sum_nonneg fun _ _ => xt_nn _) (xt_sum m) _))) (es_nn _ (fun _ _ => x0 _) _) (es_nn _ (fun _ _ => by positivity) _)
lemma fam_bd {up n} (hu : up < 19) (ψ : Fin n → Cfg → ℝ) (s : ∀ a, (Sys up).IsState (ψ a)) (o : ∀ a b, a ≠ b → ∫ x, ψ a x * ψ b x = 0) :
    ∑ a, Real.exp (-(Sys up).energy (ψ a)/2.1) ≤ Real.exp (-Clow/2.1) * (ET up * ET (18-up)) := by
  let V := Pot vL fun y z => 1 / Mf y z
  let K := ∑ A ∈ range 2, kap A
  let t (a) := -(En ck V (ψ a) + K)/2.1
  have A (N) : ∑ a, Real.exp (t a) * ((1 - t a) * (∫ x, apx (ψ a) N x * apx (ψ a) N x) - (En ck V (apx (ψ a) N) + K * ∫ x, apx (ψ a) N x * apx (ψ a) N x)/2.1) ≤
      (1 + ∑ a, ∑ b, |(∫ x, apx (ψ a) N x * apx (ψ b) N x) - de a b|) * (ET up * ET (18-up)) := by
    obtain ⟨m, φ, T, R, on, hT, hR⟩ := onb (b3_sm N)
    --> m : ℕ;  φ : Fin m → Space → ℝ;  T : Fin m → (Fin 3 → Fin (bN N)) → ℝ
    --> R : (Fin 3 → Fin (bN N)) → Fin m → ℝ;  on : ON φ
    --> hT : ∀ (k : Fin m) (x : Space), φ k x = ∑ a, T k a * b3 N a x
    --> hR : ∀ (a : Fin 3 → Fin (bN N)) (x : Space), b3 N a x = ∑ k, R a k * φ k x
    let f (d : ℕ) (a : Fin 3 → Fin (bN N)) := b1 N (Fin.ofNat 3 d) (a (Fin.ofNat 3 d))
    have g : ∀ d < 3, ∀ i, Good d (f d i) := fun d hd i => by
      --> d : ℕ;  hd : d < 3;  i : Fin 3 → Fin (bN N)  ⊢ Good d (f d i)
      have := b1_good N (Fin.ofNat 3 d) (i (Fin.ofNat 3 d)); /-> this : Good (↑(Fin.ofNat 3 d)) (b1 N (Fin.ofNat 3 d) ↑(i (Fin.ofNat 3 d))) -/ rwa [show (Fin.ofNat 3 d).val = d from Nat.mod_eq_of_lt hd] at this
    have c {E k} (c : Cnt (S3 f) (H3 f) E k) := cnt_tr g on (T := T) (by simpa [f, b3] using hT) c
    --> c : ∀ {E : ℝ} {k : ℕ}, Cnt (S3 f) (H3 f) E k → Cnt de (HH φ) E k
    have p (a) : PC up (rot R fun J => ψ a (lat (hs N) J)) := (apx_pc (s a) N).push R
    simp only [apx, St_rot hR, St_inner on]
    --> ⊢ ∑ x, Real.exp (t x) * ((1 - t x) * ∑ I, rot R (fun J => ψ x (lat (hs N) J)) I * rot R (fun J => ψ x (lat (hs N) J)) I - (En ck V (St φ (rot R fun J => ψ x (lat (hs N) J))) + K * ∑ I, rot R (fun J => ψ x (lat (hs N) J)) I * rot R (fun J => ψ x (lat (hs N) J)) I) / 2.1) ≤ (1 + ∑ x, ∑ x_1, |∑ I, rot R (fun J => ψ x (lat (hs N) J)) I * rot R (fun J => ψ x_1 (lat (hs N) J)) I - de x x_1|) * (ET up * ET (18 - up))
    refine le_trans ?_ (peierls hu _ p (HH φ) (fun a b => by simp only [HH, h1, mul_comm]) ET (fun e H => Z_bd e fun j => ?_) t)
    --> ⊢ … ≤ ∑ a, Real.exp (t a) * ((1 - t a) * ∑ I, rot R (fun J => ψ a (lat (hs N) J)) I ^ 2 - (∑ i, Qf univ (L1 i (HH φ)) (rot R fun J => ψ a (lat (hs N) J))) / 2.1)
    · sl a _; simp only [← sq]; /-> a : Fin n;  x✝ : a ∈ univ  ⊢ Real.exp (t a) * ((1 - t a) * ∑ x, rot R (fun J => ψ a (lat (hs N) J)) x ^ 2 - (En ck V (St φ (rot R fun J => ψ a (lat (hs N) J))) + K * ∑ x, rot R (fun J => ψ a (lat (hs N) J)) x ^ 2) / 2.1) ≤ Real.exp (t a) * ((1 - t a) * ∑ x, rot R (fun J => ψ a (lat (hs N) J)) x ^ 2 - …) -/ exact mul_le_mul_of_nonneg_left (sub_le_sub_left (div_le_div_of_nonneg_right (many on (p a)) (by norm_num)) _) (Real.exp_pos _).le
    --> e : Fin m → ℝ;  H : ∀ (E : ℝ) (k : ℕ), Cnt de (HH φ) E k → ∀ (j : Fin m), k ≤ ↑j → E ≤ e j;  j : Fin m
    --> ⊢ (rho - if ↑j < nJ then dd ↑j else 0) ≤ e j ∧ (nJ ≤ ↑j → Real.exp (-e j / 2.1) ≤ xt ↑j)
    · have a := H _ _ (c (cnt1 g j)) j le_rfl
      --> a : (rho - if ↑j < nJ then dd ↑j else 0) ≤ e j
      exact ⟨a, fun l => xt_bd _ _ (by simpa [l.not_gt] using a) (fun b hb => H _ _ (c (cnt2 g b ((Eb_mono hb).trans (by simp [Eb])))) j) fun n hn => H _ _ (c (cnt3 g n hn)) j⟩
  have I (a b) : Tendsto (fun N => ∫ x, apx (ψ a) N x * apx (ψ b) N x) atTop (𝓝 (de a b)) := by
    convert apx_ip (s a) (s b) using 2; unfold de; split_ifs with e
    --> e : a = b  ⊢ 1 = ∫ (x : Fin 18 → Space), ψ a x * ψ b x
    · simp only [e, ← sq, (s b).2.2.2]
    --> e : ¬a = b  ⊢ 0 = ∫ (x : Fin 18 → Space), ψ a x * ψ b x
    · exact (o a b e).symm
  have L := le_of_tendsto_of_tendsto' (tendsto_finset_sum univ fun a _ => (((I a a).const_mul (1 - t a)).sub (((apx_en (s a) ck (Pot_c vL_c wL_c)).add ((I a a).const_mul K)).div_const 2.1)).const_mul (Real.exp (t a)))
    (((tendsto_finset_sum univ fun a _ => tendsto_finset_sum univ fun b _ => ((I a b).sub_const (de a b)).abs).const_add 1).mul_const (ET up * ET (18-up))) A
  --> L : ∑ c, Real.exp (t c) * ((1 - t c) * de c c - (En ck (Pot vL fun y z => 1 / Mf y z) (ψ c) + K * de c c) / 2.1) ≤ (1 + ∑ c, ∑ c_1, |de c c_1 - de c c_1|) * (ET up * ET (18 - up))
  have L : ∑ a, Real.exp (t a) ≤ ET up * ET (18-up) := le_trans (le_of_eq (by sc a _; simp only [de, if_true, t, V]; ring)) (L.trans (by simp))
  refine le_trans ?_ (mul_le_mul_of_nonneg_left L (Real.exp_pos _).le)
  --> ⊢ ∑ a, Real.exp (-(Sys up).energy (ψ a) / 2.1) ≤ Real.exp (-Clow / 2.1) * ∑ a, Real.exp (t a)
  rw [mul_sum]; sl a _; rw [← Real.exp_add, Real.exp_le_exp]; simp only [t, V, K, d21]; /-> a : Fin n;  x✝ : a ∈ univ  ⊢ -(Sys up).energy (ψ a) * (10 / 21) ≤ -Clow * (10 / 21) + -(En ck (Pot vL fun y z => 1 / Mf y z) (ψ a) + ∑ A ∈ range 2, kap A) * (10 / 21) -/ linarith [low_red (s a)]
lemma pf_le {up} (hu : up < 19) : (Sys up).partitionFunction 2.1 ≤ Real.exp (-Clow/2.1) * (ET up * ET (18-up)) :=
  Real.sSup_le (by rintro _ ⟨n, ψ, s, o, rfl⟩; exact fam_bd hu ψ s o) (mul_nonneg (Real.exp_pos _).le (mul_nonneg (ET_nn _) (ET_nn _)))
lemma le_pf {up} (hu : up < 19) {α : Type} (S : Finset α) (ψ : α → Cfg → ℝ) (s : ∀ a ∈ S, (Sys up).IsState (ψ a)) (o : ∀ a ∈ S, ∀ b ∈ S, a ≠ b → ∫ x, ψ a x * ψ b x = 0) :
    ∑ a ∈ S, Real.exp (-(Sys up).energy (ψ a)/2.1) ≤ (Sys up).partitionFunction 2.1 := by
  refine le_csSup ⟨_, by rintro _ ⟨n, ψ, s, o, rfl⟩; exact fam_bd hu ψ s o⟩ ⟨S.card, fun i => ψ (S.equivFin.symm i), fun i => s _ (Subtype.prop _), fun i j n => o _ (Subtype.prop _) _ (Subtype.prop _) (by simpa), ?_⟩
  --> ⊢ … = ∑ a, Real.exp (-(Sys up).energy ((fun i => ψ ↑(S.equivFin.symm i)) a) / 2.1)
  rw [← sum_coe_sort, ← S.equivFin.symm.sum_comp]

end

end
section
open MeasureTheory Finset Filter Topology Numerics
noncomputable section
/-! Slater determinants, and the canonical distribution on them. -/
abbrev Pm := Equiv.Perm (Fin 18)
def Gr (up : ℕ) : Finset Pm := {σ | ∀ i, ((σ i).val < up ↔ i.val < up)}
lemma mem_Gr {up σ} : σ ∈ Gr up ↔ ∀ i, ((σ i).val < up ↔ i.val < up) := by simp only [Gr, mem_filter, mem_univ, true_and]
attribute [irreducible] Gr
def sn (up : ℕ) (σ : Pm) : ℝ := ((Equiv.Perm.sign σ : ℤ) : ℝ) / √(Gr up).card
lemma Gr_pos (up) : (0:ℝ) < (Gr up).card := Nat.cast_pos.2 (card_pos.2 ⟨1, mem_Gr.2 (by simp)⟩)
lemma sn_sq (up σ) : sn up σ * sn up σ = 1 / (Gr up).card := by
  rw [sn, div_mul_div_comm, Real.mul_self_sqrt (Gr_pos up).le]; /-> ⊢ ↑↑(Equiv.Perm.sign σ) * ↑↑(Equiv.Perm.sign σ) / ↑(#(Gr up)) = 1 / ↑(#(Gr up)) -/ rcases Int.units_eq_one_or (Equiv.Perm.sign σ) with h | h <;> simp [h]
lemma sn_swap (up σ) {i j : Fin 18} (n : i ≠ j) : sn up (σ * Equiv.swap i j) = -sn up σ := by simp [sn, n, neg_div]
lemma Gr_swap {up σ} (h : σ ∈ Gr up) (i j : Fin 18) : σ * Equiv.swap i j ∈ Gr up ↔ (i.val < up ↔ j.val < up) := by
  simp only [mem_Gr, Equiv.Perm.mul_apply, mem_Gr.1 h]
  --> ⊢ (∀ (i_1 : Fin 18), ↑((Equiv.swap i j) i_1) < up ↔ ↑i_1 < up) ↔ (↑i < up ↔ ↑j < up)
  refine ⟨fun k => by simpa using k j, fun e k => ?_⟩; rw [Equiv.swap_apply_def]; /-> e : ↑i < up ↔ ↑j < up;  k : Fin 18  ⊢ ↑(if k = i then j else if k = j then i else k) < up ↔ ↑k < up -/ split_ifs <;> subst_vars <;> tauto
lemma perm2 {σ τ : Pm} {i j} (h : ∀ k, k ≠ j → k ≠ i → σ k = τ k) : τ = σ ∨ τ = σ * Equiv.swap i j := by
  obtain ⟨ρ, rfl⟩ : ∃ ρ, τ = σ * ρ := ⟨σ⁻¹ * τ, by simp⟩
  --> ⊢ σ * ρ = σ ∨ σ * ρ = σ * Equiv.swap i j
  have h (k a b) : k = ρ k := σ.injective (h k a b)
  have I := ρ.injective; have a := h (ρ i); have b := h (ρ j)
  --> I : Function.Injective ⇑ρ;  a : ρ i ≠ j → ρ i ≠ i → ρ i = ρ (ρ i)
  --> b : ρ j ≠ j → ρ j ≠ i → ρ j = ρ (ρ j)
  by_cases e : ρ i = i
  --> e : ρ i = i
  · left; /-> ⊢ σ * ρ = σ -/ rw [show ρ = 1 from Equiv.ext fun k => by have := h k; simp only [Equiv.Perm.one_apply]; grind, mul_one]
  --> e : ¬ρ i = i
  · right; congr 1; refine Equiv.ext fun k => ?_; have := h k; rw [Equiv.swap_apply_def]; /-> k : Fin 18;  this : k ≠ j → k ≠ i → k = ρ k  ⊢ ρ k = if k = i then j else if k = j then i else k -/ grind
section
variable {ι : Type} [Fintype ι] [DecidableEq ι] {up : ℕ} {o : Fin 18 → ι}
def Cs (up : ℕ) (o : Fin 18 → ι) (I : Fin 18 → ι) : ℝ := ∑ σ ∈ Gr up, sn up σ * de (o ∘ σ) I
lemma Cs_pc (up) (o : Fin 18 → ι) : PC up (Cs up o) := by
  intro i j n e I; unfold Cs; rw [← sum_neg_distrib]
  --> i j : Fin 18;  n : i ≠ j;  e : ↑i < up ↔ ↑j < up;  I : Fin 18 → ι
  --> ⊢ ∑ σ ∈ Gr up, sn up σ * de (o ∘ ⇑σ) (I ∘ ⇑(Equiv.swap i j)) = ∑ x ∈ Gr up, -(sn up x * de (o ∘ ⇑x) I)
  refine sum_nbij' (· * Equiv.swap i j) (· * Equiv.swap i j) (fun σ h => (Gr_swap h i j).2 e) (fun σ h => (Gr_swap h i j).2 e) (by simp) (by simp) fun σ _ => ?_
  --> σ : Pm;  x✝ : σ ∈ Gr up  ⊢ … = -(sn up (σ * Equiv.swap i j) * de (o ∘ ⇑(σ * Equiv.swap i j)) I)
  simp only [sn_swap _ _ n, neg_mul, neg_neg]; congr 1; unfold de; refine if_congr ?_ rfl rfl
  --> ⊢ o ∘ ⇑σ = I ∘ ⇑(Equiv.swap i j) ↔ o ∘ ⇑(σ * Equiv.swap i j) = I
  constructor <;> intro h <;> ext k <;> simpa using congrFun h (Equiv.swap i j k)
lemma Cs_qf (A) : Qf univ A (Cs up o) = ∑ σ ∈ Gr up, ∑ τ ∈ Gr up, sn up σ * A (o ∘ σ) (o ∘ τ) * sn up τ := by
  refine (Qf_push _ _ (fun (σ : Pm) I => de (o ∘ σ) I) _ _).trans (Qf_cg fun σ _ τ _ => ?_); /-> σ : Pm;  x✝¹ : σ ∈ Gr up;  τ : Pm;  x✝ : τ ∈ Gr up  ⊢ (Bf univ A (fun I => de (o ∘ ⇑σ) I) fun I => de (o ∘ ⇑τ) I) = A (o ∘ ⇑σ) (o ∘ ⇑τ) -/ simp [Bf, de]
variable (h : ∀ i j : Fin 18, (i.val < up ↔ j.val < up) → o i = o j → i = j)
include h
lemma de_ne {σ τ} (a : σ ∈ Gr up) (b : τ ∈ Gr up) {s : Finset (Fin 18)} (z : ∏ k ∈ s, de ((o ∘ σ) k) ((o ∘ τ) k) ≠ 0) (k) (hk : k ∈ s) : σ k = τ k :=
  h _ _ (by rw [mem_Gr.1 a, mem_Gr.1 b]) (by simpa [de] using prod_ne_zero_iff.1 z k hk)
lemma Cs1 (i H) : Qf univ (L1 i H) (Cs up o) = ∑ σ ∈ Gr up, 1 / (Gr up).card * H (o (σ i)) (o (σ i)) := by
  rw [Cs_qf]; sc σ a; rw [sum_eq_single_of_mem σ a, ← sn_sq up σ]
  --> σ : Pm;  a : σ ∈ Gr up
  --> ⊢ sn up σ * L1 i H (o ∘ ⇑σ) (o ∘ ⇑σ) * sn up σ = sn up σ * sn up σ * H (o (σ i)) (o (σ i))
  · simp [L1, de]; /-> ⊢ sn up σ * H (o (σ i)) (o (σ i)) * sn up σ = sn up σ * sn up σ * H (o (σ i)) (o (σ i)) -/ ring
  --> σ : Pm;  a : σ ∈ Gr up  ⊢ ∀ b ∈ Gr up, b ≠ σ → sn up σ * L1 i H (o ∘ ⇑σ) (o ∘ ⇑b) * sn up b = 0
  intro τ b n; by_contra z
  --> τ : Pm;  b : τ ∈ Gr up;  n : τ ≠ σ;  z : ¬sn up σ * L1 i H (o ∘ ⇑σ) (o ∘ ⇑τ) * sn up τ = 0  ⊢ False
  have := de_ne h a b (right_ne_zero_of_mul (right_ne_zero_of_mul (left_ne_zero_of_mul z)))
  --> this : ∀ k ∈ univ.erase i, σ k = τ k
  rcases perm2 (i := i) (j := i) fun k c _ => this k (by simpa) with e | e <;> exact n (by rw [e]; try (ext; simp))
def FX (up : ℕ) (o : Fin 18 → ι) (W : ι → ι → ι → ι → ℝ) (i j : Fin 18) := W (o i) (o i) (o j) (o j) - if (i.val < up ↔ j.val < up) then W (o i) (o j) (o j) (o i) else 0
lemma Cs2 (i j) (n : i ≠ j) (W) : Qf univ (L2 i j W) (Cs up o) = ∑ σ ∈ Gr up, 1 / (Gr up).card * FX up o W (σ i) (σ j) := by
  rw [Cs_qf]; sc σ a
  --> σ : Pm;  a : σ ∈ Gr up
  --> ⊢ ∑ τ ∈ Gr up, sn up σ * L2 i j W (o ∘ ⇑σ) (o ∘ ⇑τ) * sn up τ = 1 / ↑(#(Gr up)) * FX up o W (σ i) (σ j)
  trans ∑ τ ∈ Gr up, ((if τ = σ then 1 / (Gr up).card * W (o (σ i)) (o (σ i)) (o (σ j)) (o (σ j)) else 0) - if τ = σ * Equiv.swap i j then 1 / (Gr up).card * W (o (σ i)) (o (σ j)) (o (σ j)) (o (σ i)) else 0)
  --> ⊢ … = ∑ τ ∈ Gr up, ((if τ = σ then 1 / ↑(#(Gr up)) * W (o (σ i)) (o (σ i)) (o (σ j)) (o (σ j)) else 0) - if τ = σ * Equiv.swap i j then 1 / ↑(#(Gr up)) * W (o (σ i)) (o (σ j)) (o (σ j)) (o (σ i)) else 0)
  · sc τ b; rw [← sn_sq up σ]; split_ifs with c d d
    --> τ : Pm;  b : τ ∈ Gr up;  c : τ = σ;  d : τ = σ * Equiv.swap i j
    --> ⊢ … = sn up σ * sn up σ * … - sn up σ * sn up σ * …
    · subst c; /-> a : τ ∈ Gr up;  d : τ = τ * Equiv.swap i j  ⊢ sn up τ * L2 i j W (o ∘ ⇑τ) (o ∘ ⇑τ) * sn up τ = sn up τ * sn up τ * W (o (τ i)) (o (τ i)) (o (τ j)) (o (τ j)) - sn up τ * sn up τ * W (o (τ i)) (o (τ j)) (o (τ j)) (o (τ i)) -/ simp [n] at d
    --> τ : Pm;  b : τ ∈ Gr up;  c : τ = σ;  d : ¬τ = σ * Equiv.swap i j  ⊢ … = sn up σ * sn up σ * … - 0
    · simp [c, L2, de]; /-> ⊢ sn up σ * … * sn up σ = sn up σ * sn up σ * W (o (σ i)) (o (σ i)) (o (σ j)) (o (σ j)) -/ ring
    --> τ : Pm;  b : τ ∈ Gr up;  c : ¬τ = σ;  d : τ = σ * Equiv.swap i j  ⊢ … = 0 - sn up σ * sn up σ * …
    · rw [d, sn_swap _ _ n, L2, prod_eq_one]; simp; /-> ⊢ sn up σ * … * sn up σ = sn up σ * sn up σ * W (o (σ i)) (o (σ j)) (o (σ j)) (o (σ i)) -/ ring
      --> ⊢ ∀ x ∈ (univ.erase i).erase j, de ((o ∘ ⇑σ) x) ((o ∘ ⇑(σ * Equiv.swap i j)) x) = 1
      intro k hk; simp at hk; /-> k : Fin 18;  hk : ¬k = j ∧ ¬k = i  ⊢ de ((o ∘ ⇑σ) k) ((o ∘ ⇑(σ * Equiv.swap i j)) k) = 1 -/ simp [de, Equiv.swap_apply_of_ne_of_ne hk.2 hk.1]
    --> τ : Pm;  b : τ ∈ Gr up;  c : ¬τ = σ;  d : ¬τ = σ * Equiv.swap i j
    --> ⊢ sn up σ * L2 i j W (o ∘ ⇑σ) (o ∘ ⇑τ) * sn up τ = 0 - 0
    · rw [sub_zero]; by_contra z
      --> z : ¬sn up σ * L2 i j W (o ∘ ⇑σ) (o ∘ ⇑τ) * sn up τ = 0  ⊢ False
      have := de_ne h a b (right_ne_zero_of_mul (right_ne_zero_of_mul (left_ne_zero_of_mul z)))
      --> this : ∀ k ∈ (univ.erase i).erase j, σ k = τ k
      exact (perm2 fun k p q => this k (by simp [p, q])).elim c d
  --> ⊢ ∑ τ ∈ Gr up, ((if τ = σ then 1 / ↑(#(Gr up)) * W (o (σ i)) (o (σ i)) (o (σ j)) (o (σ j)) else 0) - if τ = σ * Equiv.swap i j then 1 / ↑(#(Gr up)) * W (o (σ i)) (o (σ j)) (o (σ j)) (o (σ i)) else 0) = …
  simp only [sum_sub_distrib, sum_ite_eq', a, if_true, Gr_swap a, FX, mem_Gr.1 a, mul_sub, mul_ite, mul_zero]
lemma Cs0 : ∑ I, Cs up o I * Cs up o I = 1 := by
  have := (L1_diag 0 (fun _ => 1) (Cs up o)).symm.trans (Cs1 h 0 _)
  --> this : ∑ I, Cs up o I ^ 2 * 1 = ∑ σ ∈ Gr up, 1 / ↑(#(Gr up)) * (1 * de (o (σ 0)) (o (σ 0)))
  simpa [de, sq, (Gr_pos up).ne'] using this
lemma Cs_en (H W) (s : ∀ a b c d, W a b c d = W c d a b) : ∑ i, (Qf univ (L1 i H) (Cs up o) + ∑ j ∈ Iio i, Qf univ (L2 i j W) (Cs up o)) = ∑ i, H (o i) (o i) + (∑ i, ∑ j, FX up o W i j)/2 := by
  rw [sum_add_distrib, sum_congr rfl fun i _ => sum_congr rfl fun j (hj : j ∈ Iio i) => Cs2 h i j (mem_Iio.1 hj).ne' W]
  --> ⊢ ∑ x, Qf univ (L1 x H) (Cs up o) + ∑ i, ∑ j < i, ∑ σ ∈ Gr up, 1 / ↑(#(Gr up)) * FX up o W (σ i) (σ j) = …
  have P (σ : Pm) : ∑ i, ∑ j ∈ Iio i, FX up o W (σ i) (σ j) = (∑ i, ∑ j, FX up o W i j)/2 := by
    have p := pairs fun i j => FX up o W (σ i) (σ j)
    --> p : ∑ i, ∑ j < i, (FX up o W (σ i) (σ j) + FX up o W (σ j) (σ i)) + ∑ i, FX up o W (σ i) (σ i) = ∑ i, ∑ j, FX up o W (σ i) (σ j)
    have a (i j) : FX up o W i j + FX up o W j i = 2 * FX up o W i j := by simp only [FX, s (o j), @Iff.comm (j.val < up)]; /-> ⊢ (W (o i) (o i) (o j) (o j) - if ↑i < up ↔ ↑j < up then W (o i) (o j) (o j) (o i) else 0) + (W (o i) (o i) (o j) (o j) - if ↑i < up ↔ ↑j < up then W (o i) (o j) (o j) (o i) else 0) = 2 * (W (o i) (o i) (o j) (o j) - if ↑i < up ↔ ↑j < up then W (o i) (o j) (o j) (o i) else 0) -/ ring
    have b (i) : FX up o W i i = 0 := by simp [FX]
    simp only [a, b, ← mul_sum, sum_const_zero, Equiv.sum_comp σ, Equiv.sum_comp σ fun i => ∑ j, FX up o W i j] at p; /-> p : 2 * ∑ i, ∑ i_1 < i, FX up o W (σ i) (σ i_1) + 0 = ∑ i, ∑ j, FX up o W i j -/ linarith
  simp only [Cs1 h, sum_comm (t := Gr up), ← mul_sum, P, fun σ : Pm => Equiv.sum_comp σ fun i => H (o i) (o i)]
  --> ⊢ 1 / ↑(#(Gr up)) * ∑ x ∈ Gr up, ∑ i, H (o i) (o i) + 1 / ↑(#(Gr up)) * ∑ x ∈ Gr up, (∑ i, ∑ j, FX up o W i j) / 2 = …
  simp [(Gr_pos up).ne']
end
lemma St_state {ι : Type} [Fintype ι] [DecidableEq ι] {φ : ι → Space → ℝ} (h : ON φ) (r : ∀ a y, φ a y ≠ 0 → y ∈ region) {up C} (p : PC up C) (n : ∑ I, C I * C I = 1) : (Sys up).IsState (St φ C) := by
  refine ⟨(St_sm h.s C).s, (St_sm h.s C).k, ⟨fun i j a b x => p.push φ i j a b x, fun x z i => ?_⟩, by simp only [sq, St_inner h, n]⟩
  --> x : Fin 18 → Space;  z : St φ C x ≠ 0;  i : Fin 18  ⊢ x i ∈ region
  obtain ⟨I, _, z⟩ := exists_ne_zero_of_sum_ne_zero z
  --> I : Fin 18 → ι;  left✝ : I ∈ univ;  z : C I * ∏ i, φ (I i) (x i) ≠ 0
  exact r _ _ (prod_ne_zero_iff.1 (right_ne_zero_of_mul z) i (mem_univ _))
lemma I2_sym {w : Space → Space → ℝ} (s : ∀ y z, w y z = w z y) (f g) : I2 w f g = I2 w g f :=
  (integral_prod_swap _).symm.trans (by congr 1; ext p; /-> p : Space × Space  ⊢ w p.swap.1 p.swap.2 * (f p.swap.1 * g p.swap.2) = w p.1 p.2 * (g p.1 * f p.2) -/ simp [s p.2, mul_comm])
def PS := (range n2).powersetCard 18
def ev (g : Finset ℕ → ℝ) := ∑ S ∈ PS, (∏ a ∈ S, xw a) / Pre n2 18 * g S
lemma Pre_eq (j k) : Pre j k = es (range j) xw k := es_rec Pre _ (fun j k => by rw [Pre]) j k
lemma es_er {U : Finset ℕ} {a} (h : a ∈ U) (x k) : es U x (k+1) = es (U.erase a) x (k+1) + x a * es (U.erase a) x k := by rw [← es_ins (by simp), insert_erase h]
lemma ev_sub {U} (h : U ⊆ range n2) : es U xw 18 / Pre n2 18 = ev fun S => if S ⊆ U then 1 else 0 := by
  simp only [ev, mul_boole, ← sum_filter, es, sum_div]; refine sum_congr ?_ fun _ _ => rfl
  --> ⊢ powersetCard 18 U = {a ∈ PS | a ⊆ U}
  ext S; simp only [PS, mem_filter, mem_powersetCard]; /-> S : Finset ℕ  ⊢ S ⊆ U ∧ #S = 18 ↔ (S ⊆ range n2 ∧ #S = 18) ∧ S ⊆ U -/ exact ⟨fun k => ⟨⟨k.1.trans h, k.2⟩, k.1⟩, fun k => ⟨k.2, k.1.2⟩⟩
lemma PS_sub {S} (h : S ∈ PS) : S ⊆ range n2 := (mem_powersetCard.1 h).1
lemma pr_eq {a} (h : a < n2) : pr a = xw a * es ((range n2).erase a) xw 17 / Pre n2 18 := by
  have : (range n2).erase a = range a ∪ (range (n2-1-a)).image (n2-1-·) := by
    ext b; simp; constructor
    --> b : ℕ  ⊢ ¬b = a ∧ b < n2 → b < a ∨ ∃ a_2 < n2 - 1 - a, n2 - 1 - a_2 = b
    · intro k; by_cases c : b < a; exact .inl c; /-> k : ¬b = a ∧ b < n2;  c : ¬b < a  ⊢ b < a ∨ ∃ a_1 < n2 - 1 - a, n2 - 1 - a_1 = b -/ exact .inr ⟨n2-1-b, by omega⟩
    --> b : ℕ  ⊢ (b < a ∨ ∃ a_1 < n2 - 1 - a, n2 - 1 - a_1 = b) → ¬b = a ∧ b < n2
    · rintro (c | ⟨c, d⟩) <;> omega
  rw [pr, this, es_un _ _ (by simp [disjoint_left]; omega)]; congr 2; sc k _
  --> k : ℕ;  x✝ : k ∈ range (17 + 1)
  --> ⊢ Pre a k * Suf (n2 - 1 - a) (17 - k) = es (range a) xw k * es (image (fun x => n2 - 1 - x) (range (n2 - 1 - a))) xw (17 - k)
  rw [Pre_eq, es_img _ _ (by intro i; simp; omega), es_rec Suf (fun j => xw (n2-1-j)) fun j k => by rw [Suf]]
lemma ev1 {a} (h : a < n2) : ev (fun S => if a ∈ S then 1 else 0) = pr a := by
  trans es (range n2) xw 18 / Pre n2 18 - es ((range n2).erase a) xw 18 / Pre n2 18
  --> ⊢ … = es (range n2) xw 18 / Pre n2 18 - es ((range n2).erase a) xw 18 / Pre n2 18
  · rw [ev_sub subset_rfl, ev_sub (erase_subset _ _)]; unfold ev; rw [← sum_sub_distrib]; sc S k; /-> S : Finset ℕ;  k : S ∈ PS  ⊢ (∏ a ∈ S, xw a) / Pre n2 18 * (fun S => if a ∈ S then 1 else 0) S = (∏ a ∈ S, xw a) / Pre n2 18 * (fun S => if S ⊆ range n2 then 1 else 0) S - (∏ a ∈ S, xw a) / Pre n2 18 * (fun S => if S ⊆ (range n2).erase a then 1 else 0) S -/ by_cases c : a ∈ S <;> simp [subset_erase, PS_sub k, c]
  --> ⊢ es (range n2) xw 18 / Pre n2 18 - es ((range n2).erase a) xw 18 / Pre n2 18 = pr a
  rw [pr_eq h, es_er (rm h)]; /-> ⊢ (es ((range n2).erase a) xw (17 + 1) + xw a * es ((range n2).erase a) xw 17) / Pre n2 18 - … = xw a * es ((range n2).erase a) xw 17 / Pre n2 18 -/ ring
lemma ev_sum (t : Finset ℕ) (c : ℕ → ℝ) (g : ℕ → Finset ℕ → ℝ) : ev (fun S => ∑ a ∈ t, c a * g a S) = ∑ a ∈ t, c a * ev (g a) := sw _ _ _ _ _
lemma ev_in (g : ℕ → Finset ℕ → ℝ) : ev (fun S => ∑ a ∈ S, g a S) = ∑ a ∈ range n2, ev fun S => g a S * if a ∈ S then 1 else 0 := by
  unfold ev; rw [sum_comm]; sc S h; rw [← mul_sum]; /-> S : Finset ℕ;  h : S ∈ PS  ⊢ (∏ a ∈ S, xw a) / Pre n2 18 * (fun S => ∑ a ∈ S, g a S) S = (∏ a ∈ S, xw a) / Pre n2 18 * ∑ i ∈ range n2, (fun S => g i S * if i ∈ S then 1 else 0) S -/ simp only [mul_boole, sum_ite_mem, inter_eq_right.2 (PS_sub h)]
lemma ev_mul (c g) : ev (fun S => c * g S) = c * ev g := by simp only [ev, mul_sum]; /-> ⊢ ∑ x ∈ PS, (∏ a ∈ x, xw a) / Pre n2 18 * (c * g x) = ∑ i ∈ PS, c * ((∏ a ∈ i, xw a) / Pre n2 18 * g i) -/ sr
lemma ev_one (g : ℕ → ℝ) : ev (fun S => ∑ a ∈ S, g a) = ∑ a ∈ range n2, pr a * g a := by rw [ev_in]; sc a h; /-> a : ℕ;  h : a ∈ range n2  ⊢ (ev fun S => g a * if a ∈ S then 1 else 0) = pr a * g a -/ rw [ev_mul, ev1 (mr h), mul_comm]
variable [Fa]
lemma ev2 {a b} (ha : a < n2) (hb : b < n2) (n : a ≠ b) : ev (fun S => (if a ∈ S then 1 else 0) * if b ∈ S then 1 else 0) ≤ Numerics.wp (a % nO) (b % nO) := by
  obtain ⟨x, l⟩ := (F_pp a ha b hb).resolve_left n
  --> x : xw a ≠ xw b;  l : (xw a * pr b - xw b * pr a) / (xw a - xw b) ≤ wp (a % nO) (b % nO)
  refine le_trans (le_of_eq ?_) l
  --> ⊢ (ev fun S => (if a ∈ S then 1 else 0) * if b ∈ S then 1 else 0) = (xw a * pr b - xw b * pr a) / (xw a - xw b)
  trans es (range n2) xw 18 / Pre n2 18 - es ((range n2).erase a) xw 18 / Pre n2 18 - es ((range n2).erase b) xw 18 / Pre n2 18 + es (((range n2).erase a).erase b) xw 18 / Pre n2 18
  --> ⊢ … = es (range n2) xw 18 / Pre n2 18 - es ((range n2).erase a) xw 18 / Pre n2 18 - es ((range n2).erase b) xw 18 / Pre n2 18 + es (((range n2).erase a).erase b) xw 18 / Pre n2 18
  · rw [ev_sub subset_rfl, ev_sub (erase_subset _ _), ev_sub (erase_subset _ _), ev_sub ((erase_subset _ _).trans (erase_subset _ _))]
    --> ⊢ … = (((ev fun S => if S ⊆ range n2 then 1 else 0) - ev fun S => if S ⊆ (range n2).erase a then 1 else 0) - ev fun S => if S ⊆ (range n2).erase b then 1 else 0) + ev fun S => if S ⊆ ((range n2).erase a).erase b then 1 else 0
    unfold ev; simp only [← sum_sub_distrib, ← sum_add_distrib]; sc S k; /-> S : Finset ℕ;  k : S ∈ PS  ⊢ (∏ a ∈ S, xw a) / Pre n2 18 * ((if a ∈ S then 1 else 0) * if b ∈ S then 1 else 0) = ((((∏ a ∈ S, xw a) / Pre n2 18 * if S ⊆ range n2 then 1 else 0) - (∏ a ∈ S, xw a) / Pre n2 18 * …) - (∏ a ∈ S, xw a) / Pre n2 18 * …) + (∏ a ∈ S, xw a) / Pre n2 18 * … -/ by_cases c : a ∈ S <;> by_cases d : b ∈ S <;> simp [subset_erase, PS_sub k, c, d]
  --> ⊢ es (range n2) xw 18 / Pre n2 18 - es ((range n2).erase a) xw 18 / Pre n2 18 - es ((range n2).erase b) xw 18 / Pre n2 18 + es (((range n2).erase a).erase b) xw 18 / Pre n2 18 = …
  have A := es_er (mem_erase.2 ⟨n.symm, rm hb⟩) xw; have B := es_er (mem_erase.2 ⟨n, rm ha⟩) xw
  --> A : ∀ (k : ℕ), es ((range n2).erase a) xw (k + 1) = es (((range n2).erase a).erase b) xw (k + 1) + xw b * es (((range n2).erase a).erase b) xw k
  --> B : ∀ (k : ℕ), es ((range n2).erase b) xw (k + 1) = es (((range n2).erase b).erase a) xw (k + 1) + xw a * es (((range n2).erase b).erase a) xw k
  rw [erase_right_comm] at B
  --> B : ∀ (k : ℕ), es ((range n2).erase b) xw (k + 1) = es (((range n2).erase a).erase b) xw (k + 1) + xw a * es (((range n2).erase a).erase b) xw k
  rw [eq_div_iff (sub_ne_zero.2 x), pr_eq ha, pr_eq hb, es_er (rm ha), A 17, A 16, B 17, B 16]; ring
lemma nO_pos : 0 < nO := Nat.pos_of_ne_zero fun h => by simpa [Pre_eq, n2, h] using F_xw.1
def JJ (w : Space → Space → ℝ) (φ : ℕ → Space → ℝ) (a b : ℕ) := W4 w φ a a b b
def XK (w : Space → Space → ℝ) (φ : ℕ → Space → ℝ) (a b : ℕ) := W4 w φ a b a b
def FS (w : Space → Space → ℝ) (φ : ℕ → Space → ℝ) (a b : ℕ) := JJ w φ (a % nO) (b % nO) - if (a < nO ↔ b < nO) then XK w φ (a % nO) (b % nO) else 0
def upS (S : Finset ℕ) := (S.filter (· < nO)).card
lemma slater {φ : ℕ → Space → ℝ} (h : ON fun a : Fin nO => φ a) (r : ∀ a y, φ a y ≠ 0 → y ∈ region) (c) {v w} (hv : Continuous v) (hw : C2 w) (s : ∀ y z, w y z = w z y) (S) (hS : S ∈ PS) :
    ∃ C, (Sys (upS S)).IsState (St (fun a : Fin nO => φ a) C) ∧ (∀ I, C I ≠ 0 → S = univ.image fun i : Fin 18 => if i.val < upS S then (I i).val else nO + I i) ∧
    En c (Pot v w) (St (fun a : Fin nO => φ a) C) = ∑ a ∈ S, h1 c v (φ (a % nO)) (φ (a % nO)) + (∑ a ∈ S, ∑ b ∈ S, FS w φ a b)/2 := by
  obtain ⟨e, im⟩ : ∃ e : Fin 18 ↪o ℕ, univ.image e = S := ⟨S.orderEmbOfFin (mem_powersetCard.1 hS).2, by simp⟩
  have sp (i : Fin 18) : i.val < upS S ↔ e i < nO := by
    rw [upS, ← im, filter_image, card_image_of_injective _ e.injective]
    --> ⊢ ↑i < #{a | e a < nO} ↔ e i < nO
    exact Tuple.lt_card_lt_iff_apply_lt_of_monotone e.monotone
  let o (i) : Fin nO := ⟨e i % nO, Nat.mod_lt _ nO_pos⟩
  have T (i) : e i = if i.val < upS S then (o i).val else nO + o i := by
    have : e i < nO + nO := mr (PS_sub hS (im ▸ mem_image_of_mem e (mem_univ i)))
    simp only [sp, o]; split_ifs with c; rw [Nat.mod_eq_of_lt c]; rw [Nat.mod_eq_sub_mod (by omega), Nat.mod_eq_of_lt (by omega)]; /-> c : ¬e i < nO  ⊢ e i = nO + (e i - nO) -/ omega
  have inj (i j : Fin 18) (a : i.val < upS S ↔ j.val < upS S) (b : o i = o j) : i = j := e.injective (by rw [T i, T j, b]; /-> i j : Fin 18;  a : ↑i < upS S ↔ ↑j < upS S;  b : o i = o j  ⊢ (if ↑i < upS S then ↑(o j) else nO + ↑(o j)) = if ↑j < upS S then ↑(o j) else nO + ↑(o j) -/ simp only [a])
  refine ⟨Cs (upS S) o, St_state h (fun a => r a) (Cs_pc _ _) (Cs0 inj), fun I z => ?_, ?_⟩
  --> I : Fin 18 → Fin nO;  z : Cs (upS S) o I ≠ 0
  --> ⊢ S = image (fun i => if ↑i < upS S then ↑(I i) else nO + ↑(I i)) univ
  · obtain ⟨σ, m, z⟩ := exists_ne_zero_of_sum_ne_zero z
    --> σ : Pm;  m : σ ∈ Gr (upS S);  z : sn (upS S) σ * de (o ∘ ⇑σ) I ≠ 0
    obtain rfl : o ∘ σ = I := by by_contra c; /-> c : ¬o ∘ ⇑σ = I  ⊢ False -/ simp [de, c] at z
    --> ⊢ S = image (fun i => if ↑i < upS S then ↑((o ∘ ⇑σ) i) else nO + ↑((o ∘ ⇑σ) i)) univ
    trans (univ.image σ).image e; /-> ⊢ S = image (⇑e) (image (⇑σ) univ) -/ rw [image_univ_equiv, im]
    --> ⊢ image (⇑e) (image (⇑σ) univ) = image (fun i => if ↑i < upS S then ↑((o ∘ ⇑σ) i) else nO + ↑((o ∘ ⇑σ) i)) univ
    rw [image_image]; congr 1; ext i; simp only [Function.comp]; rw [T]; /-> i : Fin 18  ⊢ (if ↑(σ i) < upS S then ↑(o (σ i)) else nO + ↑(o (σ i))) = if ↑i < upS S then ↑(o (σ i)) else nO + ↑(o (σ i)) -/ simp only [mem_Gr.1 m]
  --> ⊢ En c (Pot v w) (St (fun a => φ ↑a) (Cs (upS S) o)) = …
  have Q (g : ℕ → ℝ) : ∑ a ∈ S, g a = ∑ i, g (e i) := by rw [← im, sum_image e.injective.injOn]
  rw [St_mod h _ c hv hw, Cs_en inj _ (W4 w _) fun _ _ _ _ => I2_sym s _ _]; /-> ⊢ ∑ i, h1 c v (φ ↑(o i)) (φ ↑(o i)) + (∑ i, ∑ j, FX (upS S) o (W4 w fun a => φ ↑a) i j) / 2 = … -/ simp only [Q, FX, FS, sp, JJ, XK, W4, o, mul_comm]
omit [Fa] in
lemma sum_n2 (g : ℕ → ℝ) : ∑ a ∈ range n2, g a = ∑ a ∈ range nO, (g a + g (nO+a)) := by rw [n2, sum_range_add, sum_add_distrib]
def Ent := ∑ a ∈ range n2, pr a * Real.log (xw a) - Real.log (Pre n2 18)
lemma gibbs {φ : ℕ → Space → ℝ} (sm : ∀ a, Sm (φ a)) (h : ON fun a : Fin nO => φ a) (r : ∀ a y, φ a y ≠ 0 → y ∈ region) (c) {v w} (hv : Continuous v) (hw : C2 w) (s : ∀ y z, w y z = w z y) (w0 : ∀ y z, 0 ≤ w y z)
    (red : ∀ up ψ, (Sys up).IsState ψ → (Sys up).energy ψ ≤ En c (Pot v w) ψ + Enn)
    (pf : ∀ up < 19, ∀ (S : Finset (Finset ℕ)) (ψ : Finset ℕ → Cfg → ℝ), (∀ a ∈ S, (Sys up).IsState (ψ a)) → (∀ a ∈ S, ∀ b ∈ S, a ≠ b → ∫ x, ψ a x * ψ b x = 0) →
      ∑ a ∈ S, Real.exp (-(Sys up).energy (ψ a)/2.1) ≤ (Sys up).partitionFunction 2.1) :
    Real.exp (-(∑ a ∈ range nO, wq 0 a * h1 c v (φ a) (φ a) + ∑ a ∈ range nO, ∑ b ∈ range nO, Numerics.wp a b * (2 * JJ w φ a b - XK w φ a b) + Enn + 2.1 * Ent)/2.1) ≤ ∑ up ∈ range 19, (Sys up).partitionFunction 2.1 := by
  choose! C st su en using slater h r c hv hw s
  --> C : Finset ℕ → (Fin 18 → Fin nO) → ℝ;  st : ∀ S ∈ PS, (Sys (upS S)).IsState (St (fun a => φ ↑a) (C S))
  --> su : ∀ S ∈ PS, ∀ (I : Fin 18 → Fin nO), C S I ≠ 0 → S = image (fun i => if ↑i < upS S then ↑(I i) else nO + ↑(I i)) univ
  --> en : ∀ S ∈ PS, En c (Pot v w) (St (fun a => φ ↑a) (C S)) = ∑ a ∈ S, h1 c v (φ (a % nO)) (φ (a % nO)) + (∑ a ∈ S, ∑ b ∈ S, FS w φ a b) / 2
  let E (S) := ∑ a ∈ S, h1 c v (φ (a % nO)) (φ (a % nO)) + (∑ a ∈ S, ∑ b ∈ S, FS w φ a b)/2
  have A : ∑ S ∈ PS, Real.exp (-(E S + Enn)/2.1) ≤ ∑ up ∈ range 19, (Sys up).partitionFunction 2.1 := by
    rw [← sum_fiberwise_of_maps_to (g := upS) (t := range 19) fun S k => rm ((card_filter_le _ _).trans_lt (by rw [(mem_powersetCard.1 k).2]; /-> S : Finset ℕ;  k : S ∈ PS  ⊢ 18 < 19 -/ omega))]
    --> ⊢ ∑ j ∈ range 19, ∑ i ∈ PS with upS i = j, Real.exp (-(E i + Enn) / 2.1) ≤ …
    sl up hu; refine le_trans ?_ (pf up (mr hu) (PS.filter (upS · = up)) (fun S => St (fun a : Fin nO => φ a) (C S)) (fun S k => ?_) fun S k T l n => ?_)
    --> up : ℕ;  hu : up ∈ range 19
    --> ⊢ ∑ i ∈ PS with upS i = up, Real.exp (-(E i + Enn) / 2.1) ≤ ∑ a ∈ PS with upS a = up, Real.exp (-(Sys up).energy (St (fun a => φ ↑a) (C a)) / 2.1)
    · sl S k; rw [mem_filter] at k; obtain ⟨k, rfl⟩ := k; refine Real.exp_le_exp.2 ?_; have := red _ _ (st S k); rw [en S k] at this; simp only [E, d21]; /-> S : Finset ℕ;  k : S ∈ PS;  hu : upS S ∈ range 19;  this : (Sys (upS S)).energy (St (fun a => φ ↑a) (C S)) ≤ ∑ a ∈ S, h1 c v (φ (a % nO)) (φ (a % nO)) + (∑ a ∈ S, ∑ b ∈ S, FS w φ a b) / 2 + Enn  ⊢ -(∑ a ∈ S, h1 c v (φ (a % nO)) (φ (a % nO)) + (∑ a ∈ S, ∑ b ∈ S, FS w φ a b) / 2 + Enn) * (10 / 21) ≤ -(Sys (upS S)).energy (St (fun a => φ ↑a) (C S)) * (10 / 21) -/ linarith
    --> up : ℕ;  hu : up ∈ range 19;  S : Finset ℕ;  k : S ∈ {x ∈ PS | upS x = up}
    --> ⊢ (Sys up).IsState (St (fun a => φ ↑a) (C S))
    · rw [mem_filter] at k; obtain ⟨k, rfl⟩ := k; /-> k : S ∈ PS;  hu : upS S ∈ range 19  ⊢ (Sys (upS S)).IsState (St (fun a => φ ↑a) (C S)) -/ exact st S k
    --> up : ℕ;  hu : up ∈ range 19;  S : Finset ℕ;  k : S ∈ {x ∈ PS | upS x = up};  T : Finset ℕ
    --> l : T ∈ {x ∈ PS | upS x = up};  n : S ≠ T
    --> ⊢ ∫ (x : Cfg), St (fun a => φ ↑a) (C S) x * St (fun a => φ ↑a) (C T) x = 0
    · rw [mem_filter] at k l; rw [St_inner h]; refine sum_eq_zero fun I _ => ?_; by_contra z
      --> k : S ∈ PS ∧ upS S = up;  l : T ∈ PS ∧ upS T = up;  I : Fin 18 → Fin nO;  x✝ : I ∈ univ
      --> z : ¬C S I * C T I = 0  ⊢ False
      have a := su S k.1 I (left_ne_zero_of_mul z); have b := su T l.1 I (right_ne_zero_of_mul z)
      --> a : S = image (fun i => if ↑i < upS S then ↑(I i) else nO + ↑(I i)) univ
      --> b : T = image (fun i => if ↑i < upS T then ↑(I i) else nO + ↑(I i)) univ
      rw [k.2] at a; rw [l.2] at b; /-> a : S = image (fun i => if ↑i < up then ↑(I i) else nO + ↑(I i)) univ;  b : T = image (fun i => if ↑i < up then ↑(I i) else nO + ↑(I i)) univ -/ exact n (a.trans b.symm)
  have W (a b c d) := I2_hi hw ((sm a).mul (sm b)) ((sm c).mul (sm d))
  --> W : ∀ (a b c d : ℕ), HI (fun p => w p.1 p.2 * (φ a p.1 * φ b p.1 * (φ c p.2 * φ d p.2))) (I2 w (fun x => φ a x * φ b x) fun x => φ c x * φ d x)
  have F0 (a b) : 0 ≤ FS w φ a b := by
    unfold FS; generalize a % nO = p; generalize b % nO = q; split_ifs
    --> p q : ℕ;  h✝ : a < nO ↔ b < nO  ⊢ 0 ≤ JJ w φ p q - XK w φ p q
    · have := (((W p p q q).add (W q q p p)).sub ((W p q p q).mul 2)).nn fun t => (mul_nonneg (w0 t.1 t.2) (sq_nonneg (φ p t.1 * φ q t.2 - φ q t.1 * φ p t.2))).trans_eq (by ring)
      --> this : 0 ≤ ((I2 w (fun x => φ p x * φ p x) fun x => φ q x * φ q x) + I2 w (fun x => φ q x * φ q x) fun x => φ p x * φ p x) - 2 * I2 w (fun x => φ p x * φ q x) fun x => φ p x * φ q x
      rw [I2_sym s fun y => φ q y * φ q y] at this; simp only [JJ, XK, W4]; /-> this : 0 ≤ (… + I2 w (fun x => φ p x * φ p x) fun y => φ q y * φ q y) - …  ⊢ 0 ≤ (I2 w (fun y => φ p y * φ p y) fun y => φ q y * φ q y) - I2 w (fun y => φ p y * φ q y) fun y => φ p y * φ q y -/ linarith
    --> p q : ℕ;  h✝ : ¬(a < nO ↔ b < nO)  ⊢ 0 ≤ JJ w φ p q - 0
    · rw [sub_zero]; /-> ⊢ 0 ≤ JJ w φ p q -/ exact (W p p q q).nn fun t => mul_nonneg (w0 _ _) (mul_nonneg (mul_self_nonneg _) (mul_self_nonneg _))
  have B : ev (fun S => ∑ a ∈ S, ∑ b ∈ S, FS w φ a b) ≤ 2 * ∑ a ∈ range nO, ∑ b ∈ range nO, Numerics.wp a b * (2 * JJ w φ a b - XK w φ a b) := by
    trans ∑ a ∈ range n2, ∑ b ∈ range n2, FS w φ a b * Numerics.wp (a % nO) (b % nO)
    --> ⊢ (ev fun S => ∑ a ∈ S, ∑ b ∈ S, FS w φ a b) ≤ ∑ a ∈ range n2, ∑ b ∈ range n2, FS w φ a b * wp (a % nO) (b % nO)
    · rw [ev_in]; sl a ha; simp only [sum_mul]; rw [ev_in]; sl b hb; simp only [mul_assoc]; rw [ev_mul]
      --> a : ℕ;  ha : a ∈ range n2;  b : ℕ;  hb : b ∈ range n2
      --> ⊢ (FS w φ a b * ev fun S => (if a ∈ S then 1 else 0) * if b ∈ S then 1 else 0) ≤ FS w φ a b * wp (a % nO) (b % nO)
      by_cases e : a = b; simp [e, FS, JJ, XK]; /-> e : ¬a = b -/ exact mul_le_mul_of_nonneg_left (ev2 (mr ha) (mr hb) e) (F0 a b)
    --> ⊢ ∑ a ∈ range n2, ∑ b ∈ range n2, FS w φ a b * wp (a % nO) (b % nO) ≤ …
    simp only [sum_n2, ← sum_add_distrib, mul_sum]; sl a ha; sl b hb; simp [FS, mr ha, mr hb, Nat.mod_eq_of_lt]; /-> a : ℕ;  ha : a ∈ range nO;  b : ℕ;  hb : b ∈ range nO  ⊢ (JJ w φ a b - XK w φ a b) * wp a b + JJ w φ a b * wp a b + (JJ w φ a b * wp a b + (JJ w φ a b - XK w φ a b) * wp a b) ≤ 2 * (wp a b * (2 * JJ w φ a b - XK w φ a b)) -/ linarith
  have D : ev (fun S => ∑ a ∈ S, h1 c v (φ (a % nO)) (φ (a % nO))) = ∑ a ∈ range nO, wq 0 a * h1 c v (φ a) (φ a) := by
    rw [ev_one, sum_n2]; sc a ha; /-> a : ℕ;  ha : a ∈ range nO  ⊢ pr a * h1 c v (φ (a % nO)) (φ (a % nO)) + pr (nO + a) * h1 c v (φ ((nO + a) % nO)) (φ ((nO + a) % nO)) = wq 0 a * h1 c v (φ a) (φ a) -/ simp [wq, Nat.mod_eq_of_lt (mr ha), add_mul]
  have x0 {S} (k : S ∈ PS) (a) (ha : a ∈ S) := F_xw.2 a (mr (PS_sub k ha))
  --> x0 : ∀ {S : Finset ℕ}, S ∈ PS → ∀ a ∈ S, 0 < xw a
  have p0 {S} (k : S ∈ PS) := div_pos (prod_pos (x0 k)) F_xw.1
  --> p0 : ∀ {S : Finset ℕ}, S ∈ PS → 0 < (∏ i ∈ S, xw i) / Pre n2 18
  have one : ∑ S ∈ PS, (∏ a ∈ S, xw a) / Pre n2 18 = 1 := by rw [← sum_div, div_eq_one_iff_eq F_xw.1.ne', Pre_eq]; /-> ⊢ ∑ i ∈ PS, ∏ a ∈ i, xw a = es (range n2) xw 18 -/ rfl
  let G (S) := -(E S + Enn)/2.1 - (∑ a ∈ S, Real.log (xw a) - Real.log (Pre n2 18))
  have J := jensen PS _ G (fun S k => (p0 k).le) (ev G)
  --> J : Real.exp (ev G) * ((1 - ev G) * ∑ i ∈ PS, (∏ i ∈ i, xw i) / Pre n2 18 + ∑ i ∈ PS, (∏ i ∈ i, xw i) / Pre n2 18 * G i) ≤ ∑ i ∈ PS, (∏ i ∈ i, xw i) / Pre n2 18 * Real.exp (G i)
  rw [one, ← ev, mul_one, sub_add_cancel, mul_one] at J
  --> J : Real.exp (ev G) ≤ ∑ i ∈ PS, (∏ i ∈ i, xw i) / Pre n2 18 * Real.exp (G i)
  refine le_trans (Real.exp_le_exp.2 ?_) (J.trans (le_trans (le_of_eq ?_) A))
  --> ⊢ … / 2.1 ≤ ev G
  · have : ev G = (-1/2.1) * ev (fun S => ∑ a ∈ S, h1 c v (φ (a % nO)) (φ (a % nO))) + (-1/4.2) * ev (fun S => ∑ a ∈ S, ∑ b ∈ S, FS w φ a b) + (-1) * ev (fun S => ∑ a ∈ S, Real.log (xw a)) + (Real.log (Pre n2 18) - Enn/2.1) * ∑ S ∈ PS, (∏ a ∈ S, xw a) / Pre n2 18 := by
      simp only [ev, mul_sum PS, ← sum_add_distrib (s := PS), G, E]; sc S _; /-> S : Finset ℕ;  x✝ : S ∈ PS  ⊢ (long) -/ ring
    rw [this, one, D, ev_one fun a => Real.log (xw a), Ent, d21, d21, d21, show (-1/4.2 : ℝ) = -5/21 by norm_num]; /-> ⊢ -(… + 2.1 * (∑ a ∈ range n2, pr a * Real.log (xw a) - Real.log (Pre n2 18))) * (10 / 21) ≤ (-1 * (10 / 21) * ∑ a ∈ range nO, wq 0 a * h1 c v (φ a) (φ a) + -5 / 21 * ev fun S => ∑ a ∈ S, ∑ b ∈ S, FS w φ a b) + -1 * ∑ a ∈ range n2, pr a * Real.log (xw a) + (Real.log (Pre n2 18) - Enn * (10 / 21)) * 1 -/ linarith
  --> ⊢ ∑ i ∈ PS, (∏ i ∈ i, xw i) / Pre n2 18 * Real.exp (G i) = ∑ S ∈ PS, Real.exp (-(E S + Enn) / 2.1)
  · sc S k; simp only [G]; /-> S : Finset ℕ;  k : S ∈ PS  ⊢ (∏ i ∈ S, xw i) / Pre n2 18 * Real.exp (-(E S + Enn) / 2.1 - (∑ a ∈ S, Real.log (xw a) - Real.log (Pre n2 18))) = Real.exp (-(E S + Enn) / 2.1) -/ rw [Real.exp_sub, Real.exp_sub, Real.exp_log F_xw.1, ← Real.log_prod fun a ha => (x0 k a ha).ne', Real.exp_log (prod_pos (x0 k)), mul_div_cancel₀ _ (p0 k).ne']

end

end
section
open MeasureTheory Finset Filter Topology Numerics
noncomputable section
/-! The one-dimensional trial functions. -/
section
variable {ι κ : Type} (s : Finset ι) (A : ι → ι → ℝ) (x y z : ι → ℝ)
lemma Bf_subl : Bf s A (fun i => x i - y i) z = Bf s A x z - Bf s A y z := by simp [Bf, sub_mul]
lemma Bf_subr : Bf s A z (fun i => x i - y i) = Bf s A z x - Bf s A z y := by simp [Bf, mul_sub]
lemma Bf_suml (t : Finset κ) (c : κ → ℝ) (v : κ → ι → ℝ) : Bf s A (fun i => ∑ k ∈ t, c k * v k i) z = ∑ k ∈ t, c k * Bf s A (v k) z := by simp only [Bf, mul_assoc, ← mul_sum]; /-> ⊢ ∑ x ∈ s, (∑ k ∈ t, c k * v k x) * ∑ i ∈ s, A x i * z i = ∑ x ∈ t, c x * ∑ x_1 ∈ s, v x x_1 * ∑ i ∈ s, A x_1 i * z i -/ rw [sw']
lemma Bf_sumr (t : Finset κ) (c : κ → ℝ) (v : κ → ι → ℝ) : Bf s A z (fun i => ∑ k ∈ t, c k * v k i) = ∑ k ∈ t, c k * Bf s A z (v k) := by simp only [Bf, sw s _ t]; rw [sum_comm]; /-> ⊢ ∑ y ∈ t, ∑ x ∈ s, c y * ∑ i ∈ s, z x * A x i * v y i = ∑ k ∈ t, c k * ∑ i ∈ s, ∑ j ∈ s, z i * A i j * v k j -/ simp only [mul_sum]
lemma Bf_div (a b : ℝ) : Bf s A (fun i => x i / a) (fun i => y i / b) = Bf s A x y / (a*b) := by simp only [Bf, sum_div]; /-> ⊢ ∑ x_1 ∈ s, ∑ x_2 ∈ s, x x_1 / a * A x_1 x_2 * (y x_2 / b) = ∑ x_1 ∈ s, ∑ i ∈ s, x x_1 * A x_1 i * y i / (a * b) -/ sr
lemma Bf_mat : ∑ i ∈ s, ∑ j ∈ s, x i * y j * A i j = Bf s A x y := by unfold Bf; /-> ⊢ ∑ i ∈ s, ∑ j ∈ s, x i * y j * A i j = ∑ i ∈ s, ∑ j ∈ s, x i * A i j * y j -/ sr
lemma Bf_rf (t : Finset κ) (w : κ → ℝ) (u v : κ → ι → ℝ) : Bf s (fun i j => ∑ k ∈ t, w k * (u k i * v k j)) x y = ∑ k ∈ t, w k * ((∑ i ∈ s, x i * u k i) * ∑ i ∈ s, y i * v k i) := by
  simp only [ss]; simp only [Bf, mul_sum, sum_mul]; rw [sum_comm (s := t)]; sc i _; rw [sum_comm]; /-> i : ι;  x✝ : i ∈ s  ⊢ ∑ y_1 ∈ t, ∑ x_1 ∈ s, x i * (w y_1 * (u y_1 i * v y_1 x_1)) * y x_1 = ∑ x_1 ∈ t, ∑ i_1 ∈ s, w x_1 * (x i * u x_1 i * (y i_1 * v x_1 i_1)) -/ sr
variable {s A x y}
lemma Bf_sym (h : ∀ i j, A i j = A j i) (x y) : Bf s A x y = Bf s A y x := by unfold Bf; rw [sum_comm]; sc i _; sc j _; rw [h]; /-> i : ι;  x✝¹ : i ∈ s;  j : ι;  x✝ : j ∈ s  ⊢ x j * A i j * y i = y i * A i j * x j -/ ring
lemma Bf_cg {B} (h : ∀ i ∈ s, ∀ j ∈ s, A i j = B i j) : Bf s A x y = Bf s B x y := by sc i hi; sc j hj; /-> i : ι;  hi : i ∈ s;  j : ι;  hj : j ∈ s  ⊢ x i * A i j * y j = x i * B i j * y j -/ rw [h i hi j hj]
lemma Bf_lim {A' : ℕ → ι → ι → ℝ} {x' y' : ℕ → ι → ℝ} (a : ∀ i ∈ s, ∀ j ∈ s, Tendsto (A' · i j) atTop (𝓝 (A i j))) (b : ∀ i, Tendsto (x' · i) atTop (𝓝 (x i))) (c : ∀ i, Tendsto (y' · i) atTop (𝓝 (y i))) :
    Tendsto (fun k => Bf s (A' k) (x' k) (y' k)) atTop (𝓝 (Bf s A x y)) := tendsto_finset_sum _ fun i hi => tendsto_finset_sum _ fun j hj => ((b i).mul (a i hi j hj)).mul (c j)
end
lemma ortho_lim {s : Finset ℕ} {G : ℕ → ℕ → ℕ → ℝ} {A X : ℕ → ℕ → ℝ} (sy : ∀ k i j, G k i j = G k j i) (l : ∀ i ∈ s, ∀ j ∈ s, Tendsto (G · i j) atTop (𝓝 (A i j))) (n) (o : ∀ a < n, ∀ b < n, Bf s A (X a) (X b) = de a b) :
    ∃ T : ℕ → ℕ → ℕ → ℝ, (∀ a i, Tendsto (T · a i) atTop (𝓝 (X a i))) ∧ ∀ᶠ k in atTop, ∀ a < n, ∀ b < n, Bf s (G k) (T k a) (T k b) = de a b := by
  induction n with
  --> o : ∀ a < 0, ∀ b < 0, Bf s A (X a) (X b) = de a b
  --> ⊢ ∃ T, … ∧ ∀ᶠ (k : ℕ) in atTop, ∀ a < 0, ∀ b < 0, Bf s (G k) (T k a) (T k b) = de a b
  | zero => exact ⟨fun _ => X, by simp, by simp⟩
  | succ n ih =>
    --> ih : (∀ a < n, ∀ b < n, Bf s A (X a) (X b) = de a b) → ∃ T, (∀ (a i : ℕ), Tendsto (fun x => T x a i) atTop (𝓝 (X a i))) ∧ ∀ᶠ (k : ℕ) in atTop, ∀ a < n, ∀ b < n, Bf s (G k) (T k a) (T k b) = de a b
    --> o : ∀ a < n + 1, ∀ b < n + 1, Bf s A (X a) (X b) = de a b
    --> ⊢ ∃ T, … ∧ ∀ᶠ (k : ℕ) in atTop, ∀ a < n + 1, ∀ b < n + 1, Bf s (G k) (T k a) (T k b) = de a b
    obtain ⟨T, t, e⟩ := ih fun a _ b _ => o a (by omega) b (by omega)
    --> T : ℕ → ℕ → ℕ → ℝ;  t : ∀ (a i : ℕ), Tendsto (fun x => T x a i) atTop (𝓝 (X a i))
    --> e : ∀ᶠ (k : ℕ) in atTop, ∀ a < n, ∀ b < n, Bf s (G k) (T k a) (T k b) = de a b
    let v (k i) := X n i - ∑ a ∈ range n, Bf s (G k) (X n) (T k a) * T k a i
    have tv (i) : Tendsto (v · i) atTop (𝓝 (X n i)) := by
      have := (tendsto_finset_sum (range n) fun a _ => (Bf_lim l (x := X n) (fun _ => tendsto_const_nhds) (t a)).mul (t a i)).const_sub (X n i)
      --> this : Tendsto (fun x => X n i - ∑ c ∈ range n, Bf s (G x) (X n) (T x c) * T x c i) atTop (𝓝 (X n i - ∑ c ∈ range n, Bf s A (X n) (X c) * X c i))
      rwa [sum_eq_zero fun a h => by rw [o n (by omega) a (by have := mr h; omega)]; simp [de, (mr h).ne'], sub_zero] at this
    have tn := Bf_lim l tv tv; rw [o n (by omega) n (by omega), de, if_pos rfl] at tn
    --> tn : Tendsto (fun k => Bf s (G k) (v k) (v k)) atTop (𝓝 1)
    refine ⟨fun k a => if a = n then fun i => v k i / √(Bf s (G k) (v k) (v k)) else T k a, fun a i => ?_, ?_⟩
    --> a i : ℕ
    --> ⊢ Tendsto (fun x => (fun k a => if a = n then fun i => v k i / √(Bf s (G k) (v k) (v k)) else T k a) x a i) atTop (𝓝 (X a i))
    · by_cases c : a = n
      --> c : a = n
      · simpa [c, Pi.div_def] using (tv i).div tn.sqrt (by simp)
      --> c : ¬a = n
      · simpa [c] using t a i
    --> ⊢ ∀ᶠ (k : ℕ) in atTop, ∀ a < n + 1, ∀ b < n + 1, Bf s (G k) ((fun k a => if a = n then fun i => v k i / √(Bf s (G k) (v k) (v k)) else T k a) k a) ((fun k a => if a = n then fun i => v k i / √(Bf s (G k) (v k) (v k)) else T k a) k b) = de a b
    filter_upwards [e, tn.eventually_const_lt one_pos] with k e p a ha b hb
    --> k : ℕ;  e : ∀ a < n, ∀ b < n, Bf s (G k) (T k a) (T k b) = de a b;  p : 0 < Bf s (G k) (v k) (v k)
    --> a : ℕ;  ha : a < n + 1;  b : ℕ;  hb : b < n + 1
    --> ⊢ Bf s (G k) (if a = n then … else T k a) (if b = n then … else T k b) = de a b
    have z (r b) (hb : b < n) : Bf s (G k) (fun i => v k i / r) (T k b) = 0 := by
      have := Bf_div s (G k) (v k) (T k b) r 1; simp only [div_one] at this
      --> this : (Bf s (G k) (fun i => v k i / r) fun i => T k b i) = Bf s (G k) (v k) (T k b) / (r * 1)
      rw [this]; simp only [v]; rw [Bf_subl, Bf_suml, sum_congr rfl fun a h => by rw [e a (mr h) b hb]]; /-> ⊢ (Bf s (G k) (X n) (T k b) - ∑ a ∈ range n, Bf s (G k) (X n) (T k a) * de a b) / (r * 1) = 0 -/ simp [de, hb]
    split_ifs with c d d
    --> c : a = n;  d : b = n
    --> ⊢ (Bf s (G k) (fun i => v k i / √(Bf s (G k) (v k) (v k))) fun i => v k i / √(Bf s (G k) (v k) (v k))) = de a b
    · rw [Bf_div, Real.mul_self_sqrt p.le, div_self p.ne']; /-> ⊢ 1 = de a b -/ simp [de, c, d]
    --> c : a = n;  d : ¬b = n  ⊢ Bf s (G k) (fun i => v k i / √(Bf s (G k) (v k) (v k))) (T k b) = de a b
    · rw [z _ _ (by omega), de, if_neg (by omega)]
    --> c : ¬a = n;  d : b = n  ⊢ (Bf s (G k) (T k a) fun i => v k i / √(Bf s (G k) (v k) (v k))) = de a b
    · rw [Bf_sym (sy k), z _ _ (by omega), de, if_neg (by omega)]
    --> c : ¬a = n;  d : ¬b = n  ⊢ Bf s (G k) (T k a) (T k b) = de a b
    · exact e a (by omega) b (by omega)
def stp (k : ℕ) (t : ℝ) := (ramp ((k+2)*t) - ramp ((k+2)*t - (k+1))) / (k+1)
lemma ramp_s : ContDiff ℝ (⊤ : ℕ∞) ramp := contDiff_id.mul Real.smoothTransition.contDiff
lemma stp0 (k) {t} (h : t ≤ 0) : stp k t = 0 := by have := k.cast_nonneg (α := ℝ); rw [stp, ramp0 (by nlinarith), ramp0 (by nlinarith)]; /-> this : 0 ≤ ↑k  ⊢ (0 - 0) / (↑k + 1) = 0 -/ simp
lemma stp1 (k) {t} (h : 1 ≤ t) : stp k t = 1 := by have := k.cast_nonneg (α := ℝ); rw [stp, ramp1 (by nlinarith), ramp1 (by nlinarith)]; field_simp; /-> this : 0 ≤ ↑k  ⊢ (↑k + 2) * t - ((↑k + 2) * t - (↑k + 1)) = ↑k + 1 -/ ring
lemma rd0 {t} (h : t < 0) : deriv ramp t = 0 := by rw [EventuallyEq.deriv_eq (f := fun _ => 0) ((eventually_le_nhds h).mono fun _ => ramp0)]; /-> ⊢ deriv (fun x => 0) t = 0 -/ simp
lemma rd1 {t} (h : 1 < t) : deriv ramp t = 1 := by rw [EventuallyEq.deriv_eq (f := fun t => t) ((eventually_ge_nhds h).mono fun _ => ramp1)]; /-> ⊢ deriv (fun t => t) t = 1 -/ simp
def std (k : ℕ) (t : ℝ) := (1 + 1/((k:ℝ)+1)) * (deriv ramp ((k+2)*t) - deriv ramp ((k+2)*t - (k+1)))
lemma stp_d (k t) : HasDerivAt (stp k) (std k t) t := by
  have r (t) := (ramp_s.differentiable (by simp) t).hasDerivAt
  --> r : ∀ (t : ℝ), HasDerivAt ramp (deriv ramp t) t
  have l := (hasDerivAt_id' t).const_mul ((k:ℝ)+2)
  --> l : HasDerivAt (fun y => (↑k + 2) * y) ((↑k + 2) * 1) t
  exact ((((r _).comp t l).sub ((r _).comp t (l.sub_const ((k:ℝ)+1)))).div_const ((k:ℝ)+1)).congr_deriv (by unfold std; field_simp; /-> ⊢ (↑k + 2) * (deriv ramp ((↑k + 2) * t) - deriv ramp ((↑k + 2) * t - (↑k + 1))) = (deriv ramp ((↑k + 2) * t) - deriv ramp ((↑k + 2) * t - (↑k + 1))) * (↑k + 1 + 1) -/ ring)
lemma std_bd : ∃ C, ∀ k t, |std k t| ≤ C := by
  obtain ⟨C, hC⟩ := (isCompact_Icc (a := (0:ℝ)) (b := 1)).exists_bound_of_continuousOn (ramp_s.continuous_deriv (by simp)).continuousOn
  --> C : ℝ;  hC : ∀ x ∈ Set.Icc 0 1, ‖deriv ramp x‖ ≤ C
  have b (t) : |deriv ramp t| ≤ max C 1 := by
    rcases lt_or_ge t 0 with a | a; simp [rd0 a]; rcases lt_or_ge 1 t with b | b; simp [rd1 b]; /-> a : 0 ≤ t;  b : t ≤ 1 -/ exact le_max_of_le_left (hC t ⟨a, b⟩)
  refine ⟨(1+1) * (max C 1 + max C 1), fun k t => ?_⟩
  --> k : ℕ;  t : ℝ  ⊢ |std k t| ≤ (1 + 1) * (max C 1 + max C 1)
  rw [std, abs_mul, abs_of_pos (by positivity)]; gcongr (1 + ?_) * ?_
  --> ⊢ 1 / (↑k + 1) ≤ 1
  · exact div_le_one_of_le₀ (by simp) (by positivity)
  --> ⊢ |deriv ramp ((↑k + 2) * t) - deriv ramp ((↑k + 2) * t - (↑k + 1))| ≤ max C 1 + max C 1
  · exact (abs_sub _ _).trans (add_le_add (b _) (b _))
lemma stp_lim {t : ℝ} (a : 0 < t) (b : t < 1) : Tendsto (stp · t) atTop (𝓝 t) ∧ Tendsto (std · t) atTop (𝓝 1) := by
  have e : ∀ᶠ k : ℕ in atTop, 1 < (k+2)*t ∧ (k+2)*t - (k+1) < 0 := by
    filter_upwards [(tendsto_natCast_atTop_atTop.atTop_mul_const a).eventually_gt_atTop 1, (tendsto_natCast_atTop_atTop.atTop_mul_const (sub_pos.2 b)).eventually_gt_atTop 1] with k p q
    --> k : ℕ;  p : 1 < ↑k * t;  q : 1 < ↑k * (1 - t)
    constructor <;> linarith
  have l := (tendsto_one_div_add_atTop_nhds_zero_nat (𝕜 := ℝ)).const_add 1; rw [add_zero] at l
  --> l : Tendsto (fun x => 1 + 1 / (↑x + 1)) atTop (𝓝 1)
  have m := l.mul_const t; rw [one_mul] at m
  --> m : Tendsto (fun x => (1 + 1 / (↑x + 1)) * t) atTop (𝓝 t)
  exact ⟨m.congr' (e.mono fun k h => by simp only [stp, ramp1 h.1.le, ramp0 h.2.le]; field_simp; ring), l.congr' (e.mono fun k h => by simp [std, rd1 h.1, rd0 h.2])⟩
def um (d k : ℕ) (x : ℝ) := Real.pi / nU * ∑ i ∈ range nU, stp k ((x - UX d i) / uh d i)
lemma um_s (d k) : ContDiff ℝ (⊤ : ℕ∞) (um d k) := by have := ramp_s; unfold um stp; /-> this : ContDiff ℝ (↑⊤) ramp  ⊢ ContDiff ℝ ↑⊤ fun x => Real.pi / ↑nU * ∑ i ∈ range nU, (ramp ((↑k + 2) * ((x - UX d i) / uh d i)) - ramp ((↑k + 2) * ((x - UX d i) / uh d i) - (↑k + 1))) / (↑k + 1) -/ fun_prop
def sb (d k a : ℕ) (x : ℝ) := Real.sin ((a+1) * um d k x)
def ssn (a b i : ℕ) := (cm (a-b+(b-a)) i - cm (a+b+2) i)/2
lemma cos_ab (a b : ℕ) (u : ℝ) : Real.cos ((a-b+(b-a) : ℕ) * u) = Real.cos ((a+1)*u - (b+1)*u) ∧ Real.cos ((a+b+2 : ℕ) * u) = Real.cos ((a+1)*u + (b+1)*u) := by
  refine ⟨?_, by push_cast; /-> ⊢ Real.cos ((↑a + ↑b + 2) * u) = Real.cos ((↑a + 1) * u + (↑b + 1) * u) -/ ring_nf⟩
  --> ⊢ Real.cos (↑(a - b + (b - a)) * u) = Real.cos ((↑a + 1) * u - (↑b + 1) * u)
  rcases le_total a b with h | h <;> obtain ⟨c, rfl⟩ := Nat.exists_eq_add_of_le h
  --> c : ℕ;  h : a ≤ a + c
  --> ⊢ Real.cos (↑(a - (a + c) + (a + c - a)) * u) = Real.cos ((↑a + 1) * u - (↑(a + c) + 1) * u)
  · rw [← Real.cos_neg]; congr 1; simp; /-> ⊢ -(↑c * u) = (↑a + 1) * u - (↑a + ↑c + 1) * u -/ ring
  --> c : ℕ;  h : b ≤ b + c
  --> ⊢ Real.cos (↑(b + c - b + (b - (b + c))) * u) = Real.cos ((↑(b + c) + 1) * u - (↑b + 1) * u)
  · congr 1; simp; /-> ⊢ ↑c * u = (↑b + ↑c + 1) * u - (↑b + 1) * u -/ ring
lemma sinsin (a b : ℕ) (u : ℝ) : Real.sin ((a+1)*u) * Real.sin ((b+1)*u) = (Real.cos ((a-b+(b-a) : ℕ) * u) - Real.cos ((a+b+2 : ℕ) * u))/2 := by
  rw [(cos_ab a b u).1, (cos_ab a b u).2, Real.cos_sub, Real.cos_add]; /-> ⊢ … = (Real.cos ((↑a + 1) * u) * Real.cos ((↑b + 1) * u) + Real.sin ((↑a + 1) * u) * Real.sin ((↑b + 1) * u) - (Real.cos ((↑a + 1) * u) * Real.cos ((↑b + 1) * u) - Real.sin ((↑a + 1) * u) * Real.sin ((↑b + 1) * u))) / 2 -/ ring
def CeL (d i a b : ℕ) := ∑ k ∈ range (ug d), Lg d k i * (fv d k a * fv d k b)
lemma dct0 (d) {j : ℕ} (h : j < 2 * ug d) : ∑ k ∈ range (ug d), Real.cos (j * uk d k) = if j = 0 then (ug d : ℝ) else 0 := by
  split_ifs with z; /-> z : j = 0  ⊢ ∑ k ∈ range (ug d), Real.cos (↑j * uk d k) = ↑(ug d) -/ simp [z]
  --> z : ¬j = 0  ⊢ ∑ k ∈ range (ug d), Real.cos (↑j * uk d k) = 0
  have G : (0:ℝ) < ug d := by unfold ug; /-> ⊢ 0 < ↑(2 * un d + 1) -/ positivity
  have p := Real.pi_pos
  --> p : 0 < Real.pi
  have s : 0 < Real.sin (j * Real.pi / (2 * ug d)) := Real.sin_pos_of_pos_of_lt_pi (by positivity) (by rw [div_lt_iff₀ (by positivity), mul_comm]; gcongr; /-> ⊢ ↑j < 2 * ↑(ug d) -/ exact_mod_cast h)
  refine (mul_eq_zero.1 (?_ : 2 * Real.sin (j * Real.pi / (2 * ug d)) * _ = 0)).resolve_left (by positivity)
  --> ⊢ 2 * Real.sin (↑j * Real.pi / (2 * ↑(ug d))) * ∑ k ∈ range (ug d), Real.cos (↑j * uk d k) = 0
  rw [mul_sum]; refine Eq.trans ?_ ((sum_range_sub (fun k => Real.sin (j * Real.pi * k / ug d)) (ug d)).trans (by simp [G.ne']))
  --> ⊢ ∑ i ∈ range (ug d), … * Real.cos (↑j * uk d i) = ∑ i ∈ range (ug d), (Real.sin (↑j * Real.pi * ↑(i + 1) / ↑(ug d)) - Real.sin (↑j * Real.pi * ↑i / ↑(ug d)))
  sc k _; rw [Real.sin_sub_sin, uk]; push_cast; /-> k : ℕ;  x✝ : k ∈ range (ug d)  ⊢ … * Real.cos (↑j * ((↑k + 0.5) * Real.pi / ↑(ug d))) = 2 * Real.sin ((↑j * Real.pi * (↑k + 1) / ↑(ug d) - ↑j * Real.pi * ↑k / ↑(ug d)) / 2) * Real.cos ((↑j * Real.pi * (↑k + 1) / ↑(ug d) + ↑j * Real.pi * ↑k / ↑(ug d)) / 2) -/ ring_nf
lemma dct (d i) {m} (h : m < ug d) : ∑ k ∈ range (ug d), Lg d k i * Real.cos (m * uk d k) = uh d i * cm m i := by
  have G : (0:ℝ) < ug d := by unfold ug; positivity
  trans ∑ n ∈ range (ug d), uh d i * cm n i * (2 - dl n 0) / ug d / 2 * (∑ k ∈ range (ug d), Real.cos ((m-n+(n-m) : ℕ) * uk d k) + ∑ k ∈ range (ug d), Real.cos ((m+n : ℕ) * uk d k))
  --> ⊢ … = ∑ n ∈ range (ug d), uh d i * cm n i * (2 - dl n 0) / ↑(ug d) / 2 * (∑ k ∈ range (ug d), Real.cos (↑(m - n + (n - m)) * uk d k) + ∑ k ∈ range (ug d), Real.cos (↑(m + n) * uk d k))
  · simp only [← sum_add_distrib, mul_sum]; rw [sum_comm]; sc k hk; rw [Lg, if_pos (mr hk), mul_sum, sum_mul]; sc n _
    --> k : ℕ;  hk : k ∈ range (ug d);  n : ℕ;  x✝ : n ∈ range (ug d)
    --> ⊢ uh d i * (Dm d k n * cm n i) * Real.cos (↑m * uk d k) = … * (… + Real.cos (↑(m + n) * uk d k))
    rw [(cos_ab _ _ _).1, Dm]; simp only [Nat.cast_add, add_mul, add_sub_add_right_eq_sub, Real.cos_add, Real.cos_sub]; /-> ⊢ uh d i * ((2 - dl n 0) / ↑(ug d) * Real.cos (↑n * uk d k) * cm n i) * Real.cos (↑m * uk d k) = … * (Real.cos (↑m * uk d k) * Real.cos (↑n * uk d k) + Real.sin (↑m * uk d k) * Real.sin (↑n * uk d k) + (Real.cos (↑m * uk d k) * Real.cos (↑n * uk d k) - Real.sin (↑m * uk d k) * Real.sin (↑n * uk d k))) -/ ring
  --> ⊢ ∑ n ∈ range (ug d), uh d i * cm n i * (2 - dl n 0) / ↑(ug d) / 2 * (∑ k ∈ range (ug d), Real.cos (↑(m - n + (n - m)) * uk d k) + ∑ k ∈ range (ug d), Real.cos (↑(m + n) * uk d k)) = uh d i * cm m i
  rw [sum_eq_single_of_mem m (rm h)]
  --> ⊢ uh d i * cm m i * (2 - dl m 0) / ↑(ug d) / 2 * (∑ k ∈ range (ug d), Real.cos (↑(m - m + (m - m)) * uk d k) + ∑ k ∈ range (ug d), Real.cos (↑(m + m) * uk d k)) = uh d i * cm m i
  · rw [dct0 d (by omega), dct0 d (by omega)]; /-> ⊢ … * ((if m - m + (m - m) = 0 then ↑(ug d) else 0) + if m + m = 0 then ↑(ug d) else 0) = uh d i * cm m i -/ by_cases z : m = 0 <;> simp [z, dl] <;> field_simp <;> ring
  --> ⊢ ∀ b ∈ range (ug d), b ≠ m → uh d i * cm b i * (2 - dl b 0) / ↑(ug d) / 2 * (∑ k ∈ range (ug d), Real.cos (↑(m - b + (b - m)) * uk d k) + ∑ k ∈ range (ug d), Real.cos (↑(m + b) * uk d k)) = 0
  · intro n hn e; have := mr hn; rw [dct0 d (by omega), dct0 d (by omega), if_neg (by omega), if_neg (by omega)]; /-> n : ℕ;  hn : n ∈ range (ug d);  e : n ≠ m;  this : n < ug d  ⊢ uh d i * cm n i * (2 - dl n 0) / ↑(ug d) / 2 * (0 + 0) = 0 -/ simp
lemma CeL_eq (d i a b) : CeL d i a b = Bf (range (un d)) (fun p q => uh d i * ssn p q i) (XO d a) (XO d b) := by
  unfold CeL fv; rw [← Bf_rf]; refine Bf_cg fun p hp q hq => ?_
  --> p : ℕ;  hp : p ∈ range (un d);  q : ℕ;  hq : q ∈ range (un d)
  --> ⊢ ∑ k ∈ range (ug d), Lg d k i * (Real.sin (↑(p + 1) * uk d k) * Real.sin (↑(q + 1) * uk d k)) = uh d i * ssn p q i
  have := mr hp; have := mr hq
  --> this✝ : p < un d;  this : q < un d
  simp only [Nat.cast_succ]; simp only [sinsin, ssn, ← mul_div_assoc, ← sum_div, mul_sub, sum_sub_distrib]; /-> ⊢ (∑ x ∈ range (ug d), Lg d x i * Real.cos (↑(p - q + (q - p)) * uk d x) - ∑ x ∈ range (ug d), Lg d x i * Real.cos (↑(p + q + 2) * uk d x)) / 2 = (uh d i * cm (p - q + (q - p)) i - uh d i * cm (p + q + 2) i) / 2 -/ rw [dct d i (by unfold ug; omega), dct d i (by unfold ug; /-> ⊢ p + q + 2 < 2 * un d + 1 -/ omega)]
lemma S0_sym (d i j) : S0 d i j = S0 d j i := by unfold S0; /-> ⊢ ∑ i_1 ∈ range nU, uh d i_1 * ((cm (i - j + (j - i)) i_1 - cm (i + j + 2) i_1) / 2) = ∑ i_1 ∈ range nU, uh d i_1 * ((cm (j - i + (i - j)) i_1 - cm (j + i + 2) i_1) / 2) -/ rw [add_comm i j, add_comm (i-j)]
lemma K1_sym (d i j) : K1 d i j = K1 d j i := by
  simp only [K1, Bf_mat]; /-> ⊢ Bf (range (un d)) (K0 d) (XO d i) (XO d j) = Bf (range (un d)) (K0 d) (XO d j) (XO d i) -/ exact Bf_sym (fun i j => by unfold K0; rw [add_comm i j, add_comm (i-j), mul_comm ((i+1 : ℕ))]) _ _
variable [Fa] {d : ℕ} (hd : d < 3)
include hd
lemma uh_pos {i} (h : i < nU) : 0 < uh d i := (F_umesh.2 d hd).2.2 i h
lemma UX_lt (i) (h : i < nU) : UX d i < UX d (i+1) := sub_pos.1 (uh_pos hd h)
lemma UX_le {i j} (h : i ≤ j) (k : j ≤ nU) : UX d i ≤ UX d j := mesh_mono (UX_lt hd) h k
lemma XO_on (a) (ha : a < un d) (b) (hb : b < un d) : Bf (range (un d)) (S0 d) (XO d a) (XO d b) = de a b := by
  have sy (i j) : S1 d i j = S1 d j i := by simp only [S1, Bf_mat]; /-> ⊢ Bf (range (un d)) (S0 d) (UB d i) (UB d j) = Bf (range (un d)) (S0 d) (UB d j) (UB d i) -/ exact Bf_sym (S0_sym d) _ _
  have gn (a) : GN d a = Bf (range (un d)) (S1 d) (GW d a) (GW d a) := Bf_mat _ _ _ _
  have O (a) : a < un d → ∀ b < a, Bf (range (un d)) (S1 d) (GW d a) (GW d b) = 0 := by
    induction a using Nat.strong_induction_on with | _ a ih =>
    --> ih : ∀ m < a, m < un d → ∀ b < m, Bf (range (un d)) (S1 d) (GW d m) (GW d b) = 0
    intro ha b hb
    --> hb✝ : b✝ < un d;  ha : a < un d;  hb : b < a
    rw [show GW d a = fun k => dl a k - ∑ c ∈ range a, (∑ j ∈ range (un d), S1 d a j * GW d c j) / GN d c * GW d c k by ext k; rw [GW, if_pos ha]; /-> k : ℕ  ⊢ dl a k - ∑ b ∈ range a, ((∑ j ∈ range (un d), S1 d a j * GW d b j) / ∑ i ∈ range (un d), ∑ j ∈ range (un d), GW d b i * GW d b j * S1 d i j) * GW d b k = … -/ rfl,
      Bf_subl, Bf_suml, sum_eq_single_of_mem b (rm hb), ← gn, div_mul_cancel₀ _ (F_gn d hd b (by omega)).ne']
    --> ⊢ Bf (range (un d)) (S1 d) (dl a) (GW d b) - ∑ j ∈ range (un d), S1 d a j * GW d b j = 0
    · simp [Bf, dl, ha]
    --> ⊢ ∀ b_1 ∈ range a, b_1 ≠ b → (∑ j ∈ range (un d), S1 d a j * GW d b_1 j) / GN d b_1 * Bf (range (un d)) (S1 d) (GW d b_1) (GW d b) = 0
    intro c hc n; have hc := mr hc; rcases n.lt_or_gt with l | l
    --> c : ℕ;  hc✝ : c ∈ range a;  n : c ≠ b;  hc : c < a;  l : c < b
    --> ⊢ (∑ j ∈ range (un d), S1 d a j * GW d c j) / GN d c * Bf (range (un d)) (S1 d) (GW d c) (GW d b) = 0
    · rw [Bf_sym sy, ih b hb (by omega) c l, mul_zero]
    --> c : ℕ;  hc✝ : c ∈ range a;  n : c ≠ b;  hc : c < a;  l : b < c
    --> ⊢ (∑ j ∈ range (un d), S1 d a j * GW d c j) / GN d c * Bf (range (un d)) (S1 d) (GW d c) (GW d b) = 0
    · rw [ih c hc (by omega) b l, mul_zero]
  trans Bf (range (un d)) (S1 d) (fun i => GW d a i / √(GN d a)) fun i => GW d b i / √(GN d b)
  --> ⊢ … = Bf (range (un d)) (S1 d) (fun i => GW d a i / √(GN d a)) fun i => GW d b i / √(GN d b)
  · unfold XO; rw [Bf_suml]; sc i _; rw [Bf_sumr, mul_sum]; sc j _; rw [S1, Bf_mat]; /-> i : ℕ;  x✝¹ : i ∈ range (un d);  j : ℕ;  x✝ : j ∈ range (un d)  ⊢ GW d a i / √(GN d a) * (GW d b j / √(GN d b) * Bf (range (un d)) (S0 d) (UB d i) (UB d j)) = (fun i => GW d a i / √(GN d a)) i * Bf (range (un d)) (S0 d) (UB d i) (UB d j) * (fun i => GW d b i / √(GN d b)) j -/ ring
  --> ⊢ (Bf (range (un d)) (S1 d) (fun i => GW d a i / √(GN d a)) fun i => GW d b i / √(GN d b)) = de a b
  rw [Bf_div]; rcases lt_trichotomy a b with l | rfl | l
  --> l : a < b  ⊢ Bf (range (un d)) (S1 d) (GW d a) (GW d b) / (√(GN d a) * √(GN d b)) = de a b
  · rw [Bf_sym sy, O b hb a l]; /-> ⊢ 0 / (√(GN d a) * √(GN d b)) = de a b -/ simp [de, l.ne]
  --> hb : a < un d  ⊢ Bf (range (un d)) (S1 d) (GW d a) (GW d a) / (√(GN d a) * √(GN d a)) = de a a
  · have := F_gn d hd a ha; rw [← gn, Real.mul_self_sqrt this.le]; /-> this : 0 < GN d a  ⊢ GN d a / GN d a = de a a -/ simp [de, this.ne']
  --> l : b < a  ⊢ Bf (range (un d)) (S1 d) (GW d a) (GW d b) / (√(GN d a) * √(GN d b)) = de a b
  · simp [O a ha b l, de, l.ne']
lemma st_lo (k) {i j x} (h : j ≤ i) (l : i < nU) (e : x ≤ UX d j) : stp k ((x - UX d i)/uh d i) = 0 :=
  stp0 k (div_nonpos_of_nonpos_of_nonneg (by linarith [UX_le hd h l.le]) (uh_pos hd l).le)
lemma st_hi (k) {i j x} (h : i < j) (l : j ≤ nU) (e : UX d j ≤ x) : stp k ((x - UX d i)/uh d i) = 1 :=
  stp1 k ((one_le_div (uh_pos hd (by omega))).2 (by unfold uh; /-> ⊢ UX d (i + 1) - UX d i ≤ x - UX d i -/ linarith [UX_le hd (i := i+1) h l]))
lemma um_cell (k) {i x} (h : i < nU) (e : x ∈ Set.Ioo (UX d i) (UX d (i+1))) : um d k x = Real.pi / nU * (i + stp k ((x - UX d i)/uh d i)) := by
  rw [um, ← sum_range_add_sum_Ico _ (show i+1 ≤ nU from h), sum_range_succ, sum_congr rfl fun j hj => st_hi hd k (mr hj) h.le e.1.le,
    sum_eq_zero fun j hj => st_lo hd k (mem_Ico.1 hj).1 (mem_Ico.1 hj).2 e.2.le]; /-> ⊢ Real.pi / ↑nU * (∑ j ∈ range i, 1 + stp k ((x - UX d i) / uh d i) + 0) = … -/ simp
lemma sb0 (k a x) (h : x ≤ UX d 0 ∨ UX d nU ≤ x) : sb d k a x = 0 := by
  rw [sb, um]; rcases h with h | h
  --> h : x ≤ UX d 0
  --> ⊢ Real.sin ((↑a + 1) * (Real.pi / ↑nU * ∑ i ∈ range nU, stp k ((x - UX d i) / uh d i))) = 0
  · rw [sum_eq_zero fun j hj => st_lo hd k (Nat.zero_le _) (mr hj) h]; /-> ⊢ Real.sin ((↑a + 1) * (Real.pi / ↑nU * 0)) = 0 -/ simp
  --> h : UX d nU ≤ x
  --> ⊢ Real.sin ((↑a + 1) * (Real.pi / ↑nU * ∑ i ∈ range nU, stp k ((x - UX d i) / uh d i))) = 0
  · rw [sum_congr rfl fun j hj => st_hi hd k (mr hj) le_rfl h]; /-> ⊢ Real.sin ((↑a + 1) * (Real.pi / ↑nU * ∑ j ∈ range nU, 1)) = 0 -/ simpa [F_umesh.1.ne'] using Real.sin_nat_mul_pi (a+1)
lemma sb_sm (k a) : Sm (sb d k a) := ⟨(contDiff_const.mul (um_s d k)).sin, .intro (isCompact_Icc (a := UX d 0) (b := UX d nU)) fun x h => sb0 hd k a x ((not_and_or.1 h).imp le_of_not_ge le_of_not_ge)⟩
lemma mom_lim {i} (h : i < nU) (p m : ℕ) : Tendsto (fun k => ∫ x in UX d i..UX d (i+1), deriv (um d k) x^p * Real.cos (m * um d k x)) atTop (𝓝 ((Real.pi/nU/uh d i)^p * (uh d i * cm m i))) := by
  have h0 := uh_pos hd h; have N := F_umesh.1
  --> h0 : 0 < uh d i;  N : 0 < nU
  have L (x) := ((hasDerivAt_id' x).sub_const (UX d i)).div_const (uh d i)
  --> L : ∀ (x : ℝ), HasDerivAt (fun x => (x - UX d i) / uh d i) (1 / uh d i) x
  have D (k x) (e : x ∈ Set.Ioo (UX d i) (UX d (i+1))) : deriv (um d k) x = Real.pi/nU/uh d i * std k ((x - UX d i)/uh d i) :=
    (((((stp_d k _).comp x (L x)).const_add (i:ℝ)).const_mul (Real.pi/nU)).congr_of_eventuallyEq (eventually_of_mem (isOpen_Ioo.mem_nhds e) fun _ => um_cell hd k h)).deriv.trans (by ring)
  have I : uh d i * cm m i = ∫ x in UX d i..UX d (i+1), Real.cos (m * (Real.pi/nU * (i + (x - UX d i)/uh d i))) := by
    unfold cm; split_ifs with z; /-> z : m = 0  ⊢ uh d i * 1 = ∫ (x : ℝ) in UX d i..UX d (i + 1), Real.cos (↑m * (Real.pi / ↑nU * (↑i + (x - UX d i) / uh d i))) -/ simp [z, uh]
    --> z : ¬m = 0
    --> ⊢ uh d i * ((Real.sin (↑m * (Real.pi / ↑nU) * ↑(i + 1)) - Real.sin (↑m * (Real.pi / ↑nU) * ↑i)) / (↑m * (Real.pi / ↑nU))) = …
    rw [intervalIntegral.integral_eq_sub_of_hasDerivAt (fun x _ => (((((L x).const_add (i:ℝ)).const_mul (Real.pi/nU)).const_mul (m:ℝ)).sin.mul_const (uh d i / (m * (Real.pi/nU)))).congr_deriv (by field_simp))
      (Continuous.intervalIntegrable (by fun_prop) _ _), ← uh, div_self h0.ne']; push_cast; /-> ⊢ uh d i * ((Real.sin (↑m * (Real.pi / ↑nU) * (↑i + 1)) - …) / (↑m * (Real.pi / ↑nU))) = Real.sin (↑m * (Real.pi / ↑nU * (↑i + 1))) * (uh d i / (↑m * (Real.pi / ↑nU))) - Real.sin (↑m * (Real.pi / ↑nU * (↑i + (UX d i - UX d i) / uh d i))) * (uh d i / (↑m * (Real.pi / ↑nU))) -/ ring_nf
  obtain ⟨C, hC⟩ := std_bd
  --> C : ℝ;  hC : ∀ (k : ℕ) (t : ℝ), |std k t| ≤ C
  rw [I, ← intervalIntegral.integral_const_mul]; simp only [intervalIntegral.integral_of_le (UX_lt hd i h).le, integral_Ioc_eq_integral_Ioo]
  --> ⊢ Tendsto (fun k => ∫ (x : ℝ) in Set.Ioo (UX d i) (UX d (i + 1)), … ∂volume) atTop (𝓝 (∫ (x : ℝ) in Set.Ioo (UX d i) (UX d (i + 1)), (Real.pi / ↑nU / uh d i) ^ p * Real.cos (↑m * (Real.pi / ↑nU * (↑i + (x - UX d i) / uh d i))) ∂volume))
  refine tendsto_integral_of_dominated_convergence (fun _ => (|Real.pi/nU/uh d i| * C)^p * 1) (fun k => Measurable.aestronglyMeasurable (by have := (um_s d k).continuous; have := measurable_deriv (um d k); fun_prop)) (integrable_const _)
    (fun k => ae_restrict_of_forall_mem measurableSet_Ioo fun x e => ?_) (ae_restrict_of_forall_mem measurableSet_Ioo fun x e => ?_)
  --> k : ℕ;  x : ℝ;  e : x ∈ Set.Ioo (UX d i) (UX d (i + 1))
  --> ⊢ ‖deriv (um d k) x ^ p * Real.cos (↑m * um d k x)‖ ≤ (|Real.pi / ↑nU / uh d i| * C) ^ p * 1
  · have := (abs_nonneg _).trans (hC 0 0)
    --> this : 0 ≤ C
    rw [D k x e, Real.norm_eq_abs, abs_mul, abs_pow, abs_mul]; gcongr; /-> ⊢ |std k ((x - UX d i) / uh d i)| ≤ C -/ exacts [hC _ _, Real.abs_cos_le_one _]
  --> x : ℝ;  e : x ∈ Set.Ioo (UX d i) (UX d (i + 1))
  --> ⊢ Tendsto (fun n => deriv (um d n) x ^ p * Real.cos (↑m * um d n x)) atTop (𝓝 ((Real.pi / ↑nU / uh d i) ^ p * …))
  obtain ⟨a, b⟩ := stp_lim (t := (x - UX d i)/uh d i) (div_pos (sub_pos.2 e.1) h0) ((div_lt_one h0).2 (sub_lt_sub_right e.2 _))
  --> a : Tendsto (fun x_1 => stp x_1 ((x - UX d i) / uh d i)) atTop (𝓝 ((x - UX d i) / uh d i))
  --> b : Tendsto (fun x_1 => std x_1 ((x - UX d i) / uh d i)) atTop (𝓝 1)
  simp only [D _ x e, um_cell hd _ h e]
  --> ⊢ Tendsto (fun n => (Real.pi / ↑nU / uh d i * std n ((x - UX d i) / uh d i)) ^ p * Real.cos (↑m * (Real.pi / ↑nU * (↑i + stp n ((x - UX d i) / uh d i))))) atTop …
  simpa using ((b.const_mul (Real.pi/nU/uh d i)).pow p).mul ((Real.continuous_cos.tendsto _).comp (((a.const_add (i:ℝ)).const_mul (Real.pi/nU)).const_mul (m:ℝ)))
lemma sb_cell {i} (h : i < nU) (a b) : Tendsto (fun k => ∫ x in UX d i..UX d (i+1), sb d k a x * sb d k b x) atTop (𝓝 (uh d i * ssn a b i)) := by
  convert ((mom_lim hd h 0 (a-b+(b-a))).sub (mom_lim hd h 0 (a+b+2))).div_const 2 using 2 with k
  --> k : ℕ
  --> ⊢ … = ((∫ (x : ℝ) in UX d i..UX d (i + 1), deriv (um d k) x ^ 0 * Real.cos (↑(a - b + (b - a)) * um d k x)) - ∫ (x : ℝ) in UX d i..UX d (i + 1), deriv (um d k) x ^ 0 * Real.cos (↑(a + b + 2) * um d k x)) / 2
  · have := (um_s d k).continuous
    --> this : Continuous (um d k)
    simp only [sb, sinsin, pow_zero, one_mul]; /-> ⊢ ∫ (x : ℝ) in UX d i..UX d (i + 1), (… - Real.cos (↑(a + b + 2) * um d k x)) / 2 = ((∫ (x : ℝ) in UX d i..UX d (i + 1), Real.cos (↑(a - b + (b - a)) * um d k x)) - ∫ (x : ℝ) in UX d i..UX d (i + 1), Real.cos (↑(a + b + 2) * um d k x)) / 2 -/ rw [intervalIntegral.integral_div, intervalIntegral.integral_sub] <;> exact Continuous.intervalIntegrable (by fun_prop) _ _
  --> ⊢ uh d i * ssn a b i = ((Real.pi / ↑nU / uh d i) ^ 0 * (uh d i * cm (a - b + (b - a)) i) - (Real.pi / ↑nU / uh d i) ^ 0 * (uh d i * cm (a + b + 2) i)) / 2
  · unfold ssn; /-> ⊢ uh d i * ((cm (a - b + (b - a)) i - cm (a + b + 2) i) / 2) = … -/ ring
lemma sb_kin (a b) : Tendsto (fun k => ∫ x, deriv (sb d k a) x * deriv (sb d k b) x) atTop (𝓝 (K0 d a b)) := by
  convert tendsto_finset_sum (range nU) fun i h => ((mom_lim hd (mr h) 2 (a-b+(b-a))).add (mom_lim hd (mr h) 2 (a+b+2))).const_mul (((a:ℝ)+1)*(b+1)/2) using 2 with k
  --> k : ℕ
  --> ⊢ … = ∑ c ∈ range nU, (↑a + 1) * (↑b + 1) / 2 * ((∫ (x : ℝ) in UX d c..UX d (c + 1), deriv (um d k) x ^ 2 * Real.cos (↑(a - b + (b - a)) * um d k x)) + ∫ (x : ℝ) in UX d c..UX d (c + 1), deriv (um d k) x ^ 2 * Real.cos (↑(a + b + 2) * um d k x))
  · have := (um_s d k).continuous; have := (um_s d k).continuous_deriv (by simp)
    --> this✝ : Continuous (um d k);  this : Continuous (deriv (um d k))
    rw [cells_eq (UX d) nU ((sb_sm hd k a).der.mul (sb_sm hd k b).der).c]
    --> ⊢ ∑ i ∈ range nU, ∫ (t : ℝ) in UX d i..UX d (i + 1), deriv (sb d k a) t * deriv (sb d k b) t = …
    · sc i _; rw [← intervalIntegral.integral_add, ← intervalIntegral.integral_const_mul]
      --> i : ℕ;  x✝ : i ∈ range nU  ⊢ … = ∫ (x : ℝ) in UX d i..UX d (i + 1), (↑a + 1) * (↑b + 1) / 2 * (… + …)
      · congr 1; ext x
        --> x : ℝ  ⊢ deriv (sb d k a) x * deriv (sb d k b) x = …
        have D (a) : deriv (sb d k a) x = _ := (((um_s d k).differentiable (by simp) x).hasDerivAt.const_mul ((a:ℝ)+1)).sin.deriv
        --> D : ∀ (a : ℕ), deriv (sb d k a) x = Real.cos ((↑a + 1) * um d k x) * ((↑a + 1) * deriv (um d k) x)
        rw [D, D, (cos_ab a b _).1, (cos_ab a b _).2, Real.cos_sub, Real.cos_add]; ring
      --> i : ℕ;  x✝ : i ∈ range nU  ⊢ IntervalIntegrable (fun x => …) volume (UX d i) (UX d (i + 1))
      all_goals exact Continuous.intervalIntegrable (by fun_prop) _ _
    --> ⊢ ∀ (t : ℝ), t ≤ UX d 0 ∨ UX d nU ≤ t → deriv (sb d k a) t * deriv (sb d k b) t = 0
    intro t h; refine mul_eq_zero_of_left ?_ _
    --> t : ℝ;  h : t ≤ UX d 0 ∨ UX d nU ≤ t  ⊢ deriv (sb d k a) t = 0
    have z {s} (u : UniqueDiffWithinAt ℝ s t) (e : ∀ x ∈ s, sb d k a x = 0) : deriv (sb d k a) t = 0 :=
      u.eq_deriv _ ((sb_sm hd k a).d t).hasDerivAt.hasDerivWithinAt ((hasDerivWithinAt_const t s 0).congr e (sb0 hd k a t h))
    rcases h with h | h
    --> h : t ≤ UX d 0
    exacts [z (uniqueDiffOn_Iic _ _ h) fun x e => sb0 hd k a x (.inl e), z (uniqueDiffOn_Ici _ _ h) fun x e => sb0 hd k a x (.inr e)]
  --> ⊢ K0 d a b = ∑ c ∈ range nU, (↑a + 1) * (↑b + 1) / 2 * ((Real.pi / ↑nU / uh d c) ^ 2 * (uh d c * cm (a - b + (b - a)) c) + (Real.pi / ↑nU / uh d c) ^ 2 * (uh d c * cm (a + b + 2) c))
  · rw [K0, mul_sum]; sc i h; have := uh_pos hd (mr h); have := F_umesh.1; push_cast; /-> i : ℕ;  h : i ∈ range nU;  this✝ : 0 < uh d i;  this : 0 < nU  ⊢ (↑a + 1) * (↑b + 1) * (Real.pi / ↑nU) ^ 2 * ((cm (a - b + (b - a)) i + cm (a + b + 2) i) / 2 / uh d i) = (↑a + 1) * (↑b + 1) / 2 * ((Real.pi / ↑nU / uh d i) ^ 2 * (uh d i * cm (a - b + (b - a)) i) + (Real.pi / ↑nU / uh d i) ^ 2 * (uh d i * cm (a + b + 2) i)) -/ field_simp

def ich (d i : ℕ) (t : ℝ) : ℝ := if t ∈ Set.Ioc (UX d i) (UX d (i+1)) then 1 else 0
lemma ich_hi {i} (h : i < nU) {f : ℝ → ℝ} (s : Sm f) : HI (fun t => ich d i t * f t) (∫ t in UX d i..UX d (i+1), f t) :=
  (hi (s.h.i.indicator (measurableSet_Ioc (a := UX d i) (b := UX d (i+1))))).cg (fun t => by simp [ich, Set.indicator]) (by rw [integral_indicator measurableSet_Ioc, intervalIntegral.integral_of_le (UX_lt hd i h).le])
lemma ich_sum {t} (a : UX d 0 < t) (b : t < UX d nU) : ∑ i ∈ range nU, ich d i t = 1 := by
  refine Eq.trans ?_ ((sum_range_sub (fun i => if t ≤ UX d i then (1:ℝ) else 0) nU).trans (by simp [b.le, a.not_ge]))
  --> ⊢ ∑ i ∈ range nU, ich d i t = ∑ i ∈ range nU, ((if t ≤ UX d (i + 1) then 1 else 0) - if t ≤ UX d i then 1 else 0)
  sc i h; have := UX_lt hd i (mr h); simp only [ich, Set.mem_Ioc]; /-> i : ℕ;  h : i ∈ range nU;  this : UX d i < UX d (i + 1)  ⊢ (if UX d i < t ∧ t ≤ UX d (i + 1) then 1 else 0) = (if t ≤ UX d (i + 1) then 1 else 0) - if t ≤ UX d i then 1 else 0 -/ grind

structure Tr (d : ℕ) (f : ℕ → ℕ → ℝ → ℝ) : Prop where
  s : ∀ k a, Sm (f k a)
  z : ∀ k a x, f k a x ≠ 0 → UX d 0 < x ∧ x < UX d nU
  o : ∀ᶠ k in atTop, ∀ a < un d, ∀ b < un d, ∫ x, f k a x * f k b x = de a b
  c : ∀ i < nU, ∀ a b, Tendsto (fun k => ∫ x in UX d i..UX d (i+1), f k a x * f k b x) atTop (𝓝 (CeL d i a b))
  k : ∀ a b, Tendsto (fun k => ∫ x, deriv (f k a) x * deriv (f k b) x) atTop (𝓝 (K1 d a b))
lemma trial : ∃ f, Tr d f := by
  have s := sb_sm hd
  --> s : ∀ (k a : ℕ), Sm (sb d k a)
  obtain ⟨T, t, o⟩ := ortho_lim (s := range (un d)) (G := fun k a b => ∫ x, sb d k a x * sb d k b x) (A := S0 d) (fun _ _ _ => by simp only [mul_comm]) (fun a _ b _ =>
    (tendsto_finset_sum (range nU) fun i h => sb_cell hd (mr h) a b).congr fun k => (cells_eq (UX d) nU ((s k a).mul (s k b)).c fun t h => by simp [sb0 hd k a t h]).symm) (un d) (XO_on hd)
  --> T : ℕ → ℕ → ℕ → ℝ;  t : ∀ (a i : ℕ), Tendsto (fun x => T x a i) atTop (𝓝 (XO d a i))
  --> o : ∀ᶠ (k : ℕ) in atTop, ∀ a < un d, ∀ b < un d, Bf (range (un d)) (fun a b => ∫ (x : ℝ), sb d k a x * sb d k b x) (T k a) (T k b) = de a b
  have B {g : ℕ → ℝ → ℝ} (h : ∀ a, Sm (g a)) (x y) := ((HI.ss (range (un d)) (range (un d)) x y fun a _ b _ => ((h a).mul (h b)).h).e).trans (Bf_mat _ _ _ _)
  --> B : ∀ {g : ℕ → ℝ → ℝ}, (∀ (a : ℕ), Sm (g a)) → ∀ (x y : ℕ → ℝ), ∫ (x_1 : ℝ), (∑ i ∈ range (un d), x i * g i x_1) * ∑ j ∈ range (un d), y j * g j x_1 = Bf (range (un d)) (fun i j => ∫ (x : ℝ), g i x * g j x) x y
  have S (k a) := Sm.sum (range (un d)) (T k a) (s k)
  --> S : ∀ (k a : ℕ), Sm fun x => ∑ i ∈ range (un d), T k a i * sb d k i x
  refine ⟨fun k a x => ∑ i ∈ range (un d), T k a i * sb d k i x, S, fun k a x z => ?_, by simpa only [B (s _)] using o, fun i h a b => ?_, fun a b => ?_⟩
  --> k a : ℕ;  x : ℝ;  z : ∑ i ∈ range (un d), T k a i * sb d k i x ≠ 0  ⊢ UX d 0 < x ∧ x < UX d nU
  · obtain ⟨i, _, z⟩ := exists_ne_zero_of_sum_ne_zero z; /-> i : ℕ;  left✝ : i ∈ range (un d);  z : T k a i * sb d k i x ≠ 0 -/ simpa using mt (sb0 hd k i x) (right_ne_zero_of_mul z)
  --> i : ℕ;  h : i < nU;  a b : ℕ
  --> ⊢ Tendsto (fun k => ∫ (x : ℝ) in UX d i..UX d (i + 1), (∑ i ∈ range (un d), T k a i * sb d k i x) * ∑ i ∈ range (un d), T k b i * sb d k i x) atTop (𝓝 (CeL d i a b))
  · rw [CeL_eq]; exact (Bf_lim (fun p _ q _ => sb_cell hd h p q) (t a) (t b)).congr fun k =>
      (HI.bf _ _ _ fun p q => ich_hi hd h ((s k p).mul (s k q))).e.symm.trans (ich_hi hd h ((S k a).mul (S k b))).e
  --> a b : ℕ
  --> ⊢ Tendsto (fun k => ∫ (x : ℝ), deriv (fun x => ∑ i ∈ range (un d), T k a i * sb d k i x) x * deriv (fun x => ∑ i ∈ range (un d), T k b i * sb d k i x) x) atTop (𝓝 (K1 d a b))
  · have D (k a x) : deriv (fun x => ∑ i ∈ range (un d), T k a i * sb d k i x) x = ∑ i ∈ range (un d), T k a i * deriv (sb d k i) x := Dv_sum _ _ (s k) 1 x
    simp only [D, fun k => B fun a => (s k a).der, K1, Bf_mat]; /-> ⊢ Tendsto (fun k => Bf (range (un d)) (fun i j => ∫ (x : ℝ), deriv (sb d k i) x * deriv (sb d k j) x) (T k a) (T k b)) atTop (𝓝 (Bf (range (un d)) (K0 d) (XO d a) (XO d b))) -/ exact Bf_lim (fun p _ q _ => sb_kin hd p q) (t a) (t b)

end

end
section
open MeasureTheory Finset Filter Topology Numerics
noncomputable section
/-! The upper bound. -/
def Ks (s d i j : ℕ) := Real.exp (-pa s * pd s^2) + if wlo s (i/pq s) ≤ j/pq s ∧ j/pq s < wlo s (i/pq s) + pw s then KC 0 d s (i/pq s) (j/pq s) + KC 1 d s (i/pq s) (j/pq s) * (UX d i - UX d j) else 0
lemma chord_bd {a lo hi h t u : ℝ} (a0 : 0 ≤ a) (l : lo < t) (r : t < hi) (e : |t-u| ≤ h) : Real.exp (-a*t^2) ≤ chord 0 a lo hi h + chord 1 a lo hi h * u := by
  simp only [chord, if_true, one_ne_zero, if_false]; generalize max lo (min hi 0) = z
  --> z : ℝ
  --> ⊢ Real.exp (-a * t ^ 2) ≤ Real.exp (a * z ^ 2 - 2 * a * z * lo) - (Real.exp (a * z ^ 2 - 2 * a * z * hi) - Real.exp (a * z ^ 2 - 2 * a * z * lo)) / (hi - lo) * lo + |(Real.exp (a * z ^ 2 - 2 * a * z * hi) - Real.exp (a * z ^ 2 - 2 * a * z * lo)) / (hi - lo)| * h + (Real.exp (a * z ^ 2 - 2 * a * z * hi) - Real.exp (a * z ^ 2 - 2 * a * z * lo)) / (hi - lo) * u
  have p : 0 < hi - lo := by linarith
  have c := convexOn_exp.2 (Set.mem_univ (a*z^2-2*a*z*lo)) (Set.mem_univ (a*z^2-2*a*z*hi)) (div_pos (sub_pos.2 r) p).le (div_pos (sub_pos.2 l) p).le (by field_simp; /-> ⊢ hi - t + (t - lo) = hi - lo -/ ring)
  --> c : Real.exp (((hi - t) / (hi - lo)) • (a * z ^ 2 - 2 * a * z * lo) + ((t - lo) / (hi - lo)) • (a * z ^ 2 - 2 * a * z * hi)) ≤ ((hi - t) / (hi - lo)) • Real.exp (a * z ^ 2 - 2 * a * z * lo) + ((t - lo) / (hi - lo)) • Real.exp (a * z ^ 2 - 2 * a * z * hi)
  simp only [smul_eq_mul] at c
  --> c : Real.exp ((hi - t) / (hi - lo) * (a * z ^ 2 - 2 * a * z * lo) + (t - lo) / (hi - lo) * (a * z ^ 2 - 2 * a * z * hi)) ≤ (hi - t) / (hi - lo) * … + (t - lo) / (hi - lo) * …
  refine (Real.exp_le_exp.2 ((le_add_of_nonneg_right (mul_nonneg a0 (sq_nonneg (t-z)))).trans_eq (by field_simp; ring))).trans (c.trans ?_)
  --> ⊢ (hi - t) / (hi - lo) * … + (t - lo) / (hi - lo) * … ≤ … - … * lo + |…| * h + (Real.exp (a * z ^ 2 - 2 * a * z * hi) - Real.exp (a * z ^ 2 - 2 * a * z * lo)) / (hi - lo) * u
  generalize Real.exp (a*z^2-2*a*z*lo) = A; generalize Real.exp _ = B
  --> A B : ℝ
  --> ⊢ (hi - t) / (hi - lo) * A + (t - lo) / (hi - lo) * B ≤ A - (B - A) / (hi - lo) * lo + |(B - A) / (hi - lo)| * h + (B - A) / (hi - lo) * u
  rw [show (hi-t)/(hi-lo)*A + (t-lo)/(hi-lo)*B = A + (B-A)/(hi-lo)*(t-lo) by field_simp; ring]; generalize (B-A)/(hi-lo) = g
  --> g : ℝ  ⊢ A + g * (t - lo) ≤ A - g * lo + |g| * h + g * u
  linarith [(le_abs_self _).trans ((abs_mul g (t-u)).trans_le (mul_le_mul_of_nonneg_left e (abs_nonneg g)))]
def ob3 (a : ℕ) (I : J3) := orb a I.1 I.2.1 I.2.2
def hv (m : ℕ) (I : J3) := HV m I.1 I.2.1 I.2.2
def hw (t m : ℕ) (I : J3) := HW t m I.1 I.2.1 I.2.2
def iX (a : ℕ) : J3 := (ix a 0, ix a 1, ix a 2)
def eb (a : ℕ) (I : J3) := dl (ps I.1 I.2.1 I.2.2) a
def gv (u : J3 → ℝ) (K : J3) := ∑ I ∈ bx un, u I * k3 fv K I
def kin3 (K : ℕ → ℕ → ℕ → ℝ) (I J : J3) := K 0 I.1 J.1 * de I.2.1 J.2.1 * de I.2.2 J.2.2 + de I.1 J.1 * K 1 I.2.1 J.2.1 * de I.2.2 J.2.2 + de I.1 J.1 * de I.2.1 J.2.1 * K 2 I.2.2 J.2.2
def cel (c : ℕ → ℕ → ℕ → ℕ → ℝ) (a b : ℕ) (n : J3) := Bf (bx un) (fun I J => c 0 n.1 I.1 J.1 * c 1 n.2.1 I.2.1 J.2.1 * c 2 n.2.2 I.2.2 J.2.2) (ob3 a) (ob3 b)
def CB := bx fun _ => nU
def xk (s a b : ℕ) : ℝ := if a < nX ∧ b < nX then xm s a b else 0
def bee (c : ℕ → ℕ → J3 → ℝ) (s : ℕ) := ∑ a ∈ range nO, ∑ b ∈ range nO, Numerics.wp a b * (2 * Bf CB (k3 (Ks s)) (c a a) (c b b) - xk s a b * Bf CB (k3 (Ks s)) (c a b) (c a b))
def ben (c : J3 → ℝ) := ∑ A ∈ range 3, ∑ s ∈ range nA, ZN A * nc s * ∑ n ∈ CB, p3 (fun d => gl d A s) n * c n
def vU (y : Space) := -∑ A ∈ range 3, ∑ s ∈ range nA, ZN A * nc s * gk (na s) y (RR A)
def wU (y z : Space) := ∑ s ∈ range nB, pc s * gk (pa s) y z
lemma vU_c : Continuous vU := by unfold vU; /-> ⊢ Continuous fun y => -∑ A ∈ range 3, ∑ s ∈ range nA, ZN A * nc s * gk (na s) y (RR A) -/ fun_prop
lemma wU_c : C2 wU := by unfold C2 wU gk; /-> ⊢ Continuous fun p => ∑ s ∈ range nB, pc s * Real.exp (-pa s * ‖p.1 - p.2‖ ^ 2) -/ fun_prop
lemma ZN_nn (A) : 0 ≤ ZN A := by unfold ZN; /-> ⊢ 0 ≤ ↑(if A = 0 then 8 else if A = 1 then 9 else 1) -/ positivity
lemma gk_pd {a} (h : 0 < a) {f : Space → ℝ} (s : Sm f) : 0 ≤ I2 (gk a) f f := by
  have c := s.c
  --> c : Continuous f
  let F (p : Space × Space) (t : Space) := (f p.1 * f p.2) * (gk (2*a) t p.1 * gk (2*a) t p.2)
  have I (p : Space × Space) (r) := (gk_feat h p.1 p.2).mul r
  --> I : ∀ (p : Space × Space) (r : ℝ), HI (fun x => r * (gk (2 * a) x p.1 * gk (2 * a) x p.2)) (r * (√(Real.pi / (2 * a + 2 * a)) ^ 3 * gk a p.1 p.2))
  have N (p : Space × Space) : ∫ t, ‖F p t‖ = |f p.1 * f p.2| * (√(Real.pi/(2*a+2*a))^3 * gk a p.1 p.2) :=
    ((I p |f p.1 * f p.2|).cf (g := fun t => ‖F p t‖) fun t => by simp [F, gk]).e
  have J : Integrable (Function.uncurry F) (volume.prod volume) := (integrable_prod_iff (Continuous.aestronglyMeasurable (by simp only [F, Function.uncurry_def, gk]; fun_prop))).2
    ⟨.of_forall fun p => (I p (f p.1 * f p.2)).i, ((hi ((s.two s).ig (F := fun p => |f p.1 * f p.2| * (√(Real.pi/(2*a+2*a))^3 * gk a p.1 p.2)) (by unfold gk; fun_prop) fun p z => by simp only [z]; simp)).cf
      N).i⟩
  refine nonneg_of_mul_nonneg_right (a := √(Real.pi/(2*a+2*a))^3) ?_ (by positivity)
  --> ⊢ 0 ≤ √(Real.pi / (2 * a + 2 * a)) ^ 3 * I2 (gk a) f f
  rw [← (((I2_hi (gk_c a) s s).mul (√(Real.pi/(2*a+2*a))^3)).cf (g := fun p => ∫ t, F p t) fun p => (I p (f p.1 * f p.2)).e.trans (by ring)).e, integral_integral_swap J]
  --> ⊢ 0 ≤ ∫ (y : Space) (x : Space × Space), F x y
  refine integral_nonneg fun t => ?_
  --> t : Space  ⊢ 0 t ≤ ∫ (x : Space × Space), F x t
  have := s.hw (w := gk (2*a) t) (by unfold gk; /-> ⊢ Continuous fun z => Real.exp (-(2 * a) * ‖t - z‖ ^ 2) -/ fun_prop)
  --> this : HI (fun x => gk (2 * a) t x * f x) (∫ (x : Space), gk (2 * a) t x * f x)
  exact (mul_self_nonneg _).trans_eq ((this.pr this).cf fun p => by simp only [F]; ring).e.symm
lemma A3_eq (v x y z) : A3 v x y z = gv (fun I => vec v I.1 I.2.1 I.2.2) (x,y,z) := by
  simp only [A3, A2, A1, gv, sum_bx, k3, mul_sum]; rw [sum_comm, sum_comm (s := range (un 0))]; sc j _; rw [sum_comm]; /-> j : ℕ;  x✝ : j ∈ range (un 1)  ⊢ ∑ y_1 ∈ range (un 0), ∑ x_1 ∈ range (un 2), fv 2 z x_1 * (fv 1 y j * (fv 0 x y_1 * vec v y_1 j x_1)) = ∑ x_1 ∈ range (un 0), ∑ x_2 ∈ range (un 2), vec v x_1 j x_2 * (fv 0 x x_1 * fv 1 y j * fv 2 z x_2) -/ sr
lemma vec_w {m t} (h : m < nK) (k : t < 2) (i j l) : vec (3*m+t) i j l = HW t m i j l := by
  rw [vec, show (3*m+t)/3 = m by omega, show (3*m+t)%3 = t by omega, if_pos h, if_neg k.ne]
lemma den_orb (a x y z) : den (a+2) x y z = gv (ob3 a) (x,y,z) := by
  rw [den, if_neg (by omega), A3_eq]; congr 1; ext I; rw [vec, if_neg (by omega)]; /-> I : J3  ⊢ orb (3 * nK + (a + 2 - 2) - 3 * nK) I.1 I.2.1 I.2.2 = ob3 a I -/ simp [ob3]
lemma QF_eq (s a b) : QF s a b = Bf (bx ug) (k3 fun d => GG d s) (fun K => dn a b K.1 K.2.1 K.2.2) fun K => dn a b K.1 K.2.1 K.2.2 := by
  simp only [QF, Bf, sum_bx, k3, mul_sum]; sr
lemma cel_eq (a b) : cel CeL a b = fun n => ∑ K ∈ bx ug, (gv (ob3 a) K * gv (ob3 b) K) * k3 Lg K n := by
  ext n; simp only [mul_comm _ (k3 Lg _ _), gv]; rw [← Bf_rf]; refine Bf_cg fun I _ J _ => ?_; simp only [CeL, s3, k3]; sr
lemma sym_nn (s : Finset ℕ) (g : ℕ → ℕ → ℝ) (h : ∀ a ∈ s, ∀ b ∈ s, 0 ≤ g a b + g b a) : 0 ≤ ∑ a ∈ s, ∑ b ∈ s, g a b := by
  have := sum_nonneg fun a ha => sum_nonneg (h a ha); simp only [sum_add_distrib] at this; rw [sum_comm (f := fun a b => g b a)] at this; /-> this : 0 ≤ ∑ x ∈ s, ∑ x_1 ∈ s, g x x_1 + ∑ y ∈ s, ∑ x ∈ s, g y x -/ linarith
lemma wp_sym (a b) : Numerics.wp a b = Numerics.wp b a := by unfold Numerics.wp; /-> ⊢ 0.25001 * (wq 0 a * wq 0 b) - wq 1 a * wq 1 b = 0.25001 * (wq 0 b * wq 0 a) - wq 1 b * wq 1 a -/ ring
variable [Fa]
lemma up_red (up ψ) (h : (Sys up).IsState ψ) : (Sys up).energy ψ ≤ En cu (Pot vU wU) ψ + Enn := by
  have := reduce h (Pot_c vU_c wU_c) (-1) 0 (fun A => ZN A * 0.000000000001) pe (fun A _ => by have := ZN_nn A; positivity) F_urad.1 fun x r n m => by
    --> x : Cfg;  r : ∀ (i : Fin 18), x i ∈ region;  n : ∀ (i : Fin 18) (A : ℕ), x i ≠ RR A
    --> m : ∀ (i j : Fin 18), j < i → x i ≠ x j
    --> ⊢ -1 * (Pot vU wU x + 0 - Pot (fun y => -∑ A ∈ range 3, ZZ A / ‖y - RR A‖) (fun y z => 1 / ‖y - z‖) x) ≤ Pot (fun y => ∑ A ∈ range 3, ZN A * 1e-12 / ‖y - RR A‖ ^ 2) (fun y z => pe / ‖y - z‖ ^ 2) x
    rw [add_zero, neg_one_mul, neg_sub, sub_le_iff_le_add, Pot_add]; refine Pot_le (fun i => ?_) fun i j l => ?_
    --> i : Fin 18
    --> ⊢ -∑ A ∈ range 3, ZZ A / ‖x i - RR A‖ ≤ ∑ A ∈ range 3, ZN A * 1e-12 / ‖x i - RR A‖ ^ 2 + vU (x i)
    · simp only [vU, ← sum_neg_distrib (s := range 3), ← sum_add_distrib]; sl A _
      --> A : ℕ;  x✝ : A ∈ range 3
      --> ⊢ -(ZZ A / ‖x i - RR A‖) ≤ ZN A * 1e-12 / ‖x i - RR A‖ ^ 2 + -∑ s ∈ range nA, ZN A * nc s * gk (na s) (x i) (RR A)
      have p := norm_pos_iff.2 (sub_ne_zero.2 (n i A)); obtain ⟨k, hk, h⟩ := rcell p.le (diam (r i) (RR_reg A))
      --> p : 0 < ‖x i - RR A‖;  k : ℕ;  hk : k < nG;  h : rg k ≤ ‖x i - RR A‖ ∧ ‖x i - RR A‖ ≤ rg (k + 1)
      have := mul_nonneg (ZN_nn A) (rc_le h p (F_urad.2 k hk).1 (sum_le_sum fun s _ => tl_le0 h _ _))
      --> this : 0 ≤ ZN A * (1 / ‖x i - RR A‖ + 1e-12 / ‖x i - RR A‖ ^ 2 + ∑ i_1 ∈ range nA, -nc i_1 * Real.exp (-na i_1 * ‖x i - RR A‖ ^ 2))
      simp only [mul_assoc, ← mul_sum, ← ZZ_eq, gk, neg_mul, sum_neg_distrib, div_eq_mul_inv] at this ⊢; /-> this : 0 ≤ ZN A * (1 * ‖x i - RR A‖⁻¹ + 1e-12 * (‖x i - RR A‖ ^ 2)⁻¹ + -∑ x_1 ∈ range nA, nc x_1 * Real.exp (-(na x_1 * ‖x i - RR A‖ ^ 2)))  ⊢ -(ZN A * ‖x i - RR A‖⁻¹) ≤ ZN A * (1e-12 * (‖x i - RR A‖ ^ 2)⁻¹) + -(ZN A * ∑ i_1 ∈ range nA, nc i_1 * Real.exp (-(na i_1 * ‖x i - RR A‖ ^ 2))) -/ linarith
    --> i j : Fin 18;  l : j < i  ⊢ 1 / ‖x i - x j‖ ≤ pe / ‖x i - x j‖ ^ 2 + wU (x i) (x j)
    · have p := norm_pos_iff.2 (sub_ne_zero.2 (m i j l)); obtain ⟨k, hk, h⟩ := rcell p.le (diam (r i) (r j))
      --> p : 0 < ‖x i - x j‖;  k : ℕ;  hk : k < nG;  h : rg k ≤ ‖x i - x j‖ ∧ ‖x i - x j‖ ≤ rg (k + 1)
      have := rc_le h p (F_urad.2 k hk).2 (sum_le_sum fun s _ => tl_le0 h _ _); rw [neg_div] at this; unfold wU gk; /-> this : 0 ≤ -(1 / ‖x i - x j‖) + pe / ‖x i - x j‖ ^ 2 + ∑ i_1 ∈ range nB, pc i_1 * Real.exp (-pa i_1 * ‖x i - x j‖ ^ 2)  ⊢ 1 / ‖x i - x j‖ ≤ pe / ‖x i - x j‖ ^ 2 + ∑ s ∈ range nB, pc s * Real.exp (-pa s * ‖x i - x j‖ ^ 2) -/ linarith
  --> this : -1 * (En (1 / 2) (Pot vU wU) ψ + 0 + nuclearRepulsion nuclei - (Sys up).energy ψ) ≤ (4 * ∑ A ∈ range 3, ZN A * 1e-12 + 36 * pe) * ∑ i, KE ψ i
  rw [Enn_eq, show ∑ A ∈ range 3, ZN A * 0.000000000001 = 0.000000000018 by norm_num [sum_range_succ, ZN]] at this; simp only [En, cu] at this ⊢; /-> this : -1 * ((1 / 2 * ∑ i, KE ψ i + ∫ (x : Cfg), Pot vU wU x * ψ x ^ 2) + 0 + Enn - (Sys up).energy ψ) ≤ (4 * 18e-12 + 36 * pe) * ∑ i, KE ψ i  ⊢ (Sys up).energy ψ ≤ ((0.5 + 72e-12 + 36 * pe) * ∑ i, KE ψ i + ∫ (x : Cfg), Pot vU wU x * ψ x ^ 2) + Enn -/ linarith
lemma Ks_bd {s d i j x y} (hs : s < nB) (hd : d < 3) (hi : i < nU) (hj : j < nU) (hx : x ∈ Set.Ioc (UX d i) (UX d (i+1))) (hy : y ∈ Set.Ioc (UX d j) (UX d (j+1))) : gs (pa s) y x ≤ Ks s d i j := by
  obtain ⟨-, a0, e, q0, d0, -⟩ := F_upos.2 s hs
  --> a0 : 0 < pa s;  e : pq s * pn s = nU;  q0 : 0 < pq s;  d0 : 0 ≤ pd s
  have c {i x} (hi : i < nU) (hx : x ∈ Set.Ioc (UX d i) (UX d (i+1))) : i/pq s < pn s ∧ xc d s (i/pq s) < x ∧ x ≤ xc d s (i/pq s+1) ∧ x - UX d i ≤ hm d s (i/pq s) :=
    ⟨Nat.div_lt_of_lt_mul (by omega), (UX_le hd (min_le_of_left_le (Nat.div_mul_le_self _ _)) hi.le).trans_lt hx.1,
      hx.2.trans (UX_le hd (le_min (by rw [mul_comm]; exact Nat.lt_mul_div_succ i q0) hi) (min_le_right _ _)), (sub_le_sub_right hx.2 _).trans (F_hm d hd s hs i hi)⟩
  obtain ⟨i0, i1, i2, i3⟩ := c hi hx; obtain ⟨j0, j1, j2, j3⟩ := c hj hy
  --> i0 : i / pq s < pn s;  i1 : xc d s (i / pq s) < x;  i2 : x ≤ xc d s (i / pq s + 1)
  --> i3 : x - UX d i ≤ hm d s (i / pq s);  j0 : j / pq s < pn s;  j1 : xc d s (j / pq s) < y
  --> j2 : y ≤ xc d s (j / pq s + 1);  j3 : y - UX d j ≤ hm d s (j / pq s)
  unfold Ks; split_ifs with w
  --> w : wlo s (i / pq s) ≤ j / pq s ∧ j / pq s < wlo s (i / pq s) + pw s
  --> ⊢ gs (pa s) y x ≤ Real.exp (-pa s * pd s ^ 2) + (KC 0 d s (i / pq s) (j / pq s) + KC 1 d s (i / pq s) (j / pq s) * (UX d i - UX d j))
  · refine le_add_of_nonneg_of_le (Real.exp_pos _).le (chord_bd a0.le (by linarith) (by linarith) (abs_le'.2 ⟨le_max_of_le_left ?_, le_max_of_le_right ?_⟩)) <;> linarith [hx.1, hy.1]
  --> w : ¬(wlo s (i / pq s) ≤ j / pq s ∧ j / pq s < wlo s (i / pq s) + pw s)
  --> ⊢ gs (pa s) y x ≤ Real.exp (-pa s * pd s ^ 2) + 0
  rw [add_zero]; refine Real.exp_le_exp.2 (mul_le_mul_of_nonpos_left ?_ (by linarith))
  --> ⊢ pd s ^ 2 ≤ (x - y) ^ 2
  rw [← sq_abs (x-y)]; /-> ⊢ pd s ^ 2 ≤ |x - y| ^ 2 -/ refine pow_le_pow_left₀ d0 (le_abs.2 (((F_band d hd s hs _ i0 _ j0).resolve_left w).imp ?_ ?_)) 2 <;> intro <;> linarith
lemma GG_eq {s} (hs : s < nB) (d k) {l} (hl : l < ug d) : GG d s k l = ∑ i ∈ range nU, ∑ j ∈ range nU, Lg d k i * Ks s d i j * Lg d l j := by
  obtain ⟨-, -, e, -, -, w⟩ := F_upos.2 s hs
  --> e : pq s * pn s = nU;  w : pw s ≤ pn s
  simp only [Ks, mul_add, add_mul, sum_add_distrib]; rw [GG]; congr 1
  --> ⊢ Real.exp (-pa s * pd s ^ 2) * (Numerics.LT d k * Numerics.LT d l) = ∑ x ∈ range nU, ∑ x_1 ∈ range nU, Lg d k x * Real.exp (-pa s * pd s ^ 2) * Lg d l x_1
  · rw [Numerics.LT, Numerics.LT, ss]; simp only [mul_sum]; /-> ⊢ ∑ x ∈ range nU, ∑ i ∈ range nU, Real.exp (-pa s * pd s ^ 2) * (Lg d k x * Lg d l i) = … -/ sr
  --> ⊢ ∑ i ∈ range (pn s), (CM 0 d s k i * CY 0 d s l i + CM 1 d s k i * CY 1 d s l i) = ∑ x ∈ range nU, ∑ x_1 ∈ range nU, (Lg d k x * if wlo s (x / pq s) ≤ x_1 / pq s ∧ x_1 / pq s < wlo s (x / pq s) + pw s then KC 0 d s (x / pq s) (x_1 / pq s) + KC 1 d s (x / pq s) (x_1 / pq s) * (UX d x - UX d x_1) else 0) * Lg d l x_1
  rw [← e, mul_comm, sum_dm]; sc I hI
  --> I : ℕ;  hI : I ∈ range (pn s)
  --> ⊢ CM 0 d s k I * CY 0 d s l I + CM 1 d s k I * CY 1 d s l I = ∑ j ∈ range (pq s), ∑ x ∈ range (pn s * pq s), (Lg d k (I * pq s + j) * if wlo s ((I * pq s + j) / pq s) ≤ x / pq s ∧ x / pq s < wlo s ((I * pq s + j) / pq s) + pw s then KC 0 d s ((I * pq s + j) / pq s) (x / pq s) + KC 1 d s ((I * pq s + j) / pq s) (x / pq s) * (UX d (I * pq s + j) - UX d x) else 0) * Lg d l x
  have W : wlo s I + pw s ≤ pn s := by unfold wlo; /-> ⊢ min (I - pw s / 2) (pn s - pw s) + pw s ≤ pn s -/ omega
  trans ∑ J ∈ Ico (wlo s I) (wlo s I + pw s), ∑ t ∈ range (pq s), ∑ u ∈ range (pq s), Lg d k (I*pq s+t) * (KC 0 d s I J + KC 1 d s I J * (UX d (I*pq s+t) - UX d (J*pq s+u))) * Lg d l (J*pq s+u)
  --> ⊢ … = ∑ J ∈ Ico (wlo s I) (wlo s I + pw s), ∑ t ∈ range (pq s), ∑ u ∈ range (pq s), Lg d k (I * pq s + t) * (KC 0 d s I J + KC 1 d s I J * (UX d (I * pq s + t) - UX d (J * pq s + u))) * Lg d l (J * pq s + u)
  · simp only [CY, mr hI, hl, and_self, if_true, one_ne_zero, if_false, mul_sum, ← sum_add_distrib]; rw [sum_Ico_eq_sum_range, Nat.add_sub_cancel_left]; sc j hj; have hj := mr hj
    --> j : ℕ;  hj✝ : j ∈ range (pw s);  hj : j < pw s
    --> ⊢ CM 0 d s k I * (KT 0 d s (I * pw s + j) * CM 0 d s l (wlo s I + j) - KT 1 d s (I * pw s + j) * CM 1 d s l (wlo s I + j)) + CM 1 d s k I * (KT 1 d s (I * pw s + j) * CM 0 d s l (wlo s I + j)) = ∑ t ∈ range (pq s), ∑ u ∈ range (pq s), Lg d k (I * pq s + t) * (KC 0 d s I (wlo s I + j) + KC 1 d s I (wlo s I + j) * (UX d (I * pq s + t) - UX d ((wlo s I + j) * pq s + u))) * Lg d l ((wlo s I + j) * pq s + u)
    simp only [KT, dm1 hj, dm2 hj, CM, mr hI, show wlo s I + j < pn s by omega, if_true, one_ne_zero, if_false]
    --> ⊢ (∑ x ∈ range (pq s), 1 * Lg d k (I * pq s + x)) * (KC 0 d s I (wlo s I + j) * ∑ x ∈ range (pq s), 1 * Lg d l ((wlo s I + j) * pq s + x) - KC 1 d s I (wlo s I + j) * ∑ x ∈ range (pq s), UX d ((wlo s I + j) * pq s + x) * Lg d l ((wlo s I + j) * pq s + x)) + (∑ x ∈ range (pq s), UX d (I * pq s + x) * Lg d k (I * pq s + x)) * (KC 1 d s I (wlo s I + j) * ∑ x ∈ range (pq s), 1 * Lg d l ((wlo s I + j) * pq s + x)) = …
    rw [sum_mul, sum_mul, ← sum_add_distrib]; sc t _; simp only [mul_sum, ← sum_sub_distrib, ← sum_add_distrib]; /-> t : ℕ;  x✝ : t ∈ range (pq s)  ⊢ ∑ x ∈ range (pq s), (1 * Lg d k (I * pq s + t) * (KC 0 d s I (wlo s I + j) * (1 * Lg d l ((wlo s I + j) * pq s + x)) - KC 1 d s I (wlo s I + j) * (UX d ((wlo s I + j) * pq s + x) * Lg d l ((wlo s I + j) * pq s + x))) + UX d (I * pq s + t) * Lg d k (I * pq s + t) * (KC 1 d s I (wlo s I + j) * (1 * Lg d l ((wlo s I + j) * pq s + x)))) = … -/ sr
  --> ⊢ ∑ J ∈ Ico (wlo s I) (wlo s I + pw s), ∑ t ∈ range (pq s), ∑ u ∈ range (pq s), Lg d k (I * pq s + t) * (KC 0 d s I J + KC 1 d s I J * (UX d (I * pq s + t) - UX d (J * pq s + u))) * Lg d l (J * pq s + u) = …
  rw [sum_comm]; sc t ht
  --> t : ℕ;  ht : t ∈ range (pq s)  ⊢ (long)
  rw [sum_dm, show Ico (wlo s I) (wlo s I + pw s) = (range (pn s)).filter fun J => wlo s I ≤ J ∧ J < wlo s I + pw s by ext; simp; omega, sum_filter]; sc J _
  --> J : ℕ;  x✝ : J ∈ range (pn s)
  --> ⊢ (if wlo s I ≤ J ∧ J < wlo s I + pw s then … else 0) = ∑ j ∈ range (pq s), (Lg d k (I * pq s + t) * if wlo s ((I * pq s + t) / pq s) ≤ (J * pq s + j) / pq s ∧ (J * pq s + j) / pq s < wlo s ((I * pq s + t) / pq s) + pw s then KC 0 d s ((I * pq s + t) / pq s) ((J * pq s + j) / pq s) + KC 1 d s ((I * pq s + t) / pq s) ((J * pq s + j) / pq s) * (UX d (I * pq s + t) - UX d (J * pq s + j)) else 0) * Lg d l (J * pq s + j)
  split_ifs with c
  --> c : wlo s I ≤ J ∧ J < wlo s I + pw s  ⊢ (long)
  · sc u hu; /-> u : ℕ;  hu : u ∈ range (pq s)  ⊢ … = (Lg d k (I * pq s + t) * if wlo s ((I * pq s + t) / pq s) ≤ (J * pq s + u) / pq s ∧ (J * pq s + u) / pq s < … then KC 0 d s ((I * pq s + t) / pq s) ((J * pq s + u) / pq s) + KC 1 d s ((I * pq s + t) / pq s) ((J * pq s + u) / pq s) * (UX d (I * pq s + t) - UX d (J * pq s + u)) else 0) * Lg d l (J * pq s + u) -/ rw [dm1 (mr ht), dm1 (mr hu), if_pos c]
  --> c : ¬(wlo s I ≤ J ∧ J < wlo s I + pw s)
  --> ⊢ 0 = ∑ j ∈ range (pq s), (Lg d k (I * pq s + t) * if wlo s ((I * pq s + t) / pq s) ≤ (J * pq s + j) / pq s ∧ (J * pq s + j) / pq s < wlo s ((I * pq s + t) / pq s) + pw s then KC 0 d s ((I * pq s + t) / pq s) ((J * pq s + j) / pq s) + KC 1 d s ((I * pq s + t) / pq s) ((J * pq s + j) / pq s) * (UX d (I * pq s + t) - UX d (J * pq s + j)) else 0) * Lg d l (J * pq s + j)
  · exact (sum_eq_zero fun u hu => by rw [dm1 (mr ht), dm1 (mr hu), if_neg c]; simp).symm
lemma iX_mem {a} (h : a < nO) : iX a ∈ bx un := mem_bx.2 (all3 (F_pos.1 a h).1)
lemma eb_sum {a} (h : a < nO) (g : J3 → ℝ) : ∑ I ∈ bx un, eb a I * g I = g (iX a) := by
  rw [sum_eq_single_of_mem _ (iX_mem h)]; /-> ⊢ eb a (iX a) * g (iX a) = g (iX a) -/ simp [eb, iX, (F_pos.1 a h).2, dl]
  --> ⊢ ∀ b ∈ bx un, b ≠ iX a → eb a b * g b = 0
  intro I hI n; obtain ⟨i, j, k⟩ := mem_bx.1 hI
  --> I : J3;  hI : I ∈ bx un;  n : I ≠ iX a;  i : I.1 < un 0;  j : I.2.1 < un 1;  k : I.2.2 < un 2
  --> ⊢ eb a I * g I = 0
  rw [eb, dl, if_neg, Nat.cast_zero, zero_mul]; rintro rfl; obtain ⟨p, q, r⟩ := (F_pos.2 _ i _ j _ k).resolve_left h.not_ge; /-> h : ps I.1 I.2.1 I.2.2 < nO;  n : I ≠ iX (ps I.1 I.2.1 I.2.2);  p : ix (ps I.1 I.2.1 I.2.2) 0 = I.1;  q : ix (ps I.1 I.2.1 I.2.2) 1 = I.2.1;  r : ix (ps I.1 I.2.1 I.2.2) 2 = I.2.2  ⊢ False -/ exact n (by rw [iX, p, q, r])
lemma Bf_eb {a} (h : a < nO) (A u) : Bf (bx un) A (eb a) u = ∑ J ∈ bx un, u J * A (iX a) J := by simp only [Bf, mul_assoc, ← mul_sum, eb_sum h]; /-> ⊢ ∑ i ∈ bx un, A (iX a) i * u i = ∑ J ∈ bx un, u J * A (iX a) J -/ sr
lemma ob3_eq (a) : ob3 a = fun I => eb a I - ∑ m ∈ range nK, HY m a * hv m I := rfl
lemma Bf_ob {A} (s : ∀ I J, A I J = A J I) (a b) : Bf (bx un) A (ob3 a) (ob3 b) = Bf (bx un) A (eb a) (eb b) - ∑ m ∈ range nK, (HY m a * Bf (bx un) A (eb b) (hv m) + HY m b * Bf (bx un) A (eb a) (hv m))
    + ∑ m ∈ range nK, ∑ n ∈ range nK, HY m a * HY n b * Bf (bx un) A (hv m) (hv n) := by
  rw [ob3_eq a, Bf_subl, Bf_suml, ob3_eq b]; simp only [Bf_subr, Bf_sumr, mul_sub, sum_sub_distrib, sum_add_distrib, Bf_sym s (hv _) (eb b), mul_sum, mul_assoc]; ring
lemma ob_on {a b} (ha : a < nO) (hb : b < nO) : Bf (bx un) de (ob3 a) (ob3 b) = de a b := by
  have e {a} (h : a < nO) (u) : Bf (bx un) de (eb a) u = u (iX a) := by rw [Bf_eb h]; /-> ⊢ ∑ J ∈ bx un, u J * de (iX a) J = u (iX a) -/ simp [de, iX_mem h]
  have g (m n) : Bf (bx un) de (hv m) (hv n) = HG m n := Eq.trans (by sc I h; simp [de, h]) (sum_bx un fun I => hv m I * hv n I)
  have y (a m) (h : m < nK) : hv m (iX a) = HG m m * HY m a / 2 + ∑ n ∈ range m, HG m n * HY n a := by
    have := F_hg m h; rw [HY.eq_1 m a]; simp only [hv, iX]; field_simp; /-> this : 0 < HG m m  ⊢ HV m (ix a 0) (ix a 1) (ix a 2) = HV m (ix a 0) (ix a 1) (ix a 2) - ∑ x ∈ range m, HG m x * HY x a + ∑ x ∈ range m, HG m x * HY x a -/ ring
  have sy (m n) : HG m n = HG n m := by unfold HG; /-> ⊢ ∑ i ∈ range (un 0), ∑ j ∈ range (un 1), ∑ k ∈ range (un 2), HV m i j k * HV n i j k = ∑ i ∈ range (un 0), ∑ j ∈ range (un 1), ∑ k ∈ range (un 2), HV n i j k * HV m i j k -/ sr
  have k (K) (h : K ≤ nK) : ∑ m ∈ range K, ∑ n ∈ range K, HY m a * HY n b * HG m n = ∑ m ∈ range K, (HY m a * hv m (iX b) + HY m b * hv m (iX a)) := by
    induction K with
    --> h : 0 ≤ nK  ⊢ ∑ m ∈ range 0, ∑ n ∈ range 0, HY m a * HY n b * HG m n = ∑ m ∈ range 0, …
    | zero => simp
    | succ K ih =>
      --> ih : K ≤ nK → ∑ m ∈ range K, ∑ n ∈ range K, HY m a * HY n b * HG m n = ∑ m ∈ range K, (HY m a * hv m (iX b) + HY m b * hv m (iX a))
      --> h : K + 1 ≤ nK
      --> ⊢ ∑ m ∈ range (K + 1), ∑ n ∈ range (K + 1), HY m a * HY n b * HG m n = ∑ m ∈ range (K + 1), …
      conv_rhs => rw [sum_range_succ, ← ih (by omega), y a K h, y b K h]
      --> ⊢ … = ∑ m ∈ range K, ∑ n ∈ range K, HY m a * HY n b * HG m n + (HY K a * (HG K K * HY K b / 2 + ∑ n ∈ range K, HG K n * HY n b) + HY K b * (HG K K * HY K a / 2 + ∑ n ∈ range K, HG K n * HY n a))
      have p : ∑ n ∈ range K, HY K a * HY n b * HG K n = HY K a * ∑ n ∈ range K, HG K n * HY n b := by rw [mul_sum]; /-> ⊢ ∑ n ∈ range K, HY K a * HY n b * HG K n = ∑ i ∈ range K, HY K a * (HG K i * HY i b) -/ sr
      have q : ∑ n ∈ range K, HY n a * HY K b * HG n K = HY K b * ∑ n ∈ range K, HG K n * HY n a := by rw [mul_sum]; sc n _; rw [sy]; /-> n : ℕ;  x✝ : n ∈ range K  ⊢ HY n a * HY K b * HG K n = HY K b * (HG K n * HY n a) -/ ring
      simp only [sum_range_succ, sum_add_distrib, p, q]; /-> ⊢ ∑ x ∈ range K, ∑ n ∈ range K, HY x a * HY n b * HG x n + HY K a * ∑ n ∈ range K, HG K n * HY n b + (HY K b * ∑ n ∈ range K, HG K n * HY n a + HY K a * HY K b * HG K K) = ∑ x ∈ range K, ∑ n ∈ range K, HY x a * HY n b * HG x n + … -/ ring
  rw [Bf_ob (fun _ _ => by simp [de, eq_comm])]; simp only [e ha, e hb, g, k nK le_rfl, sub_add_cancel]; /-> ⊢ eb b (iX a) = de a b -/ simp only [eb, iX, (F_pos.1 a ha).2, dl_de]
lemma ob_tr {A} (s : ∀ I J, A I J = A J I) (t) : ∑ a ∈ range nO, wq t a * Bf (bx un) A (ob3 a) (ob3 a) = ∑ a ∈ range nO, wq t a * A (iX a) (iX a) + ∑ m ∈ range nK, Bf (bx un) A (hv m) (hw t m) := by
  have W (m) : hw t m = fun I => ∑ n ∈ range nK, HM t m n * hv n I - ∑ a ∈ range nO, (2 * (wq t a * HY m a)) * eb a I := by ext I; /-> I : J3  ⊢ hw t m I = ∑ n ∈ range nK, HM t m n * hv n I - ∑ a ∈ range nO, 2 * (wq t a * HY m a) * eb a I -/ simp [hw, HW, hv, eb, dl]
  simp only [Bf_ob s, W, Bf_subr, Bf_sumr, sub_add_eq_add_sub, add_sub_assoc, ← sum_sub_distrib (s := range nK)]
  --> ⊢ ∑ x ∈ range nO, wq t x * (Bf (bx un) A (eb x) (eb x) + ∑ x_1 ∈ range nK, (∑ n ∈ range nK, HY x_1 x * HY n x * Bf (bx un) A (hv x_1) (hv n) - (HY x_1 x * Bf (bx un) A (eb x) (hv x_1) + HY x_1 x * Bf (bx un) A (eb x) (hv x_1)))) = … + ∑ x ∈ range nK, (∑ k ∈ range nK, HM t x k * Bf (bx un) A (hv x) (hv k) - ∑ k ∈ range nO, 2 * (wq t k * HY x k) * Bf (bx un) A (hv x) (eb k))
  simp only [mul_add, sum_add_distrib (s := range nO)]; congr 1
  --> ⊢ ∑ x ∈ range nO, wq t x * Bf (bx un) A (eb x) (eb x) = ∑ a ∈ range nO, wq t a * A (iX a) (iX a)
  · sc a h; /-> a : ℕ;  h : a ∈ range nO  ⊢ wq t a * Bf (bx un) A (eb a) (eb a) = wq t a * A (iX a) (iX a) -/ rw [Bf_eb (mr h), eb_sum (mr h)]
  --> ⊢ ∑ x ∈ range nO, wq t x * … = …
  simp only [mul_sum]; rw [sum_comm]; sc m _; simp only [mul_sub, sum_sub_distrib, HM, mul_sum, sum_mul]; rw [sum_comm]; congr 1
  --> m : ℕ;  x✝ : m ∈ range nK
  --> ⊢ ∑ y ∈ range nK, ∑ x ∈ range nO, wq t x * (HY m x * HY y x * Bf (bx un) A (hv m) (hv y)) = ∑ k ∈ range nK, ∑ i ∈ range nO, wq t i * HY m i * HY k i * Bf (bx un) A (hv m) (hv k)
  · sr
  --> m : ℕ;  x✝ : m ∈ range nK
  --> ⊢ ∑ x ∈ range nO, wq t x * (HY m x * Bf (bx un) A (eb x) (hv m) + HY m x * Bf (bx un) A (eb x) (hv m)) = ∑ k ∈ range nO, 2 * (wq t k * HY m k) * Bf (bx un) A (hv m) (eb k)
  · sc a _; rw [Bf_sym s]; /-> a : ℕ;  x✝ : a ∈ range nO  ⊢ wq t a * (HY m a * Bf (bx un) A (hv m) (eb a) + HY m a * Bf (bx un) A (hv m) (eb a)) = 2 * (wq t a * HY m a) * Bf (bx un) A (hv m) (eb a) -/ ring
lemma den_eq {t} (h : t < 2) (K : J3) : den t K.1 K.2.1 K.2.2 = ∑ a ∈ range nO, wq t a * (gv (ob3 a) K * gv (ob3 a) K) := by
  have B (u v) : gv u K * gv v K = Bf (bx un) (fun I J => k3 fv K I * k3 fv K J) u v := by rw [gv, gv, ss, Bf]; /-> ⊢ ∑ i ∈ bx un, ∑ j ∈ bx un, u i * k3 fv K i * (v j * k3 fv K j) = ∑ i ∈ bx un, ∑ j ∈ bx un, u i * (k3 fv K i * k3 fv K j) * v j -/ sr
  rw [den, if_pos h]; simp only [B, A3_eq]; rw [ob_tr fun _ _ => mul_comm _ _]; congr 1
  --> ⊢ ∑ a ∈ range nO, wq t a * (fv 0 K.1 (ix a 0) * fv 1 K.2.1 (ix a 1) * fv 2 K.2.2 (ix a 2)) ^ 2 = ∑ a ∈ range nO, wq t a * (k3 fv K (iX a) * k3 fv K (iX a))
  · simp only [sq]; /-> ⊢ ∑ x ∈ range nO, wq t x * (fv 0 K.1 (ix x 0) * fv 1 K.2.1 (ix x 1) * fv 2 K.2.2 (ix x 2) * (fv 0 K.1 (ix x 0) * fv 1 K.2.1 (ix x 1) * fv 2 K.2.2 (ix x 2))) = … -/ rfl
  --> ⊢ (∑ x ∈ range nK, Bf (bx un) (fun I J => k3 fv K I * k3 fv K J) (fun I => vec (3 * x + 2) I.1 I.2.1 I.2.2) fun I => vec (3 * x + t) I.1 I.2.1 I.2.2) = ∑ m ∈ range nK, Bf (bx un) (fun x x_1 => k3 fv K x * k3 fv K x_1) (hv m) (hw t m)
  sc m hm; simp only [vec_w (mr hm) h]; congr 1; ext I; rw [vec, show (3*m+2)/3 = m by omega, if_pos (mr hm), if_pos (by omega)]; /-> m : ℕ;  hm : m ∈ range nK;  I : J3  ⊢ HV m I.1 I.2.1 I.2.2 = hv m I -/ rfl
lemma Ekin_eq : Ekin = ∑ a ∈ range nO, wq 0 a * Bf (bx un) (kin3 K1) (ob3 a) (ob3 a) := by
  rw [ob_tr fun I J => by simp only [kin3, K1_sym _ I.1, K1_sym _ I.2.1, K1_sym _ I.2.2, ← dl_de, dl_comm I.1, dl_comm I.2.1, dl_comm I.2.2], Ekin]; congr 1
  --> ⊢ ∑ a ∈ range nO, wq 0 a * (K1 0 (ix a 0) (ix a 0) + K1 1 (ix a 1) (ix a 1) + K1 2 (ix a 2) (ix a 2)) = ∑ a ∈ range nO, wq 0 a * kin3 K1 (iX a) (iX a)
  · simp [kin3, de, iX]
  --> ⊢ ∑ m ∈ range nK, ∑ i ∈ range (un 0), ∑ j ∈ range (un 1), ∑ k ∈ range (un 2), HV m i j k * (∑ l ∈ range (un 0), K1 0 i l * vec (3 * m) l j k + ∑ l ∈ range (un 1), K1 1 j l * vec (3 * m) i l k + ∑ l ∈ range (un 2), K1 2 k l * vec (3 * m) i j l) = ∑ m ∈ range nK, Bf (bx un) (kin3 K1) (hv m) (hw 0 m)
  sc m hm; have v := vec_w (mr hm) two_pos; simp only [add_zero] at v
  --> m : ℕ;  hm : m ∈ range nK;  v : ∀ (i j l : ℕ), vec (3 * m) i j l = HW 0 m i j l
  --> ⊢ ∑ i ∈ range (un 0), ∑ j ∈ range (un 1), ∑ k ∈ range (un 2), HV m i j k * (∑ l ∈ range (un 0), K1 0 i l * vec (3 * m) l j k + ∑ l ∈ range (un 1), K1 1 j l * vec (3 * m) i l k + ∑ l ∈ range (un 2), K1 2 k l * vec (3 * m) i j l) = Bf (bx un) (kin3 K1) (hv m) (hw 0 m)
  rw [Bf, sum_bx]; sc i hi; sc j hj; sc k hk; simp only [mul_assoc, ← mul_sum]; congr 1
  --> i : ℕ;  hi : i ∈ range (un 0);  j : ℕ;  hj : j ∈ range (un 1);  k : ℕ;  hk : k ∈ range (un 2)
  --> ⊢ … + … = ∑ i_1 ∈ bx un, kin3 K1 (i, j, k) i_1 * hw 0 m i_1
  simp [sum_bx, kin3, add_mul, sum_add_distrib, de, mr hi, mr hj, mr hk, v, hw]
lemma Een_eq : Een = ∑ a ∈ range nO, wq 0 a * ben (cel CeL a a) := by
  unfold ben; simp only [mul_sum (range 3)]; rw [sum_comm]; sc A _; rw [sw]; sc s _; congr 1
  --> A : ℕ;  x✝¹ : A ∈ range 3;  s : ℕ;  x✝ : s ∈ range nA
  --> ⊢ ∑ x ∈ range (ug 0), ∑ y ∈ range (ug 1), ∑ z ∈ range (ug 2), VN 0 A s x * VN 1 A s y * VN 2 A s z * den 0 x y z = ∑ i ∈ range nO, wq 0 i * ∑ n ∈ CB, p3 (fun d => gl d A s) n * cel CeL i i n
  trans ∑ K ∈ bx ug, (∑ n ∈ CB, p3 (fun d => gl d A s) n * k3 Lg K n) * den 0 K.1 K.2.1 K.2.2
  --> ⊢ … = ∑ K ∈ bx ug, (∑ n ∈ CB, p3 (fun d => gl d A s) n * k3 Lg K n) * den 0 K.1 K.2.1 K.2.2
  · rw [sum_bx]; sc i _; sc j _; sc k _; congr 1; refine (s3 (fun _ => nU) _ _ _).trans ?_; unfold p3 k3; /-> i : ℕ;  x✝² : i ∈ range (ug 0);  j : ℕ;  x✝¹ : j ∈ range (ug 1);  k : ℕ;  x✝ : k ∈ range (ug 2)  ⊢ ∑ I ∈ bx fun x => nU, gl 0 A s I.1 * Lg 0 i I.1 * (gl 1 A s I.2.1 * Lg 1 j I.2.1) * (gl 2 A s I.2.2 * Lg 2 k I.2.2) = ∑ n ∈ CB, (fun d => gl d A s) 0 n.1 * (fun d => gl d A s) 1 n.2.1 * (fun d => gl d A s) 2 n.2.2 * (Lg 0 (i, j, k).1 n.1 * Lg 1 (i, j, k).2.1 n.2.1 * Lg 2 (i, j, k).2.2 n.2.2) -/ sr
  --> ⊢ ∑ K ∈ bx ug, (∑ n ∈ CB, p3 (fun d => gl d A s) n * k3 Lg K n) * den 0 K.1 K.2.1 K.2.2 = …
  simp only [den_eq two_pos]; rw [sw]; sc a _; congr 1; simp only [cel_eq]; rw [sw]; sc K _; /-> a : ℕ;  x✝¹ : a ∈ range nO;  K : J3;  x✝ : K ∈ bx ug  ⊢ … * (gv (ob3 a) K * gv (ob3 a) K) = gv (ob3 a) K * gv (ob3 a) K * ∑ i ∈ CB, p3 (fun d => gl d A s) i * k3 Lg K i -/ ring
lemma Eee_eq : Eee = ∑ s ∈ range nB, pc s * bee (cel CeL) s := by
  sc s hs; congr 1
  --> s : ℕ;  hs : s ∈ range nB
  --> ⊢ 2 * (0.25001 * QF s 0 0 - QF s 1 1) - ∑ a ∈ range nX, ∑ b ∈ range nX, XT s a b = bee (cel CeL) s
  have G (u v : J3 → ℝ) : Bf CB (k3 (Ks s)) (fun n => ∑ K ∈ bx ug, u K * k3 Lg K n) (fun n => ∑ K ∈ bx ug, v K * k3 Lg K n) = Bf (bx ug) (k3 fun d => GG d s) u v := by
    rw [Bf_suml]; sc K _; rw [Bf_sumr, mul_sum]; sc L h; obtain ⟨a, b, c⟩ := mem_bx.1 h
    --> K : J3;  x✝ : K ∈ bx ug;  L : J3;  h : L ∈ bx ug;  a : L.1 < ug 0;  b : L.2.1 < ug 1
    --> c : L.2.2 < ug 2
    --> ⊢ u K * (v L * Bf CB (k3 (Ks s)) (k3 Lg K) (k3 Lg L)) = u K * k3 (fun d => GG d s) K L * v L
    rw [mul_assoc, mul_comm (v L)]; congr 2; simp only [k3, GG_eq (mr hs) _ _ a, GG_eq (mr hs) _ _ b, GG_eq (mr hs) _ _ c, s3 fun _ => nU, Bf]; /-> ⊢ ∑ i ∈ CB, ∑ j ∈ CB, Lg 0 K.1 i.1 * Lg 1 K.2.1 i.2.1 * Lg 2 K.2.2 i.2.2 * (Ks s 0 i.1 j.1 * Ks s 1 i.2.1 j.2.1 * Ks s 2 i.2.2 j.2.2) * (Lg 0 L.1 j.1 * Lg 1 L.2.1 j.2.1 * Lg 2 L.2.2 j.2.2) = ∑ x ∈ bx fun x => nU, ∑ I ∈ bx fun x => nU, Lg 0 K.1 x.1 * Ks s 0 x.1 I.1 * Lg 0 L.1 I.1 * (Lg 1 K.2.1 x.2.1 * Ks s 1 x.2.1 I.2.1 * Lg 1 L.2.1 I.2.1) * (Lg 2 K.2.2 x.2.2 * Ks s 2 x.2.2 I.2.2 * Lg 2 L.2.2 I.2.2) -/ sr
  simp only [bee, cel_eq, G, mul_sub (Numerics.wp _ _), sum_sub_distrib]; congr 1
  --> ⊢ 2 * (0.25001 * QF s 0 0 - QF s 1 1) = ∑ x ∈ range nO, ∑ x_1 ∈ range nO, wp x x_1 * (2 * Bf (bx ug) (k3 fun d => GG d s) (fun K => gv (ob3 x) K * gv (ob3 x) K) fun K => gv (ob3 x_1) K * gv (ob3 x_1) K)
  · simp only [QF_eq, dn, two_pos, Nat.one_lt_two, if_true, den_eq two_pos, den_eq Nat.one_lt_two, Bf_suml]; simp only [Bf_sumr, mul_sum, ← sum_sub_distrib, Numerics.wp]; /-> ⊢ ∑ x ∈ range nO, ∑ i ∈ range nO, 2 * (0.25001 * (wq 0 x * (wq 0 i * Bf (bx ug) (k3 fun d => GG d s) (fun i => gv (ob3 x) i * gv (ob3 x) i) fun i_1 => gv (ob3 i) i_1 * gv (ob3 i) i_1)) - wq 1 x * (wq 1 i * Bf (bx ug) (k3 fun d => GG d s) (fun i => gv (ob3 x) i * gv (ob3 x) i) fun i_1 => gv (ob3 i) i_1 * gv (ob3 i) i_1)) = ∑ x ∈ range nO, ∑ x_1 ∈ range nO, (0.25001 * (wq 0 x * wq 0 x_1) - wq 1 x * wq 1 x_1) * … -/ sr
  --> ⊢ … = ∑ x ∈ range nO, ∑ x_1 ∈ range nO, wp x x_1 * (xk s x x_1 * Bf (bx ug) (k3 fun d => GG d s) (fun K => gv (ob3 x) K * gv (ob3 x_1) K) fun K => gv (ob3 x) K * gv (ob3 x_1) K)
  rw [show range nX = (range nO).filter (· < nX) by have := F_xm.1; ext; simp; omega]; simp only [sum_filter]; sc a _; split_ifs with c
  --> a : ℕ;  x✝ : a ∈ range nO;  c : a < nX
  --> ⊢ (∑ a_1 ∈ range nO, if a_1 < nX then XT s a a_1 else 0) = ∑ x ∈ range nO, wp a x * (xk s a x * Bf (bx ug) (k3 fun d => GG d s) (fun K => gv (ob3 a) K * gv (ob3 x) K) fun K => gv (ob3 a) K * gv (ob3 x) K)
  · sc b _; simp only [xk, c, true_and, XT, QF_eq, dn, show ¬a+2 < 2 by omega, if_false, den_orb]; split_ifs with p q <;> simp [*]; /-> b : ℕ;  x✝ : b ∈ range nO;  p : b < nX;  q : ¬xm s a b = 0  ⊢ (↑(xm s a b) * wp a b * Bf (bx ug) (k3 fun d => GG d s) (fun K => gv (ob3 a) K * gv (ob3 b) K) fun K => gv (ob3 a) K * gv (ob3 b) K) = wp a b * (↑(xm s a b) * Bf (bx ug) (k3 fun d => GG d s) (fun K => gv (ob3 a) K * gv (ob3 b) K) fun K => gv (ob3 a) K * gv (ob3 b) K) -/ ring
  --> a : ℕ;  x✝ : a ∈ range nO;  c : ¬a < nX
  --> ⊢ 0 = ∑ x ∈ range nO, wp a x * (xk s a x * Bf (bx ug) (k3 fun d => GG d s) (fun K => gv (ob3 a) K * gv (ob3 x) K) fun K => gv (ob3 a) K * gv (ob3 x) K)
  · simp [xk, c]
lemma xk_bd {s} (h : s < nB) (a b) : 0 ≤ xk s a b ∧ xk s a b + xk s b a ≤ 2 := by
  simp only [xk, @and_comm (b < nX)]; split_ifs with c
  --> c : a < nX ∧ b < nX  ⊢ 0 ≤ ↑(xm s a b) ∧ ↑(xm s a b) + ↑(xm s b a) ≤ 2
  · exact ⟨by positivity, by exact_mod_cast F_xm.2 s h a c.1 b c.2⟩
  --> c : ¬(a < nX ∧ b < nX)  ⊢ 0 ≤ 0 ∧ 0 + 0 ≤ 2
  · simp
def ch3 (n : J3) (y : Space) := ich 0 n.1 (y 0) * ich 1 n.2.1 (y 1) * ich 2 n.2.2 (y 2)
def tc (I : J3) : Fin 3 → ℕ := ![I.1, I.2.1, I.2.2]
lemma tc_lt {n I} (h : I ∈ bx n) (d : Fin 3) : tc I d < n d := by obtain ⟨a, b, c⟩ := mem_bx.1 h; /-> a : I.1 < n 0;  b : I.2.1 < n 1;  c : I.2.2 < n 2 -/ fin_cases d <;> assumption
lemma ch3_eq (n y) : ch3 n y = ∏ d : Fin 3, ich d (tc n d) (y d) := by rw [Fin.prod_univ_three]; /-> ⊢ ch3 n y = ich (↑0) (tc n 0) (y.ofLp 0) * ich (↑1) (tc n 1) (y.ofLp 1) * ich (↑2) (tc n 2) (y.ofLp 2) -/ rfl
lemma ch3_or (n y) : ch3 n y = 0 ∨ ch3 n y = 1 ∧ ∀ d : Fin 3, y d ∈ Set.Ioc (UX d (tc n d)) (UX d (tc n d+1)) := by
  simp only [ch3_eq, ich, prod_boole]; split_ifs with c; /-> c : ∀ i ∈ univ, y.ofLp i ∈ Set.Ioc (UX (↑i) (tc n i)) (UX (↑i) (tc n i + 1))  ⊢ 1 = 0 ∨ 1 = 1 ∧ ∀ (d : Fin 3), y.ofLp d ∈ Set.Ioc (UX (↑d) (tc n d)) (UX (↑d) (tc n d + 1)) -/ exacts [.inr ⟨rfl, fun d => c d (mem_univ _)⟩, .inl rfl]
section
variable {φ : ℕ → Space → ℝ} {c : ℕ → ℕ → J3 → ℝ} (sm : ∀ a, Sm (φ a)) (z : ∀ y, (∀ a, φ a y = 0) ∨ ∑ n ∈ CB, ch3 n y = 1)
  (hc : ∀ a b, ∀ n ∈ CB, HI (fun y => ch3 n y * (φ a y * φ b y)) (c a b n))
include sm z hc
lemma en_bd (a) : ∫ y, vU y * (φ a y * φ a y) ≤ -ben (c a a) := by
  refine (((sm a).mul (sm a)).hw vU_c).le ((HI.sum (range 3) fun A _ => HI.sum (range nA) fun s _ => (HI.sum CB fun n h => (hc a a n h).mul (p3 (fun d => gl d A s) n)).mul (ZN A * nc s)).mul (-1)) (fun y => ?_) |>.trans_eq (neg_one_mul _)
  --> y : Space
  --> ⊢ vU y * (φ a y * φ a y) ≤ -1 * ∑ i ∈ range 3, ∑ i_1 ∈ range nA, ZN i * nc i_1 * ∑ i_2 ∈ CB, p3 (fun d => gl d i i_1) i_2 * (ch3 i_2 y * (φ a y * φ a y))
  rcases z y with z | z; /-> z : ∀ (a : ℕ), φ a y = 0 -/ simp [z]
  --> z : ∑ n ∈ CB, ch3 n y = 1
  simp only [vU, neg_mul, one_mul, neg_le_neg_iff, sum_mul]; sl A _; sl s hs; obtain ⟨c0, a0⟩ := F_upos.1 s (mr hs)
  --> A : ℕ;  x✝ : A ∈ range 3;  s : ℕ;  hs : s ∈ range nA;  c0 : 0 ≤ nc s;  a0 : 0 ≤ na s
  --> ⊢ ZN A * nc s * ∑ i ∈ CB, p3 (fun d => gl d A s) i * (ch3 i y * (φ a y * φ a y)) ≤ ZN A * nc s * gk (na s) y (RR A) * (φ a y * φ a y)
  rw [mul_assoc (ZN A * nc s)]; refine mul_le_mul_of_nonneg_left ?_ (mul_nonneg (ZN_nn A) c0)
  --> ⊢ ∑ i ∈ CB, p3 (fun d => gl d A s) i * (ch3 i y * (φ a y * φ a y)) ≤ gk (na s) y (RR A) * (φ a y * φ a y)
  rw [← one_mul (gk _ _ _ * _), ← z, sum_mul]; sl n _; rcases ch3_or n y with e | ⟨e, m⟩; /-> n : J3;  x✝ : n ∈ CB;  e : ch3 n y = 0  ⊢ p3 (fun d => gl d A s) n * (ch3 n y * (φ a y * φ a y)) ≤ ch3 n y * (gk (na s) y (RR A) * (φ a y * φ a y)) -/ simp [e]
  --> n : J3;  x✝ : n ∈ CB;  e : ch3 n y = 1
  --> m : ∀ (d : Fin 3), y.ofLp d ∈ Set.Ioc (UX (↑d) (tc n d)) (UX (↑d) (tc n d + 1))
  --> ⊢ p3 (fun d => gl d A s) n * (ch3 n y * (φ a y * φ a y)) ≤ ch3 n y * (gk (na s) y (RR A) * (φ a y * φ a y))
  rw [e, one_mul, one_mul]; refine mul_le_mul_of_nonneg_right ?_ (mul_self_nonneg _)
  --> ⊢ p3 (fun d => gl d A s) n ≤ gk (na s) y (RR A)
  rw [gk_eq, show p3 _ n = ∏ d : Fin 3, gl d A s (tc n d) by rw [Fin.prod_univ_three]; /-> ⊢ p3 (fun d => gl d A s) n = gl (↑0) A s (tc n 0) * gl (↑1) A s (tc n 1) * gl (↑2) A s (tc n 2) -/ rfl]
  --> ⊢ ∏ d, gl (↑d) A s (tc n d) ≤ ∏ d, gs (na s) ((RR A).ofLp d) (y.ofLp d)
  refine prod_le_prod (fun _ _ => (Real.exp_pos _).le) fun d _ => Real.exp_le_exp.2 (mul_le_mul_of_nonpos_left ?_ (by linarith))
  --> d : Fin 3;  x✝ : d ∈ univ
  --> ⊢ (y.ofLp d - (RR A).ofLp d) ^ 2 ≤ max (UX (↑d) (tc n d + 1) - RN A ↑d) (RN A ↑d - UX (↑d) (tc n d)) ^ 2
  rw [← sq_abs (y d - _), RR_RN]; /-> ⊢ |y.ofLp d - (RR A).ofLp d| ^ 2 ≤ max (UX (↑d) (tc n d + 1) - (RR A).ofLp d) ((RR A).ofLp d - UX (↑d) (tc n d)) ^ 2 -/ exact pow_le_pow_left₀ (abs_nonneg _) (max_le_max (by linarith [(m d).2]) (by linarith [(m d).1])) 2
lemma ee_bd {s} (hs : s < nB) : ∑ a ∈ range nO, ∑ b ∈ range nO, Numerics.wp a b * (2 * JJ (gk (pa s)) φ a b - XK (gk (pa s)) φ a b) ≤ bee c s := by
  trans ∑ a ∈ range nO, ∑ b ∈ range nO, Numerics.wp a b * (2 * JJ (gk (pa s)) φ a b - xk s a b * XK (gk (pa s)) φ a b)
  --> ⊢ … ≤ ∑ a ∈ range nO, ∑ b ∈ range nO, wp a b * (2 * JJ (gk (pa s)) φ a b - xk s a b * XK (gk (pa s)) φ a b)
  · rw [← sub_nonneg]; simp only [← sum_sub_distrib]; refine sym_nn _ _ fun a ha b hb => ?_
    --> a : ℕ;  ha : a ∈ range nO;  b : ℕ;  hb : b ∈ range nO
    --> ⊢ 0 ≤ … - wp a b * (2 * JJ (gk (pa s)) φ a b - XK (gk (pa s)) φ a b) + (wp b a * (2 * JJ (gk (pa s)) φ b a - xk s b a * XK (gk (pa s)) φ b a) - wp b a * (2 * JJ (gk (pa s)) φ b a - XK (gk (pa s)) φ b a))
    rw [wp_sym b a, show XK _ φ b a = XK (gk (pa s)) φ a b by simp only [XK, W4, mul_comm]]
    --> ⊢ 0 ≤ … + (wp a b * (2 * JJ (gk (pa s)) φ b a - xk s b a * XK (gk (pa s)) φ a b) - wp a b * (2 * JJ (gk (pa s)) φ b a - XK (gk (pa s)) φ a b))
    have : 0 ≤ XK (gk (pa s)) φ a b := gk_pd (F_upos.2 s hs).2.1 ((sm a).mul (sm b))
    linarith [mul_le_mul_of_nonneg_left (xk_bd hs a b).2 (mul_nonneg (F_wp a (mr ha) b (mr hb)) this)]
  --> ⊢ ∑ a ∈ range nO, ∑ b ∈ range nO, wp a b * (2 * JJ (gk (pa s)) φ a b - xk s a b * XK (gk (pa s)) φ a b) ≤ bee c s
  let w (y t : Space) := Bf CB (k3 (Ks s)) (ch3 · y) (ch3 · t)
  let Γ (y t : Space) := ∑ a ∈ range nO, ∑ b ∈ range nO, Numerics.wp a b * (2 * ((φ a y * φ a y) * (φ b t * φ b t)) - xk s a b * ((φ a y * φ b y) * (φ a t * φ b t)))
  have G (w : Space → Space → ℝ) (V : ℕ → ℕ → ℕ → ℕ → ℝ) (h : ∀ a b e f, HI (fun p : Space × Space => w p.1 p.2 * ((φ a p.1 * φ b p.1) * (φ e p.2 * φ f p.2))) (V a b e f)) :
      HI (fun p : Space × Space => w p.1 p.2 * Γ p.1 p.2) (∑ a ∈ range nO, ∑ b ∈ range nO, Numerics.wp a b * (2 * V a a b b - xk s a b * V a b a b)) :=
    (HI.sum _ fun a _ => HI.sum _ fun b _ => (((h a a b b).mul 2).sub ((h a b a b).mul _)).mul _).cf fun p => by simp only [Γ, mul_sum]; sr
  refine (G (gk (pa s)) (W4 (gk (pa s)) φ) fun a b e f => I2_hi (gk_c _) ((sm a).mul (sm b)) ((sm e).mul (sm f))).le (G w (fun a b e f => Bf CB (k3 (Ks s)) (c a b) (c e f)) fun a b e f =>
    (HI.sum CB fun n h => HI.sum CB fun m k => ((hc a b n h).pr (hc e f m k)).mul (k3 (Ks s) n m)).cg (fun p => by simp only [w, Bf, sum_mul]; sr) (by unfold Bf; sr)) ?_
  --> ⊢ ∀ (x : Space × Space), gk (pa s) x.1 x.2 * Γ x.1 x.2 ≤ w x.1 x.2 * Γ x.1 x.2
  rintro ⟨y, t⟩; dsimp only
  --> y t : Space  ⊢ gk (pa s) y t * Γ y t ≤ w y t * Γ y t
  rcases z y with p | p; simp [Γ, p]; rcases z t with q | q; /-> p : ∑ n ∈ CB, ch3 n y = 1;  q : ∀ (a : ℕ), φ a t = 0 -/ simp [Γ, q]
  --> p : ∑ n ∈ CB, ch3 n y = 1;  q : ∑ n ∈ CB, ch3 n t = 1
  refine mul_le_mul_of_nonneg_right ?_ (sym_nn _ _ fun a ha b hb => ?_)
  --> ⊢ gk (pa s) y t ≤ w y t
  · trans Bf CB (fun _ _ => gk (pa s) y t) (ch3 · y) (ch3 · t)
    --> ⊢ gk (pa s) y t ≤ Bf CB (fun x x_1 => gk (pa s) y t) (fun x => ch3 x y) fun x => ch3 x t
    · simp only [Bf, ← mul_sum, ← sum_mul, p, q]; /-> ⊢ gk (pa s) y t ≤ 1 * gk (pa s) y t * 1 -/ simp
    --> ⊢ (Bf CB (fun x x_1 => gk (pa s) y t) (fun x => ch3 x y) fun x => ch3 x t) ≤ w y t
    sl n hn; sl m hm; rcases ch3_or n y with e | ⟨e, i⟩; simp [e]; rcases ch3_or m t with f | ⟨f, j⟩; /-> n : J3;  hn : n ∈ CB;  m : J3;  hm : m ∈ CB;  e : ch3 n y = 1;  i : ∀ (d : Fin 3), y.ofLp d ∈ Set.Ioc (UX (↑d) (tc n d)) (UX (↑d) (tc n d + 1));  f : ch3 m t = 0  ⊢ (fun x => ch3 x y) n * (fun x x_1 => gk (pa s) y t) n m * (fun x => ch3 x t) m ≤ (fun x => ch3 x y) n * k3 (Ks s) n m * (fun x => ch3 x t) m -/ simp [f]
    --> n : J3;  hn : n ∈ CB;  m : J3;  hm : m ∈ CB;  e : ch3 n y = 1
    --> i : ∀ (d : Fin 3), y.ofLp d ∈ Set.Ioc (UX (↑d) (tc n d)) (UX (↑d) (tc n d + 1));  f : ch3 m t = 1
    --> j : ∀ (d : Fin 3), t.ofLp d ∈ Set.Ioc (UX (↑d) (tc m d)) (UX (↑d) (tc m d + 1))
    --> ⊢ (fun x => ch3 x y) n * (fun x x_1 => gk (pa s) y t) n m * (fun x => ch3 x t) m ≤ (fun x => ch3 x y) n * k3 (Ks s) n m * (fun x => ch3 x t) m
    simp only [e, f, one_mul, mul_one, gk_eq]
    --> ⊢ ∏ x, gs (pa s) (t.ofLp x) (y.ofLp x) ≤ k3 (Ks s) n m
    exact (prod_le_prod (fun _ _ => (gs_pos _ _ _).le) fun (d : Fin 3) _ => Ks_bd hs d.2 (tc_lt hn d) (tc_lt hm d) (i d) (j d)).trans_eq (by rw [Fin.prod_univ_three]; /-> ⊢ Ks s (↑0) (tc n 0) (tc m 0) * Ks s (↑1) (tc n 1) (tc m 1) * Ks s (↑2) (tc n 2) (tc m 2) = k3 (Ks s) n m -/ rfl)
  --> a : ℕ;  ha : a ∈ range nO;  b : ℕ;  hb : b ∈ range nO
  --> ⊢ 0 ≤ wp a b * (2 * (φ a y * φ a y * (φ b t * φ b t)) - xk s a b * (φ a y * φ b y * (φ a t * φ b t))) + wp b a * (2 * (φ b y * φ b y * (φ a t * φ a t)) - xk s b a * (φ b y * φ a y * (φ b t * φ a t)))
  rw [wp_sym b a, ← mul_add]; refine mul_nonneg (F_wp a (mr ha) b (mr hb)) ?_
  --> ⊢ 0 ≤ 2 * (φ a y * φ a y * (φ b t * φ b t)) - xk s a b * (φ a y * φ b y * (φ a t * φ b t)) + (2 * (φ b y * φ b y * (φ a t * φ a t)) - xk s b a * (φ b y * φ a y * (φ b t * φ a t)))
  have u := sq_nonneg (φ a y * φ b t - φ b y * φ a t); have v := add_nonneg (sq_nonneg (φ a y * φ b t)) (sq_nonneg (φ b y * φ a t))
  --> u : 0 ≤ (φ a y * φ b t - φ b y * φ a t) ^ 2;  v : 0 ≤ (φ a y * φ b t) ^ 2 + (φ b y * φ a t) ^ 2
  linarith [mul_nonneg (add_nonneg (xk_bd hs a b).1 (xk_bd hs b a).1) u, mul_le_mul_of_nonneg_right (xk_bd hs a b).2 v]
end
lemma upper (pf : ∀ up < 19, ∀ (S : Finset (Finset ℕ)) (ψ : Finset ℕ → Cfg → ℝ), (∀ a ∈ S, (Sys up).IsState (ψ a)) → (∀ a ∈ S, ∀ b ∈ S, a ≠ b → ∫ x, ψ a x * ψ b x = 0) →
      ∑ a ∈ S, Real.exp (-(Sys up).energy (ψ a)/2.1) ≤ (Sys up).partitionFunction 2.1) :
    Real.exp (-(cu * Ekin - Een + Eee + Enn + 2.1 * Ent)/2.1) ≤ ∑ up ∈ range 19, (Sys up).partitionFunction 2.1 := by
  choose! f T using fun d (hd : d < 3) => trial hd
  --> f : ℕ → ℕ → ℕ → ℝ → ℝ;  T : ∀ d < 3, Tr d (f d)
  obtain ⟨T0, T1, T2⟩ := all3 T
  --> T0 : Tr 0 (f 0);  T1 : Tr 1 (f 1);  T2 : Tr 2 (f 2)
  let c (k d i a b : ℕ) := ∫ x in UX d i..UX d (i+1), f d k a x * f d k b x
  let K (k d a b : ℕ) := ∫ x, deriv (f d k a) x * deriv (f d k b) x
  let C (k a b n) := if n ∈ CB then cel (c k) a b n else cel CeL a b n
  have tC (a b n) : Tendsto (C · a b n) atTop (𝓝 (cel CeL a b n)) := by
    simp only [C]; split_ifs with h
    --> h : n ∈ CB  ⊢ Tendsto (fun x => cel (c x) a b n) atTop (𝓝 (cel CeL a b n))
    · obtain ⟨p, q, r⟩ := mem_bx.1 h
      --> p : n.1 < nU;  q : n.2.1 < nU;  r : n.2.2 < nU
      exact Bf_lim (fun I _ J _ => ((T0.c _ p _ _).mul (T1.c _ q _ _)).mul (T2.c _ r _ _)) (fun _ => tendsto_const_nhds) fun _ => tendsto_const_nhds
    --> h : n ∉ CB  ⊢ Tendsto (fun x => cel CeL a b n) atTop (𝓝 (cel CeL a b n))
    · simp
  have t1 : Tendsto (fun k => ∑ a ∈ range nO, wq 0 a * Bf (bx un) (kin3 (K k)) (ob3 a) (ob3 a)) atTop (𝓝 Ekin) := by
    rw [Ekin_eq]; /-> ⊢ Tendsto … atTop (𝓝 (∑ a ∈ range nO, wq 0 a * Bf (bx un) (kin3 K1) (ob3 a) (ob3 a))) -/ exact tendsto_finset_sum _ fun a _ => .const_mul _ (Bf_lim (fun I _ J _ => ((((T0.k _ _).mul_const _).mul_const _).add (((T1.k _ _).const_mul _).mul_const _)).add ((T2.k _ _).const_mul _)) (fun _ => tendsto_const_nhds) fun _ => tendsto_const_nhds)
  have t2 : Tendsto (fun k => ∑ a ∈ range nO, wq 0 a * ben (C k a a)) atTop (𝓝 Een) := by
    rw [Een_eq]; /-> ⊢ Tendsto … atTop (𝓝 (∑ a ∈ range nO, wq 0 a * ben (cel CeL a a))) -/ exact tendsto_finset_sum _ fun a _ => .const_mul _ (tendsto_finset_sum _ fun _ _ => tendsto_finset_sum _ fun _ _ => .const_mul _ (tendsto_finset_sum _ fun _ _ => .const_mul _ (tC _ _ _)))
  have t3 : Tendsto (fun k => ∑ s ∈ range nB, pc s * bee (C k) s) atTop (𝓝 Eee) := by
    have B (s a b e f) := Bf_lim (s := CB) (A := k3 (Ks s)) (fun _ _ _ _ => tendsto_const_nhds) (tC a b) (tC e f)
    --> B : ∀ (s a b e f : ℕ), Tendsto (fun k => Bf CB (k3 (Ks s)) (C k a b) (C k e f)) atTop (𝓝 (Bf CB (k3 (Ks s)) (cel CeL a b) (cel CeL e f)))
    rw [Eee_eq]; /-> ⊢ Tendsto (fun k => ∑ s ∈ range nB, pc s * bee (C k) s) atTop (𝓝 (∑ s ∈ range nB, pc s * bee (cel CeL) s)) -/ exact tendsto_finset_sum _ fun s _ => .const_mul _ (tendsto_finset_sum _ fun a _ => tendsto_finset_sum _ fun b _ => .const_mul _ (((B s a a b b).const_mul _).sub ((B s a b a b).const_mul _)))
  refine le_of_tendsto ((((((t1.const_mul cu).sub t2).add t3).add_const Enn).add_const (2.1 * Ent)).neg.div_const 2.1).rexp ?_
  --> ⊢ ∀ᶠ (c : ℕ) in atTop, Real.exp (-(cu * ∑ a ∈ range nO, wq 0 a * Bf (bx un) (kin3 (K c)) (ob3 a) (ob3 a) - ∑ a ∈ range nO, wq 0 a * ben (C c a a) + ∑ s ∈ range nB, pc s * bee (C c) s + Enn + 2.1 * Ent) / 2.1) ≤ …
  filter_upwards [T0.o, T1.o, T2.o] with k o0 o1 o2
  --> k : ℕ;  o0 : ∀ a < un 0, ∀ b < un 0, ∫ (x : ℝ), f 0 k a x * f 0 k b x = de a b
  --> o1 : ∀ a < un 1, ∀ b < un 1, ∫ (x : ℝ), f 1 k a x * f 1 k b x = de a b
  --> o2 : ∀ a < un 2, ∀ b < un 2, ∫ (x : ℝ), f 2 k a x * f 2 k b x = de a b
  --> ⊢ Real.exp (-(cu * ∑ a ∈ range nO, wq 0 a * Bf (bx un) (kin3 (K k)) (ob3 a) (ob3 a) - ∑ a ∈ range nO, wq 0 a * ben (C k a a) + ∑ s ∈ range nB, pc s * bee (C k) s + Enn + 2.1 * Ent) / 2.1) ≤ …
  have s (I : J3) (d : Fin 3) := (T d d.2).s k (tc I d)
  --> s : ∀ (I : J3) (d : Fin 3), Sm (f (↑d) k (tc I d))
  let b (I : J3) := sep fun d => f d k (tc I d)
  have sb (I) : Sm (b I) := Sm.sep (s I)
  let φ (a y) := ∑ I ∈ bx un, ob3 a I * b I y
  have sm (a) : Sm (φ a) := Sm.sum _ _ sb
  have z (a y) (z : φ a y ≠ 0) (d : Fin 3) : UX d 0 < y d ∧ y d < UX d nU := by
    obtain ⟨I, _, z⟩ := exists_ne_zero_of_sum_ne_zero z
    --> I : J3;  left✝ : I ∈ bx un;  z : ob3 a I * b I y ≠ 0
    exact (T d d.2).z _ _ _ (prod_ne_zero_iff.1 (right_ne_zero_of_mul z) d (mem_univ _))
  have O {I J} (i : I ∈ bx un) (j : J ∈ bx un) := And.intro (o0 _ (mem_bx.1 i).1 _ (mem_bx.1 j).1) (And.intro (o1 _ (mem_bx.1 i).2.1 _ (mem_bx.1 j).2.1) (o2 _ (mem_bx.1 i).2.2 _ (mem_bx.1 j).2.2))
  --> O : ∀ {I J : J3}, I ∈ bx un → J ∈ bx un → ∫ (x : ℝ), f 0 k I.1 x * f 0 k J.1 x = de I.1 J.1 ∧ ∫ (x : ℝ), f 1 k I.2.1 x * f 1 k J.2.1 x = de I.2.1 J.2.1 ∧ ∫ (x : ℝ), f 2 k I.2.2 x * f 2 k J.2.2 x = de I.2.2 J.2.2
  have on : ON fun a : Fin nO => φ a := ⟨fun a => sm a, fun p q => by
    --> p q : Fin nO  ⊢ ∫ (y : Space), φ (↑p) y * φ (↑q) y = de p q
    rw [show de p q = de p.val q.val by simp [de, Fin.ext_iff], ← ob_on p.2 q.2]; refine (ip_sum1 _ sb _ _).trans (Bf_cg fun I i J j => (sep_ip (s I) (s J)).trans ?_)
    --> I : J3;  i : I ∈ bx un;  J : J3;  j : J ∈ bx un
    --> ⊢ ∏ d, ∫ (t : ℝ), f (↑d) k (tc I d) t * f (↑d) k (tc J d) t = de I J
    simp [Fin.prod_univ_three, tc, O i j, de, Prod.ext_iff]; /-> ⊢ (if I.2.2 = J.2.2 then if I.2.1 = J.2.1 then if I.1 = J.1 then 1 else 0 else 0 else 0) = if I.1 = J.1 ∧ I.2.1 = J.2.1 ∧ I.2.2 = J.2.2 then 1 else 0 -/ grind⟩
  have kin (a) : ∑ e, ∫ y, Dv (φ a) (e3 e) y * Dv (φ a) (e3 e) y = Bf (bx un) (kin3 (K k)) (ob3 a) (ob3 a) := by
    simp only [φ, Dv_sum _ _ sb, fun e => ip_sum1 (bx un) fun I => (sb I).dv (e3 e), Bf_self, ← Qf_sum]; refine Qf_cg fun I i J j => ?_
    --> I : J3;  i : I ∈ bx un;  J : J3;  j : J ∈ bx un
    --> ⊢ ∑ k, ∫ (z : Space), Dv (b I) (e3 k) z * Dv (b J) (e3 k) z = kin3 (K k) I J
    simp only [b, sep_kin (s I) (s J)]; /-> ⊢ (∑ x, ∏ d, if d = x then ∫ (t : ℝ), deriv (f (↑d) k (tc I d)) t * deriv (f (↑d) k (tc J d)) t else ∫ (t : ℝ), f (↑d) k (tc I d) t * f (↑d) k (tc J d) t) = kin3 (K k) I J -/ simp [Fin.prod_univ_three, Fin.sum_univ_three, tc, O i j, kin3, K]
  have Z (y) : (∀ a, φ a y = 0) ∨ ∑ n ∈ CB, ch3 n y = 1 := by
    refine or_iff_not_imp_left.2 fun h => ?_; obtain ⟨a, h⟩ := not_forall.1 h
    --> h✝ : ¬∀ (a : ℕ), φ a y = 0;  a : ℕ;  h : ¬φ a y = 0  ⊢ ∑ n ∈ CB, ch3 n y = 1
    have e (d : Fin 3) := ich_sum d.2 (z a y h d).1 (z a y h d).2
    --> e : ∀ (d : Fin 3), ∑ i ∈ range nU, ich (↑d) i (y.ofLp d) = 1
    exact (s3 (fun _ => nU) (ich 0 · (y 0)) (ich 1 · (y 1)) (ich 2 · (y 2))).symm.trans ((congrArg₂ _ (congrArg₂ (· * ·) (e 0) (e 1)) (e 2)).trans (by simp))
  have hc (p q n) (h : n ∈ CB) : HI (fun y => ch3 n y * (φ p y * φ q y)) (C k p q n) := by
    simp only [C, h, if_true]; refine HI.bf _ _ _ fun I J => (HI.sp fun d => ich_hi d.2 (tc_lt h d) ((s I d).mul (s J d))).cg (fun y => ?_) (by rw [Fin.prod_univ_three]; /-> I J : J3  ⊢ c k 0 n.1 I.1 J.1 * c k 1 n.2.1 I.2.1 J.2.1 * c k 2 n.2.2 I.2.2 J.2.2 = ((∫ (t : ℝ) in UX (↑0) (tc n 0)..UX (↑0) (tc n 0 + 1), f (↑0) k (tc I 0) t * f (↑0) k (tc J 0) t) * ∫ (t : ℝ) in UX (↑1) (tc n 1)..UX (↑1) (tc n 1 + 1), f (↑1) k (tc I 1) t * f (↑1) k (tc J 1) t) * ∫ (t : ℝ) in UX (↑2) (tc n 2)..UX (↑2) (tc n 2 + 1), f (↑2) k (tc I 2) t * f (↑2) k (tc J 2) t -/ rfl)
    --> I J : J3;  y : Space
    --> ⊢ ch3 n y * (b I y * b J y) = ∏ i, ich (↑i) (tc n i) (y.ofLp i) * (f (↑i) k (tc I i) (y.ofLp i) * f (↑i) k (tc J i) (y.ofLp i))
    simp only [ch3_eq, b, sep, prod_mul_distrib]
  refine le_trans (Real.exp_le_exp.2 ?_) (gibbs sm on (fun a y h => (mem_reg y).2 fun d => ?_) cu vU_c wU_c (fun y z => by simp only [wU, gk_sym _ y]) (fun y z => sum_nonneg fun s h => mul_nonneg (F_upos.2 s (mr h)).1 (Real.exp_pos _).le) up_red pf)
  swap
  --> a : ℕ;  y : Space;  h : φ a y ≠ 0;  d : Fin 3  ⊢ |y.ofLp d| < LL ↑d
  · rw [show LL d = LB d by unfold LL LB; split_ifs <;> rfl]; /-> ⊢ |y.ofLp d| < LB ↑d -/ exact abs_lt.2 ⟨(F_umesh.2 d d.2).1.trans (z a y h d).1, (z a y h d).2.trans (F_umesh.2 d d.2).2.1⟩
  --> ⊢ … / 2.1 ≤ -(∑ a ∈ range nO, wq 0 a * h1 cu vU (φ a) (φ a) + ∑ a ∈ range nO, ∑ b ∈ range nO, wp a b * (2 * JJ wU φ a b - XK wU φ a b) + Enn + 2.1 * Ent) / 2.1
  have p0 (a) (h : a < n2) : 0 ≤ pr a := by rw [pr_eq h]; /-> ⊢ 0 ≤ xw a * es ((range n2).erase a) xw 17 / Pre n2 18 -/ exact div_nonneg (mul_nonneg (F_xw.2 a h).le (es_nn _ (fun i k => (F_xw.2 i (mr (mem_of_mem_erase k))).le) _)) F_xw.1.le
  have A : ∑ a ∈ range nO, wq 0 a * h1 cu vU (φ a) (φ a) ≤ cu * ∑ a ∈ range nO, wq 0 a * Bf (bx un) (kin3 (K k)) (ob3 a) (ob3 a) - ∑ a ∈ range nO, wq 0 a * ben (C k a a) := by
    rw [mul_sum, ← sum_sub_distrib]; sl a h; have h := mr h
    --> a : ℕ;  h✝ : a ∈ range nO;  h : a < nO
    --> ⊢ wq 0 a * h1 cu vU (φ a) (φ a) ≤ cu * (wq 0 a * …) - wq 0 a * ben (C k a a)
    have : 0 ≤ wq 0 a := by rw [wq, if_pos rfl]; /-> ⊢ 0 ≤ pr a + pr (nO + a) -/ exact add_nonneg (p0 _ (by unfold n2; omega)) (p0 _ (by unfold n2; /-> ⊢ nO + a < nO + nO -/ omega))
    rw [h1, kin]; /-> ⊢ wq 0 a * (cu * … + ∫ (y : Space), vU y * (φ a y * φ a y)) ≤ cu * (wq 0 a * Bf (bx un) (kin3 (K k)) (ob3 a) (ob3 a)) - wq 0 a * ben (C k a a) -/ linarith [mul_le_mul_of_nonneg_left (en_bd sm Z hc a) this]
  have B : ∑ a ∈ range nO, ∑ b ∈ range nO, Numerics.wp a b * (2 * JJ wU φ a b - XK wU φ a b) ≤ ∑ s ∈ range nB, pc s * bee (C k) s := by
    refine le_trans (le_of_eq ?_) (sum_le_sum fun s h => mul_le_mul_of_nonneg_left (ee_bd sm Z hc (mr h)) (F_upos.2 s (mr h)).1)
    --> ⊢ … = ∑ i ∈ range nB, pc i * ∑ a ∈ range nO, ∑ b ∈ range nO, wp a b * (2 * JJ (gk (pa i)) φ a b - XK (gk (pa i)) φ a b)
    have W (a b e g) : W4 wU φ a b e g = ∑ s ∈ range nB, pc s * W4 (gk (pa s)) φ a b e g :=
      ((HI.sum _ fun s _ => (I2_hi (gk_c (pa s)) ((sm a).mul (sm b)) ((sm e).mul (sm g))).mul (pc s)).cf fun p => by rw [wU, sum_mul]; sr).e
    simp only [JJ, XK, W, mul_sum, ← sum_sub_distrib]; rw [sum_comm (s := range nB)]; sc a _; rw [sum_comm]; /-> a : ℕ;  x✝ : a ∈ range nO  ⊢ ∑ y ∈ range nB, ∑ x ∈ range nO, wp a x * (2 * (pc y * W4 (gk (pa y)) φ a a x x) - pc y * W4 (gk (pa y)) φ a x a x) = ∑ x ∈ range nB, ∑ i ∈ range nO, pc x * (wp a i * (2 * W4 (gk (pa x)) φ a a i i - W4 (gk (pa x)) φ a i a i)) -/ sr
  simp only [d21]; /-> ⊢ … * (10 / 21) ≤ … * (10 / 21) -/ linarith

end

end
section
open MeasureTheory Finset Filter Topology Numerics
lemma both [Fa] {a b : ℝ} (ha : a ≤ Clow - 2.1 * Real.log (∑ k ∈ range 19, ET k * ET (18-k))) (hb : cu * Ekin - Een + Eee + Enn + 2.1 * Ent < b) : Claim a ∧ ¬Claim b := by
  have U := upper fun up hu S ψ => le_pf hu S ψ
  --> U : Real.exp (-(cu * Ekin - Een + Eee + Enn + 2.1 * Ent) / 2.1) ≤ ∑ up ∈ range 19, (Sys up).partitionFunction 2.1
  have L := sum_le_sum fun up (h : up ∈ range 19) => pf_le (mr h)
  --> L : ∑ i ∈ range 19, (Sys i).partitionFunction 2.1 ≤ ∑ i ∈ range 19, Real.exp (-Clow / 2.1) * (ET i * ET (18 - i))
  rw [← mul_sum] at L
  --> L : ∑ i ∈ range 19, (Sys i).partitionFunction 2.1 ≤ Real.exp (-Clow / 2.1) * ∑ i ∈ range 19, ET i * ET (18 - i)
  have p := (Real.exp_pos _).trans_le U
  --> p : 0 < ∑ up ∈ range 19, (Sys up).partitionFunction 2.1
  have l := Real.log_le_log p L
  --> l : Real.log (∑ up ∈ range 19, (Sys up).partitionFunction 2.1) ≤ Real.log (Real.exp (-Clow / 2.1) * ∑ i ∈ range 19, ET i * ET (18 - i))
  rw [Real.log_mul (Real.exp_pos _).ne' (right_ne_zero_of_mul (p.trans_le L).ne'), Real.log_exp, d21] at l
  --> l : … ≤ -Clow * (10 / 21) + Real.log (∑ i ∈ range 19, ET i * ET (18 - i))
  rw [← Real.le_log_iff_exp_le p, d21] at U
  --> U : … * (10 / 21) ≤ Real.log (∑ up ∈ range 19, (Sys up).partitionFunction 2.1)
  unfold Claim quantity; rw [not_le]; /-> ⊢ a ≤ -2.1 * Real.log (∑ up ∈ range 19, ((molecule 18 up nuclei).confine region).partitionFunction 2.1) ∧ -2.1 * Real.log (∑ up ∈ range 19, ((molecule 18 up nuclei).confine region).partitionFunction 2.1) < b -/ constructor <;> linarith

end
theorem main : Facts → Claim (-274.5053) ∧ ¬Claim (-261.1302) := fun h =>
  haveI : Fa := ⟨h⟩
  both F_low F_up
```
